# The equilibrium of BeNH₃ along a dilation: bounds proved in Lean

## Problem

I want rigorous lower and upper bounds on the t between 0.4 and 2.2 that minimises E(t), where E(t) is the ground-state energy of BeNH₃ (SMILES [BeH][NH2], 14 electrons). The nuclei are at t times the positions that the Lean file below lists in bohr. The Hamiltonian is the nonrelativistic Coulomb one, with point nuclei clamped at each geometry, and the energy includes their repulsion.

## Result

The exact value is between 0.62 and 2.2000000000000000000001. The bounds differ by 72% of the upper one.

## The claim in Lean 4

```lean
import Mathlib

open MeasureTheory

abbrev Space := EuclideanSpace ℝ (Fin 3)

/-- `N` quantum particles: their masses, their potential energy, and a condition on their wave function. -/
structure Particles (N : ℕ) where
  mass : Fin N → ℝ
  potential : (Fin N → Space) → ℝ
  Allowed : ((Fin N → Space) → ℝ) → Prop

def Particles.IsState {N : ℕ} (S : Particles N) (ψ : (Fin N → Space) → ℝ) : Prop :=
  ContDiff ℝ (⊤ : ℕ∞) ψ ∧ HasCompactSupport ψ ∧ S.Allowed ψ ∧ ∫ x, ψ x ^ 2 = 1

noncomputable def kinetic {N : ℕ} (mass : Fin N → ℝ) (ψ : (Fin N → Space) → ℝ)
    (x : Fin N → Space) : ℝ :=
  ∑ i, ∑ k, fderiv ℝ ψ x (Pi.single i (EuclideanSpace.single k 1)) ^ 2 / (2 * mass i)

noncomputable def Particles.energy {N : ℕ} (S : Particles N) (ψ : (Fin N → Space) → ℝ) : ℝ :=
  ∫ x, (kinetic S.mass ψ x + S.potential x * ψ x ^ 2)

noncomputable def Particles.groundEnergy {N : ℕ} (S : Particles N) : ℝ :=
  sInf (S.energy '' {ψ | S.IsState ψ})

/-- The Pauli principle for electrons, of which the first `up` have spin up and the rest spin down. -/
def Pauli {N : ℕ} (up : ℕ) (ψ : (Fin N → Space) → ℝ) : Prop :=
  ∀ i j : Fin N, i ≠ j → (i.val < up ↔ j.val < up) → ∀ x, ψ (x ∘ Equiv.swap i j) = -ψ x

/-- The Coulomb energy of electrons at `x`, among nuclei given as (charge, position). -/
noncomputable def coulomb {N : ℕ} (nuclei : List (ℝ × Space)) (x : Fin N → Space) : ℝ :=
  ∑ i, ((∑ j ∈ Finset.Iio i, 1 / ‖x i - x j‖) - (nuclei.map fun n => n.1 / ‖x i - n.2‖).sum)

/-- The Coulomb repulsion of the nuclei, with each pair counted once. -/
noncomputable def nuclearRepulsion : List (ℝ × Space) → ℝ
  | [] => 0
  | n :: rest => (rest.map fun m => n.1 * m.1 / ‖n.2 - m.2‖).sum + nuclearRepulsion rest

/-- `N` electrons, `up` of them with spin up, among fixed nuclei. -/
noncomputable def molecule (N up : ℕ) (nuclei : List (ℝ × Space)) : Particles N where
  mass _ := 1
  potential x := coulomb nuclei x + nuclearRepulsion nuclei
  Allowed := Pauli up

/-- The same particles, with a further condition on their wave function. -/
def Particles.restrict {N : ℕ} (S : Particles N) (P : ((Fin N → Space) → ℝ) → Prop) : Particles N :=
  { S with Allowed := fun ψ => S.Allowed ψ ∧ P ψ }

/-- The same particles, with `V` added to their potential energy. -/
def Particles.perturb {N : ℕ} (S : Particles N) (V : (Fin N → Space) → ℝ) : Particles N :=
  { S with potential := fun x => S.potential x + V x }

/-- The energy levels, by the min-max principle. They are counted from 0, with multiplicity. -/
noncomputable def Particles.level {N : ℕ} (S : Particles N) (k : ℕ) : ℝ :=
  sInf {E | ∃ ψ : Fin (k + 1) → (Fin N → Space) → ℝ, ∀ c : Fin (k + 1) → ℝ, ∑ a, c a ^ 2 = 1 →
    S.IsState (∑ a, c a • ψ a) ∧ S.energy (∑ a, c a • ψ a) ≤ E}

noncomputable def mean {N : ℕ} (f ψ : (Fin N → Space) → ℝ) : ℝ :=
  ∫ x, f x * ψ x ^ 2

/-- The value of `A` in the ground state, or its least value if there are several: the lower limit of
`A ψ` as the energy of `ψ` tends to the lowest. -/
noncomputable def Particles.groundValue {N : ℕ} (S : Particles N) (A : ((Fin N → Space) → ℝ) → ℝ) : ℝ :=
  sSup {a | ∃ ε > 0, ∀ ψ, S.IsState ψ → S.energy ψ ≤ S.groundEnergy + ε → a ≤ A ψ}

/-- The nuclei, with their positions multiplied by `t`. -/
noncomputable def dilated (t : ℝ) (nuclei : List (ℝ × Space)) : List (ℝ × Space) :=
  nuclei.map fun n => (n.1, t • n.2)

/-- The point of `D` where `f` is lowest, or the least such point if there are several: the lower limit
of `t` as `f t` tends to its infimum. -/
noncomputable def minimiser (f : ℝ → ℝ) (D : Set ℝ) : ℝ :=
  sSup {a | ∃ ε > 0, ∀ t ∈ D, f t ≤ sInf (f '' D) + ε → a ≤ t}

noncomputable def nuclei : List (ℝ × Space) :=
  [(4, !₂[0, 0, -1.811]), (7, !₂[0, 0, 1.036]), (1, !₂[0, 0, -4.321]),
   (1, !₂[0, -1.559, 2.158]), (1, !₂[0, 1.559, 2.158])]

noncomputable def curve (t : ℝ) : ℝ :=
  (molecule 14 7 (dilated t nuclei)).groundEnergy

noncomputable def quantity : ℝ :=
  minimiser curve (Set.Icc 0.4 2.2)

def Claim (bound : ℝ) : Prop :=
  bound ≤ quantity
```

## Numerical facts

These assertions were checked in ball arithmetic. The proof assumes them, as the proposition `Facts` about exact real numbers, with their definitions in the namespace `Numerics`. A body of `...` stands for an array in the certificate.

```python
# Left out here: 67 repetitive lines, which define qm_gauss_derivative, qm_gauss_coefficient, qm_boys_down, qm_hermite_coulomb, qm_expansion, qm_product, qm_overlap, qm_slopes, qm_triple, qm_oscillator.

def tT(n: Nat) -> Nat:
    return n * (n + 1) // 2
@table(9000000)
def ta(n: Nat) -> Nat:
    return 0 if n == 0 else (ta(n - 1) + 1 if tT(ta(n - 1) + 1) <= n else ta(n - 1))
def tb(n: Nat) -> Nat:
    return n - tT(ta(n))
def tri(i: Nat, j: Nat) -> Nat:
    return tT(i) + j if j <= i else tT(j) + i
def nl(y: Nat) -> Nat:
    return 1 if y == 2 else 2
def sgl(y: Nat, s: Nat, x: Real) -> Real:
    return -x if y == 1 and s == 1 else x
def cn(c: Real, s: Nat) -> Real:
    return c if s == 0 else -c
def ba0(G: Nat, k: Nat, i: Nat) -> Real: ...
def bc0(G: Nat, k: Nat, i: Nat) -> Real: ...
def bt(G: Nat, k: Nat, i: Nat) -> Nat: ...
def bi(G: Nat, s: Nat, a: Nat, k: Nat) -> Nat: ...
def nA(G: Nat, s: Nat) -> Nat: ...
def wa0(G: Nat, k: Nat, i: Nat) -> Real: ...
def wc0(G: Nat, k: Nat, i: Nat) -> Real: ...
def wy0(G: Nat, k: Nat, i: Nat) -> Nat: ...
def wi0(G: Nat, m: Nat, k: Nat) -> Nat: ...
def rb0(G: Nat) -> Real: ...
def rz0(G: Nat) -> Real: ...
def sy0(G: Nat, p: Nat) -> Nat: ...
def oC(G: Nat, p: Nat, a: Nat) -> Real: ...
def oM(G: Nat) -> Nat: ...
def oN(G: Nat) -> Nat: ...
def osy(G: Nat, p: Nat) -> Nat:
    return sy0(G, p) % 4
@table(4, 3, 256)
def ba(G: Nat, k: Nat, i: Nat) -> Real:
    return max(ba0(G, k, i), 1 / 1024)
@table(4, 3, 256)
def bc(G: Nat, k: Nat, i: Nat) -> Real:
    return 0 if k < 2 and bt(G, k, i) == 2 else bc0(G, k, i)
@table(4, 3, 256, 2)
def bB(G: Nat, k: Nat, i: Nat, s: Nat) -> Real:
    return ba(G, k, i) * cn(bc(G, k, i), s)
@table(4, 3, 256)
def bC(G: Nat, k: Nat, i: Nat) -> Real:
    return ba(G, k, i) * bc(G, k, i) ** 2
def wy(G: Nat, k: Nat, i: Nat) -> Nat:
    return 2 if i == 0 or k >= 2 or wy0(G, k, i) == 2 else 0
@table(4, 3, 800)
def wa(G: Nat, k: Nat, i: Nat) -> Real:
    return 0 if i == 0 else abs(wa0(G, k, i))
@table(4, 3, 800)
def wc(G: Nat, k: Nat, i: Nat) -> Real:
    return 0 if k < 2 and wy(G, k, i) == 2 else wc0(G, k, i)
@table(4, 3, 800, 2)
def wB(G: Nat, k: Nat, i: Nat, s: Nat) -> Real:
    return wa(G, k, i) * cn(wc(G, k, i), s)
@table(4, 3, 800)
def wC(G: Nat, k: Nat, i: Nat) -> Real:
    return wa(G, k, i) * wc(G, k, i) ** 2
def wi(G: Nat, m: Nat, k: Nat) -> Nat:
    return 0 if m < 4 else wi0(G, m, k)
@table(4, 2)
def rA(G: Nat, w: Nat) -> Real:
    return 0 if w == 0 else abs(rb0(G))
def rc(G: Nat, k: Nat) -> Real:
    return 0 if k < 2 else rz0(G)
@table(4, 2, 3)
def rB(G: Nat, w: Nat, k: Nat) -> Real:
    return rA(G, w) * rc(G, k)
@table(4, 2, 3)
def rC(G: Nat, w: Nat, k: Nat) -> Real:
    return rA(G, w) * rc(G, k) ** 2
def gq(d: Nat, a: Real, u: Real, v: Real) -> Real:
    return 1 if d == 0 else a * (a * (4 * u * u + 2 * v) - 2)
def gl(d: Nat, a: Real, c: Real, e: Nat, b: Real, f: Real, v: Real, B: Real, C: Real) -> Real:
    m = B * v
    x = exp(B * m - C)
    return x if d == 0 and e == 0 else x * (gq(d, a, m - c, v) * gq(e, b, m - f, v) + (0 if d == 0 or e == 0 else 8 * (a * b) ** 2 * v * (v + 4 * (m - c) * (m - f))))
def iOne(G: Nat, k: Nat, w: Nat, i: Nat, d: Nat, j: Nat, e: Nat, p: Nat, q: Nat) -> Real:
    v = 1 / (ba(G, k, i) + ba(G, k, j) + (wa(G, k, p) + wa(G, k, q) + rA(G, w)))
    C = bC(G, k, i) + bC(G, k, j) + (wC(G, k, p) + wC(G, k, q) + rC(G, w, k))
    return sqrt(pi * v) * sum(sgl(bt(G, k, i), s, sgl(bt(G, k, j), t, gl(d, ba(G, k, i), cn(bc(G, k, i), s), e, ba(G, k, j), cn(bc(G, k, j), t), v,
        bB(G, k, i, s) + bB(G, k, j, t) + (wB(G, k, p, y) + wB(G, k, q, z) + rB(G, w, k)), C)))
        for s in range(nl(bt(G, k, i))) for t in range(nl(bt(G, k, j))) for y in range(nl(wy(G, k, p))) for z in range(nl(wy(G, k, q))))
def bp(G: Nat, k: Nat, i: Nat) -> Nat:
    return 1 if bt(G, k, i) == 1 else 0
def kd(i: Nat, j: Nat) -> Real:
    return 1 if i == j else 0
assert all(bp(G, 0, bi(G, s, a, 0)) == s % 2 and bp(G, 1, bi(G, s, a, 1)) == s // 2 and ba(G, 1, bi(G, s, a, 1)) == ba(G, 0, bi(G, s, a, 0)) and ba(G, 2, bi(G, s, a, 2)) == ba(G, 0, bi(G, s, a, 0)) for G in range(4) for s in range(4) for a in range(nA(G, s)))

def gt(G: Nat) -> Real: ...
def ka(G: Nat, j: Nat) -> Real: ...
def kw(G: Nat, j: Nat) -> Real: ...
def kc(G: Nat, j: Nat) -> Real: ...
def kq(G: Nat, A: Nat) -> Real: ...
def x4(G: Nat, k: Nat) -> Real: ...
def oZ(A: Nat) -> Real:
    return 4 if A == 0 else 7 if A == 1 else 1 if A < 4 else 0
def oR(G: Nat, A: Nat, k: Nat) -> Real:
    return (0 if k == 1 else x4(G, k)) if A == 4 else gt(G) * (0 if k == 0 else (1559 if A == 3 else 0) if k == 1 else -1811 if A == 0 else 1036 if A == 1 else -4321 if A == 2 else 2158)
def uj(k: Nat) -> Nat:
    return k // 5 if k < 25 else 5 + (k - 25) // 4
def uA(k: Nat) -> Nat:
    return k % 5 if k < 25 else (k - 25) % 4
@table(3, 109)
def uc(G: Nat, m: Nat) -> Real:
    return 0 if m < 4 else oZ(uA(m - 4)) * kc(G, uj(m - 4)) - (kq(G, uA(m - 4)) * kw(G, uj(m - 4)) if uj(m - 4) < 5 else 0)
def uy(A: Nat, k: Nat) -> Nat:
    return 0 if A + k == 4 and k < 2 else 2
assert all(wa(G, k, wi(G, 4 + m, k)) == ka(G, uj(m)) and wc(G, k, wi(G, 4 + m, k)) == oR(G, uA(m), k) and wy(G, k, wi(G, 4 + m, k)) == uy(uA(m), k) for G in range(3) for m in range(105) for k in range(3))

def kap(G: Nat) -> Real: ...
def eta(G: Nat) -> Real: ...
def lam(G: Nat) -> Real: ...
def rwt(G: Nat, w: Nat) -> Real: ...
def nf(G: Nat, k: Nat) -> Nat: ...
def nw(G: Nat, k: Nat) -> Nat: ...
def oU(G: Nat, j: Nat, a: Nat) -> Real: ...
def oH0(G: Nat, j: Nat, i: Nat) -> Real: ...
def oh(G: Nat, j: Nat, i: Nat) -> Real: ...
def sh(G: Nat, j: Nat, i: Nat) -> Real: ...
def oe(G: Nat) -> Real: ...
def oer(G: Nat) -> Real: ...
def tau() -> Real:
    return 1 - 112 * (1 / 5000000)
@table(3, 89)
def lcf(G: Nat, m: Nat) -> Real:
    return -(tau() / 2) if m < 3 else kap(G) if m == 3 else -uc(G, m)
def oH(G: Nat, j: Nat, i: Nat) -> Real:
    return oH0(G, j, i) if osy(G, i) == osy(G, j) else 0
def iPar(G: Nat, k: Nat, w: Nat, i: Nat, d: Nat, j: Nat, e: Nat, p: Nat, q: Nat) -> Real:
    return 0 if k < 2 and (bp(G, k, i) + bp(G, k, j)) % 2 == 1 else iOne(G, k, w, i, d, j, e, p, q)
def dn(m: Nat, k: Nat) -> Nat:
    return 1 if m == k else 0
def oA0(G: Nat, i: Nat, w: Nat, p: Nat) -> Real:
    return iPar(G, 0, w, ta(i), 0, tb(i), 0, ta(p), tb(p))
def oB0(G: Nat, i: Nat, j: Nat, w: Nat, q: Nat) -> Real:
    return iPar(G, 0, w, i, 1, j, 0, 0, q)
def oN0(G: Nat, i: Nat, j: Nat, m: Nat) -> Real:
    return iPar(G, 0, 0, i, 0, j, 0, wi(G, 89 + m, 0), 0)
def oI0(G: Nat, w: Nat, i: Nat, d: Nat, j: Nat, e: Nat, p: Nat, q: Nat) -> Real:
    return oA0(G, tri(i, j), w, tri(p, q)) if d == 0 and e == 0 else oB0(G, i, j, w, q) if d == 1 and e == 0 and p == 0 else oB0(G, j, i, w, p) if d == 0 and e == 1 and q == 0 else iOne(G, 0, w, i, d, j, e, p, q)
def oA1(G: Nat, i: Nat, w: Nat, p: Nat) -> Real:
    return iPar(G, 1, w, ta(i), 0, tb(i), 0, ta(p), tb(p))
def oB1(G: Nat, i: Nat, j: Nat, w: Nat, q: Nat) -> Real:
    return iPar(G, 1, w, i, 1, j, 0, 0, q)
def oN1(G: Nat, i: Nat, j: Nat, m: Nat) -> Real:
    return iPar(G, 1, 0, i, 0, j, 0, wi(G, 89 + m, 1), 0)
def oI1(G: Nat, w: Nat, i: Nat, d: Nat, j: Nat, e: Nat, p: Nat, q: Nat) -> Real:
    return oA1(G, tri(i, j), w, tri(p, q)) if d == 0 and e == 0 else oB1(G, i, j, w, q) if d == 1 and e == 0 and p == 0 else oB1(G, j, i, w, p) if d == 0 and e == 1 and q == 0 else iOne(G, 1, w, i, d, j, e, p, q)
def oA2(G: Nat, i: Nat, w: Nat, p: Nat) -> Real:
    return iPar(G, 2, w, ta(i), 0, tb(i), 0, ta(p), tb(p))
def oB2(G: Nat, i: Nat, j: Nat, w: Nat, q: Nat) -> Real:
    return iPar(G, 2, w, i, 1, j, 0, 0, q)
def oN2(G: Nat, i: Nat, j: Nat, m: Nat) -> Real:
    return iPar(G, 2, 0, i, 0, j, 0, wi(G, 89 + m, 2), 0)
def oI2(G: Nat, w: Nat, i: Nat, d: Nat, j: Nat, e: Nat, p: Nat, q: Nat) -> Real:
    return oA2(G, tri(i, j), w, tri(p, q)) if d == 0 and e == 0 else oB2(G, i, j, w, q) if d == 1 and e == 0 and p == 0 else oB2(G, j, i, w, p) if d == 0 and e == 1 and q == 0 else iOne(G, 2, w, i, d, j, e, p, q)
def oJ(G: Nat, w: Nat, s: Nat, a: Nat, b: Nat, m: Nat, l: Nat) -> Real:
    return oI0(G, w, bi(G, s, a, 0), dn(m, 0), bi(G, s, b, 0), dn(l, 0), wi(G, m, 0), wi(G, l, 0)) * oI1(G, w, bi(G, s, a, 1), dn(m, 1), bi(G, s, b, 1), dn(l, 1), wi(G, m, 1), wi(G, l, 1)) * oI2(G, w, bi(G, s, a, 2), dn(m, 2), bi(G, s, b, 2), dn(l, 2), wi(G, m, 2), wi(G, l, 2))
def oLL(G: Nat, a: Nat, s: Nat, b: Nat) -> Real:
    return sum(rwt(G, w) * sum(lcf(G, m) * (lcf(G, m) * oJ(G, w, s, a, b, m, m) + 2 * sum(lcf(G, l) * (oJ(G, w, s, a, b, m, l) if l >= 3 else (oJ(G, w, s, a, b, m, l) + oJ(G, w, s, a, b, l, m)) / 2) for l in range(m))) for m in range(89)) for w in range(2)) if b <= a and a < nA(G, s) else 0
def oLS(G: Nat, w: Nat, s: Nat, a: Nat, b: Nat) -> Real:
    return sum(lcf(G, m) * oJ(G, w, s, a, b, m, 3) for m in range(89))
def oMX(G: Nat, a: Nat, t: Nat, s: Nat, b: Nat) -> Real:
    return (oJ(G, 0, s, a, b, 3, 3) if t < 2 else oLS(G, 0, s, a, b) if t == 2 else sum(uc(G, 89 + m) * (oN0(G, bi(G, s, a, 0), bi(G, s, b, 0), m) * oN1(G, bi(G, s, a, 1), bi(G, s, b, 1), m) * oN2(G, bi(G, s, a, 2), bi(G, s, b, 2), m)) for m in range(20)) if t == 3 else (oLL(G, a, s, b) if b <= a else oLL(G, b, s, a)) if t == 4 else sum(rwt(G, w) * (oLS(G, w, s, a, b) if t == 5 else oJ(G, w, s, a, b, 3, 3)) for w in range(2))) if a < nA(G, s) and b < nA(G, s) else 0
def oV(G: Nat, j: Nat, a: Nat) -> Real:
    return sum(oH(G, j, i) * oC(G, i, a) for i in range(oN(G)))
def oc1(G: Nat, t: Nat, j: Nat, a: Nat) -> Real:
    return oC(G, j, a) if t < 2 else oU(G, j, a) if t < 6 else oV(G, j, a)
def oc2(G: Nat, t: Nat, j: Nat, a: Nat) -> Real:
    return oC(G, j, a) if t < 1 else oU(G, j, a) if t < 5 else oV(G, j, a)
def oHX(G: Nat, k: Nat, t: Nat, a: Nat) -> Real:
    return sum(oc2(G, t, k, b) * oMX(G, a, t, osy(G, k), b) for b in range(nA(G, osy(G, k))))
def oTX(G: Nat, j: Nat, k: Nat, t: Nat) -> Real:
    return sum(oc1(G, t, j, a) * oHX(G, k, t, a) for a in range(nA(G, osy(G, j)))) if osy(G, j) == osy(G, k) else 0
def ohc(G: Nat, j: Nat, k: Nat) -> Real:
    return oTX(G, j, k, 2) - (1 + eta(G)) * oTX(G, j, k, 3) + 2 * sum(oH(G, j, i) * (kd(i, k) - oTX(G, i, k, 1)) for i in range(oN(G))) - lam(G) * sum((kd(i, j) - oTX(G, i, j, 1)) * (kd(i, k) - oTX(G, i, k, 1)) for i in range(oN(G))) - (oTX(G, j, k, 4) - oTX(G, j, k, 5) - oTX(G, k, j, 5) + oTX(G, j, k, 6))
def oneErr(G: Nat) -> Real:
    return max(sum((ohc(G, j, k) - oh(G, j, k)) ** 2 for j in range(oN(G)) for k in range(oN(G))) - oer(G) ** 2, sum((oTX(G, j, k, 0) - (1 - 1 / 5000000) * kd(j, k)) ** 2 for j in range(oN(G)) for k in range(oN(G))) - (1 / 5000000) ** 2)
def oneErrR(G: Nat) -> Real:
    @table(tT(nf(G, 0)), 2, tT(nw(G, 0)))
    def oA0_(i: Nat, w: Nat, p: Nat) -> Real:
        return iPar(G, 0, w, ta(i), 0, tb(i), 0, ta(p), tb(p))
    @table(nf(G, 0), nf(G, 0), 2, nw(G, 0))
    def oB0_(i: Nat, j: Nat, w: Nat, q: Nat) -> Real:
        return iPar(G, 0, w, i, 1, j, 0, 0, q)
    @table(nf(G, 0), nf(G, 0), 20)
    def oN0_(i: Nat, j: Nat, m: Nat) -> Real:
        return iPar(G, 0, 0, i, 0, j, 0, wi(G, 89 + m, 0), 0)
    def oI0_(w: Nat, i: Nat, d: Nat, j: Nat, e: Nat, p: Nat, q: Nat) -> Real:
        return oA0_(tri(i, j), w, tri(p, q)) if d == 0 and e == 0 else oB0_(i, j, w, q) if d == 1 and e == 0 and p == 0 else oB0_(j, i, w, p) if d == 0 and e == 1 and q == 0 else iOne(G, 0, w, i, d, j, e, p, q)
    @table(tT(nf(G, 1)), 2, tT(nw(G, 1)))
    def oA1_(i: Nat, w: Nat, p: Nat) -> Real:
        return iPar(G, 1, w, ta(i), 0, tb(i), 0, ta(p), tb(p))
    @table(nf(G, 1), nf(G, 1), 2, nw(G, 1))
    def oB1_(i: Nat, j: Nat, w: Nat, q: Nat) -> Real:
        return iPar(G, 1, w, i, 1, j, 0, 0, q)
    @table(nf(G, 1), nf(G, 1), 20)
    def oN1_(i: Nat, j: Nat, m: Nat) -> Real:
        return iPar(G, 1, 0, i, 0, j, 0, wi(G, 89 + m, 1), 0)
    def oI1_(w: Nat, i: Nat, d: Nat, j: Nat, e: Nat, p: Nat, q: Nat) -> Real:
        return oA1_(tri(i, j), w, tri(p, q)) if d == 0 and e == 0 else oB1_(i, j, w, q) if d == 1 and e == 0 and p == 0 else oB1_(j, i, w, p) if d == 0 and e == 1 and q == 0 else iOne(G, 1, w, i, d, j, e, p, q)
    @table(tT(nf(G, 2)), 2, tT(nw(G, 2)))
    def oA2_(i: Nat, w: Nat, p: Nat) -> Real:
        return iPar(G, 2, w, ta(i), 0, tb(i), 0, ta(p), tb(p))
    @table(nf(G, 2), nf(G, 2), 2, nw(G, 2))
    def oB2_(i: Nat, j: Nat, w: Nat, q: Nat) -> Real:
        return iPar(G, 2, w, i, 1, j, 0, 0, q)
    @table(nf(G, 2), nf(G, 2), 20)
    def oN2_(i: Nat, j: Nat, m: Nat) -> Real:
        return iPar(G, 2, 0, i, 0, j, 0, wi(G, 89 + m, 2), 0)
    def oI2_(w: Nat, i: Nat, d: Nat, j: Nat, e: Nat, p: Nat, q: Nat) -> Real:
        return oA2_(tri(i, j), w, tri(p, q)) if d == 0 and e == 0 else oB2_(i, j, w, q) if d == 1 and e == 0 and p == 0 else oB2_(j, i, w, p) if d == 0 and e == 1 and q == 0 else iOne(G, 2, w, i, d, j, e, p, q)
    def oJ_(w: Nat, s: Nat, a: Nat, b: Nat, m: Nat, l: Nat) -> Real:
        return oI0_(w, bi(G, s, a, 0), dn(m, 0), bi(G, s, b, 0), dn(l, 0), wi(G, m, 0), wi(G, l, 0)) * oI1_(w, bi(G, s, a, 1), dn(m, 1), bi(G, s, b, 1), dn(l, 1), wi(G, m, 1), wi(G, l, 1)) * oI2_(w, bi(G, s, a, 2), dn(m, 2), bi(G, s, b, 2), dn(l, 2), wi(G, m, 2), wi(G, l, 2))
    @table(nA(G, 0), 4, nA(G, 0))
    def oLL_(a: Nat, s: Nat, b: Nat) -> Real:
        return sum(rwt(G, w) * sum(lcf(G, m) * (lcf(G, m) * oJ_(w, s, a, b, m, m) + 2 * sum(lcf(G, l) * (oJ_(w, s, a, b, m, l) if l >= 3 else (oJ_(w, s, a, b, m, l) + oJ_(w, s, a, b, l, m)) / 2) for l in range(m))) for m in range(89)) for w in range(2)) if b <= a and a < nA(G, s) else 0
    def oLS_(w: Nat, s: Nat, a: Nat, b: Nat) -> Real:
        return sum(lcf(G, m) * oJ_(w, s, a, b, m, 3) for m in range(89))
    @table(nA(G, 0), 7, 4, nA(G, 0))
    def oMX_(a: Nat, t: Nat, s: Nat, b: Nat) -> Real:
        return (oJ_(0, s, a, b, 3, 3) if t < 2 else oLS_(0, s, a, b) if t == 2 else sum(uc(G, 89 + m) * (oN0_(bi(G, s, a, 0), bi(G, s, b, 0), m) * oN1_(bi(G, s, a, 1), bi(G, s, b, 1), m) * oN2_(bi(G, s, a, 2), bi(G, s, b, 2), m)) for m in range(20)) if t == 3 else (oLL_(a, s, b) if b <= a else oLL_(b, s, a)) if t == 4 else sum(rwt(G, w) * (oLS_(w, s, a, b) if t == 5 else oJ_(w, s, a, b, 3, 3)) for w in range(2))) if a < nA(G, s) and b < nA(G, s) else 0
    @table(oN(G), nA(G, 0))
    def oV_(j: Nat, a: Nat) -> Real:
        return sum(oH(G, j, i) * oC(G, i, a) for i in range(oN(G)))
    def oc1_(t: Nat, j: Nat, a: Nat) -> Real:
        return oC(G, j, a) if t < 2 else oU(G, j, a) if t < 6 else oV_(j, a)
    def oc2_(t: Nat, j: Nat, a: Nat) -> Real:
        return oC(G, j, a) if t < 1 else oU(G, j, a) if t < 5 else oV_(j, a)
    @table(oN(G), 7, nA(G, 0))
    def oHX_(k: Nat, t: Nat, a: Nat) -> Real:
        return sum(oc2_(t, k, b) * oMX_(a, t, osy(G, k), b) for b in range(nA(G, osy(G, k))))
    @table(oN(G), oN(G), 7)
    def oTX_(j: Nat, k: Nat, t: Nat) -> Real:
        return sum(oc1_(t, j, a) * oHX_(k, t, a) for a in range(nA(G, osy(G, j)))) if osy(G, j) == osy(G, k) else 0
    def ohc_(j: Nat, k: Nat) -> Real:
        return oTX_(j, k, 2) - (1 + eta(G)) * oTX_(j, k, 3) + 2 * sum(oH(G, j, i) * (kd(i, k) - oTX_(i, k, 1)) for i in range(oN(G))) - lam(G) * sum((kd(i, j) - oTX_(i, j, 1)) * (kd(i, k) - oTX_(i, k, 1)) for i in range(oN(G))) - (oTX_(j, k, 4) - oTX_(j, k, 5) - oTX_(k, j, 5) + oTX_(j, k, 6))
    return max(sum((ohc_(j, k) - oh(G, j, k)) ** 2 for j in range(oN(G)) for k in range(oN(G))) - oer(G) ** 2, sum((oTX_(j, k, 0) - (1 - 1 / 5000000) * kd(j, k)) ** 2 for j in range(oN(G)) for k in range(oN(G))) - (1 / 5000000) ** 2)
assert all(show(oneErrR(G)) <= 0 for G in range(3))
assert all(oer(G) >= 0 and oe(G) <= 0 and eta(G) > 0 and oM(G) <= oN(G) and all(uc(G, 89 + m) >= 0 for m in range(20)) and psd(oN(G), lambda i, j: oh(G, i, j) - (oe(G) + oer(G)) * kd(i, j) - (sh(G, i, j) if i < oM(G) and j < oM(G) else 0)) for G in range(3))

def nB(G: Nat, s: Nat) -> Nat: ...
def nfB(G: Nat, k: Nat) -> Nat: ...
def enn(G: Nat) -> Nat: ...
def ed(G: Nat, j: Nat) -> Real: ...
def eo0(G: Nat, j: Nat) -> Real: ...
def pn(G: Nat, k: Nat, g: Nat) -> Nat: ...
def pia(G: Nat, k: Nat, g: Nat, i: Nat) -> Nat: ...
def pib(G: Nat, k: Nat, g: Nat, i: Nat) -> Nat: ...
def pix(G: Nat, k: Nat, x: Nat, y: Nat) -> Nat: ...
def eo(G: Nat, j: Nat) -> Real:
    return abs(eo0(G, j))
def xr(s: Nat, t: Nat) -> Nat:
    return (s + t) % 2 + 2 * ((s // 2 + t // 2) % 2)
def ocl(G: Nat, p: Nat, q: Nat) -> Nat:
    return xr(osy(G, p), osy(G, q))
def ep(G: Nat, k: Nat, i: Nat) -> Real:
    return ba(G, k, ta(i)) + ba(G, k, tb(i))
@table(4, 3, 3000)
def eL(G: Nat, k: Nat, i: Nat) -> Nat:
    return nl(bt(G, k, ta(i))) * nl(bt(G, k, tb(i)))
@table(4, 3, 3000, 4)
def eP(G: Nat, k: Nat, i: Nat, u: Nat) -> Real:
    return (ba(G, k, ta(i)) * cn(bc(G, k, ta(i)), u // nl(bt(G, k, tb(i)))) + ba(G, k, tb(i)) * cn(bc(G, k, tb(i)), u % nl(bt(G, k, tb(i))))) / ep(G, k, i)
@table(4, 3, 3000, 4)
def eK(G: Nat, k: Nat, i: Nat, u: Nat) -> Real:
    return sgl(bt(G, k, ta(i)), u // nl(bt(G, k, tb(i))), sgl(bt(G, k, tb(i)), u % nl(bt(G, k, tb(i))), exp(-(ba(G, k, ta(i)) * ba(G, k, tb(i)) / ep(G, k, i)) * (cn(bc(G, k, ta(i)), u // nl(bt(G, k, tb(i)))) - cn(bc(G, k, tb(i)), u % nl(bt(G, k, tb(i))))) ** 2)))
def eI(G: Nat, k: Nat, w: Real, i: Nat, j: Nat) -> Real:
    p = ep(G, k, i)
    q = ep(G, k, j)
    D = p * q + w * (p + q)
    m = -(p * q * w / D)
    return pi / sqrt(D) * sum(eK(G, k, i, u) * sum(eK(G, k, j, v) * exp(m * (eP(G, k, i, u) - eP(G, k, j, v)) ** 2) for v in range(eL(G, k, j))) for u in range(eL(G, k, i)))
@table(4, 80, 80)
def gS(s: Nat, a: Nat, b: Nat) -> Real:
    return oJ(3, 0, s, a, b, 3, 3)
@table(oM(3), oM(3), oM(3))
def gA(k: Nat, p: Nat, q: Nat) -> Real:
    return (sum(oC(3, p, a) * sum(oC(3, q, b) * gS(osy(3, p), a, b) for b in range(nB(3, osy(3, q)))) for a in range(nB(3, osy(3, p)))) if osy(3, p) == osy(3, q) else 0) if k == 0 else gA(k - 1, p, q) - gA(k - 1, p, k - 1) / gA(k - 1, k - 1, k - 1) * gA(k - 1, q, k - 1)
@table(oM(3), oM(3), 80)
def gC(k: Nat, p: Nat, a: Nat) -> Real:
    return oC(3, p, a) if k == 0 else gC(k - 1, p, a) - gA(k - 1, p, k - 1) / gA(k - 1, k - 1, k - 1) * gC(k - 1, k - 1, a)
@table(4, 140, 80)
def eC(G: Nat, p: Nat, a: Nat) -> Real:
    return gC(p, p, a) / sqrt(gA(p, p, p)) if G == 3 and p < oM(3) else oC(G, p, a)
@table(4, 3, 4, 4000)
def pk(G: Nat, k: Nat, g: Nat, i: Nat) -> Nat:
    return tri(bi(G, pia(G, 0, g, i) % 4, pia(G, 0, g, i) // 4, k), bi(G, pib(G, 0, g, i) % 4, pib(G, 0, g, i) // 4, k))
def eE0(G: Nat, n: Nat, j: Nat) -> Real:
    return 0 if 0 < 2 and (bp(G, 0, ta(ta(n))) + bp(G, 0, tb(ta(n))) + (bp(G, 0, ta(tb(n))) + bp(G, 0, tb(tb(n))))) % 2 == 1 else (ed(G, j) if 0 == 0 else 1) * eI(G, 0, eo(G, j), ta(n), tb(n))
def eE1(G: Nat, n: Nat, j: Nat) -> Real:
    return 0 if 1 < 2 and (bp(G, 1, ta(ta(n))) + bp(G, 1, tb(ta(n))) + (bp(G, 1, ta(tb(n))) + bp(G, 1, tb(tb(n))))) % 2 == 1 else (ed(G, j) if 1 == 0 else 1) * eI(G, 1, eo(G, j), ta(n), tb(n))
def eE2(G: Nat, n: Nat, j: Nat) -> Real:
    return 0 if 2 < 2 and (bp(G, 2, ta(ta(n))) + bp(G, 2, tb(ta(n))) + (bp(G, 2, ta(tb(n))) + bp(G, 2, tb(tb(n))))) % 2 == 1 else (ed(G, j) if 2 == 0 else 1) * eI(G, 2, eo(G, j), ta(n), tb(n))
def eZ(G: Nat, g: Nat, n: Nat) -> Real:
    x = tri(pk(G, 0, g, ta(n)), pk(G, 0, g, tb(n)))
    y = tri(pk(G, 1, g, ta(n)), pk(G, 1, g, tb(n)))
    z = tri(pk(G, 2, g, ta(n)), pk(G, 2, g, tb(n)))
    return sum(eE0(G, x, j) * eE1(G, y, j) * eE2(G, z, j) for j in range(enn(G))) if ta(n) < pn(G, 0, g) else 0
def e01(G: Nat, g: Nat, i: Nat, j: Nat) -> Real:
    p = pia(G, 1, g, j)
    y = pib(G, 1, g, j)
    s = osy(G, p)
    return sum(eC(G, p, b) * eZ(G, g, tri(i, pix(G, 0, y, 4 * b + s))) for b in range(nB(G, s))) if i < pn(G, 0, g) and j < pn(G, 1, g) else 0
def e02(G: Nat, g: Nat, i: Nat, j: Nat) -> Real:
    p = pia(G, 2, g, j)
    y = pib(G, 2, g, j)
    s = osy(G, p)
    return sum(eC(G, p, b) * e01(G, g, i, pix(G, 1, y, 4 * b + s)) for b in range(nB(G, s))) if i < pn(G, 0, g) and j < pn(G, 2, g) else 0
def e21(G: Nat, g: Nat, i: Nat, j: Nat) -> Real:
    p = pia(G, 1, g, j)
    y = pib(G, 1, g, j)
    s = osy(G, p)
    return sum(eC(G, p, b) * e02(G, g, pix(G, 0, y, 4 * b + s), i) for b in range(nB(G, s))) if i < pn(G, 2, g) and j < pn(G, 1, g) else 0
def e22(G: Nat, g: Nat, i: Nat, j: Nat) -> Real:
    p = pia(G, 2, g, j)
    y = pib(G, 2, g, j)
    s = osy(G, p)
    return sum(eC(G, p, b) * e21(G, g, i, pix(G, 1, y, 4 * b + s)) for b in range(nB(G, s))) if i < pn(G, 2, g) and j < pn(G, 2, g) else 0
def eri(G: Nat, p: Nat, q: Nat, r: Nat, s: Nat) -> Real:
    return e22(G, ocl(G, p, q), pix(G, 2, p, q), pix(G, 2, r, s)) if ocl(G, p, q) == ocl(G, r, s) else 0
assert all(nB(G, s) <= nA(G, s) for G in range(4) for s in range(4))
assert all(pia(G, 0, g, i) // 4 < nA(G, pia(G, 0, g, i) % 4) and pib(G, 0, g, i) // 4 < nA(G, pib(G, 0, g, i) % 4) and xr(pia(G, 0, g, i) % 4, pib(G, 0, g, i) % 4) == g for G in range(4) for g in range(4) for i in range(pn(G, 0, g)))
def pcd(G: Nat, k: Nat, g: Nat, i: Nat, b: Nat) -> Nat:
    return 4 * b + osy(G, pia(G, k + 1, g, i))
def psr(G: Nat, k: Nat, g: Nat, i: Nat, b: Nat) -> Nat:
    return pix(G, k, pib(G, k + 1, g, i), pcd(G, k, g, i, b))
assert all(psr(G, k, g, i, b) < pn(G, k, g) and ((pia(G, k, g, psr(G, k, g, i, b)) == pib(G, k + 1, g, i) and pib(G, k, g, psr(G, k, g, i, b)) == pcd(G, k, g, i, b)) or (k == 0 and pib(G, k, g, psr(G, k, g, i, b)) == pib(G, k + 1, g, i) and pia(G, k, g, psr(G, k, g, i, b)) == pcd(G, k, g, i, b))) for G in range(4) for k in range(2) for g in range(4) for i in range(pn(G, k + 1, g)) for b in range(nB(G, osy(G, pia(G, k + 1, g, i)))))
assert all(pia(G, 2, g, i) < oM(G) and pib(G, 2, g, i) <= pia(G, 2, g, i) and ocl(G, pia(G, 2, g, i), pib(G, 2, g, i)) == g and pix(G, 2, pia(G, 2, g, i), pib(G, 2, g, i)) == i for G in range(4) for g in range(4) for i in range(pn(G, 2, g)))
assert all(ocl(G, p, q) < 4 and ocl(G, p, q) == ocl(G, q, p) and pix(G, 2, p, q) == pix(G, 2, q, p) and pix(G, 2, p, q) < pn(G, 2, ocl(G, p, q)) and pia(G, 2, ocl(G, p, q), pix(G, 2, p, q)) == max(p, q) and pib(G, 2, ocl(G, p, q), pix(G, 2, p, q)) == min(p, q) for G in range(4) for p in range(oM(G)) for q in range(oM(G)))
assert all(gA(p, p, p) > 0 for p in range(oM(3)))

def kpp(G: Nat) -> Real: ...
def kcc(G: Nat, e: Nat) -> Real: ...
def kWc(G: Nat, j: Nat) -> Real: ...
def vn(G: Nat, f: Nat) -> Nat:
    return 25 if f == 0 else enn(G) if f == 1 else 5 if f == 2 else 2 if f == 3 else 6
def vc(G: Nat, f: Nat, j: Nat) -> Real:
    return kc(G, j) if f == 0 else ed(G, j) if f == 1 else -kw(G, j) if f == 2 else rwt(G, j) if f == 3 else kWc(G, j)
def va(G: Nat, f: Nat, j: Nat) -> Real:
    return ka(G, j) if f == 0 else eo(G, j) if f == 1 else ka(G, j) if f == 2 else rA(G, j) if f == 3 else wa(G, 0, wi(G, 109 + j, 0))
def v0(G: Nat, f: Nat, s: Real) -> Real:
    return sum(vc(G, f, j) * exp(-va(G, f, j) * s) for j in range(vn(G, f)))
def v1(G: Nat, f: Nat, s: Real, t: Real) -> Real:
    return sum(min(vc(G, f, j) * exp(-va(G, f, j) * s) * (1 - va(G, f, j) * (t - s)), vc(G, f, j) * exp(-va(G, f, j) * t)) for j in range(vn(G, f)))
def v2(G: Nat, f: Nat, s: Real) -> Real:
    return sum((vc(G, f, j) if va(G, f, j) == 0 else min(0, vc(G, f, j) * exp(-va(G, f, j) * s))) for j in range(vn(G, f)))
def vg(i: Nat) -> Real:
    return exp(real(i) / 5000) / 5000000
def vh(i: Nat) -> Real:
    return (exp(real(i) / 5000) - 1) / 1000
def vf(G: Nat) -> Nat:
    return 0 if G < 3 else 1
assert all(0 <= vc(G, vf(G), j) for G in range(4) for j in range(vn(G, vf(G))))
assert all(1 / vg(125000) <= kpp(G) for G in range(4))
assert all(1 / vg(i) <= v0(G, vf(G), vg(i) ** 2) + 1 / 5000000 * (1 / vg(i + 1) ** 2) + kpp(G) and 1 / vg(i + 1) <= v1(G, vf(G), vg(i) ** 2, vg(i + 1) ** 2) + 1 / 5000000 * (1 / vg(i + 1) ** 2) + kpp(G) for i in range(125000) for G in range(4))
def vga(e: Nat) -> Real:
    return 1 - real(e)
assert all(0 <= va(G, f, j) for G in range(3) for f in range(5) for j in range(vn(G, f)))
assert all(0 < v2(G, 2 * e + 1, vh(90000) ** 2) and 1 <= (v2(G, 2 * e + 2, vh(90000) ** 2) + kcc(G, e)) * v2(G, 2 * e + 1, vh(90000) ** 2) for G in range(3) for e in range(2))
def vq(G: Nat, e: Nat, a: Real, b: Real) -> Real:
    p = v0(G, 2 * e + 1, a ** 2)
    q = v1(G, 2 * e + 1, a ** 2, b ** 2)
    return min(min(p, q), min((vga(e) * (1 / b + (b ** 2 - a ** 2) / (2 * b ** 3)) + v0(G, 2 * e + 2, a ** 2) + kcc(G, e)) * p - 1, (vga(e) * (1 / b) + v1(G, 2 * e + 2, a ** 2, b ** 2) + kcc(G, e)) * q - 1))
assert all(0 < vq(G, e, vh(i), vh(i + 1)) for i in range(90000) for G in range(3) for e in range(2))

def cM(G: Nat) -> Nat: ...
def cgn(G: Nat, k: Nat) -> Nat: ...
def cg0(G: Nat, k: Nat, i: Nat) -> Real: ...
def ccf(G: Nat, m: Nat) -> Real: ...
def cth(G: Nat) -> Real: ...
def csc(G: Nat, e: Nat) -> Real: ...
def cDP(G: Nat, e: Nat, m: Nat) -> Nat: ...
def cDN(G: Nat, e: Nat, m: Nat) -> Nat: ...
def cBN(G: Nat, e: Nat) -> Nat: ...
def cg(G: Nat, k: Nat, i: Nat) -> Real:
    return 0 if i == 0 else cg0(G, k, i)
def fstp(x: Real, a: Nat, b: Nat) -> Nat:
    return a + b if real(a + b) < x else a
def flo(x: Real) -> Nat:
    a0 = fstp(x, 0, 268435456)
    a1 = fstp(x, a0, 134217728)
    a2 = fstp(x, a1, 67108864)
    a3 = fstp(x, a2, 33554432)
    a4 = fstp(x, a3, 16777216)
    a5 = fstp(x, a4, 8388608)
    a6 = fstp(x, a5, 4194304)
    … (21 more lines like those above)
    a28 = fstp(x, a27, 1)
    return a28
def cH(a: Real, c: Real, x: Real, y: Real, z: Real) -> Real:
    return exp(a * (y - x) ** 2 / 4 - a * (z - c) ** 2) if a * (y - x) ** 2 <= 1 else exp(-a * max(0, max(x - c, c - y)) ** 2)
def cL0(p: Real, q: Real, r: Real) -> Real:
    return exp((p + q) / 2) * (1 + (r - (p + q) / 2)) if abs(q - p) <= 2 else 0
def cL(a: Real, c: Real, x: Real, y: Real, z: Real) -> Real:
    return cL0(-a * (x - c) ** 2, -a * (y - c) ** 2, -a * (z - c) ** 2)
def cHl(G: Nat, k: Nat, i: Nat, a: Real, c: Real) -> Real:
    return cH(a, c, cg(G, k, i), cg(G, k, i + 1), cg(G, k, i)) if i < cgn(G, k) else exp(-a * max(0, cg(G, k, i) - c) ** 2)
def cLl(G: Nat, k: Nat, i: Nat, a: Real, c: Real) -> Real:
    return cL(a, c, cg(G, k, i), cg(G, k, i + 1), cg(G, k, i)) if i < cgn(G, k) else 0
def cHn(G: Nat, k: Nat, i: Nat, a: Real, c: Real) -> Real:
    return cHl(G, k, i, a, c) if i == 0 else max(cHl(G, k, i, a, c), cH(a, c, cg(G, k, i - 1), cg(G, k, i), cg(G, k, i)))
def cLn(G: Nat, k: Nat, i: Nat, a: Real, c: Real) -> Real:
    return cLl(G, k, i, a, c) if i == 0 else min(cLl(G, k, i, a, c), cL(a, c, cg(G, k, i - 1), cg(G, k, i), cg(G, k, i)))
def ck(k: Nat) -> Nat:
    return k if k < 3 else 2
def cce(G: Nat, k: Nat, m: Nat, s: Nat) -> Real:
    return cn(wc(G, k, wi(G, m, k)), s) if k < 3 else -cn(wc(G, 2, wi(G, m, 2)), s)
def cHi(G: Nat, k: Nat, i: Nat, m: Nat) -> Real:
    return sum(cHn(G, k, i, wa(G, ck(k), wi(G, m, ck(k))), cce(G, k, m, s)) for s in range(nl(wy(G, ck(k), wi(G, m, ck(k))))))
def cLo(G: Nat, k: Nat, i: Nat, m: Nat) -> Real:
    return sum(cLn(G, k, i, wa(G, ck(k), wi(G, m, ck(k))), cce(G, k, m, s)) for s in range(nl(wy(G, ck(k), wi(G, m, ck(k))))))
def cHN0(G: Nat, k: Nat, i: Nat, m: Nat) -> Nat:
    return flo(cHi(G, k, i, m) * 134217728 + 1.01) if i <= cgn(G, k) and m < cM(G) else 0
@table(1848000)
def cHN1(n: Nat) -> Nat:
    return cHN0(n // 616000, n // 154000 % 4, n // 700 % 220, n % 700)
def cHN(G: Nat, k: Nat, i: Nat, m: Nat) -> Nat:
    return cHN1(((G * 4 + k) * 220 + i) * 700 + m)
def cLN0(G: Nat, k: Nat, i: Nat, m: Nat) -> Nat:
    return flo(cLo(G, k, i, m) * 134217728 - 0.01) if i <= cgn(G, k) and m < cM(G) else 0
@table(1848000)
def cLN1(n: Nat) -> Nat:
    return cLN0(n // 616000, n // 154000 % 4, n // 700 % 220, n % 700)
def cLN(G: Nat, k: Nat, i: Nat, m: Nat) -> Nat:
    return cLN1(((G * 4 + k) * 220 + i) * 700 + m)
def cMA(G: Nat, e: Nat) -> Nat:
    return 115 if e == 0 and 115 <= cM(G) else cM(G)
def cMB(G: Nat, e: Nat) -> Nat:
    return cM(G) if e == 0 else 0
def cBad(G: Nat, e: Nat, i: Nat, j: Nat) -> Nat:
    @table(cM(G))
    def A(m: Nat) -> Nat:
        return (cDP(G, e, m) * cHN(G, 0, i, m) + 134217727) // 134217728 * cHN(G, 1, j, m) // 134217728 + 1
    @table(cM(G))
    def B(m: Nat) -> Nat:
        return cDN(G, e, m) * cLN(G, 0, i, m) // 134217728 * cLN(G, 1, j, m) // 134217728
    def S(o: Nat) -> Nat:
        return sum(A(m) * cHN1(o + m) for m in range(cMA(G, e))) - (sum(B(m) * cLN1(o + m) for m in range(cMB(G, e))) + cBN(G, e))
    return sum(S(((G * 4 + (2 + k)) * 220 + l) * 700) for k in range(2) for l in range(cgn(G, 2 + k) + 1)) + sum(0 if m < cMA(G, e) else cDP(G, e, m) for m in range(cM(G)))
def cu(G: Nat, m: Nat) -> Real:
    return uc(G, m) if m < 89 else ((1 + 1 / eta(G)) * uc(G, m) if m < 109 else (kWc(G, m - 109) if m < 115 else 0))
def cex(G: Nat, m: Nat) -> Real:
    return wa(G, 0, wi(G, m, 0))
def cdd(G: Nat, e: Nat, m: Nat) -> Real:
    return cu(G, m) - ccf(G, m) if e == 0 else (0 if ccf(G, m) == 0 else ccf(G, m) / cex(G, m))
def cbd(G: Nat, e: Nat) -> Real:
    return kap(G) - kcc(G, 1) if e == 0 else cth(G)
assert all(cHi(G, k, i, m) * 134217728 <= real(cHN(G, k, i, m)) and (cLN(G, k, i, m) == 0 or real(cLN(G, k, i, m)) <= cLo(G, k, i, m) * 134217728) for G in range(3) for k in range(4) for i in range(cgn(G, k) + 1) for m in range(cM(G)))
assert all(cBad(G, e, i, j) == 0 for G in range(3) for e in range(2) for i in range(cgn(G, 0) + 1) for j in range(cgn(G, 1) + 1))
assert all(0 < csc(G, e) and real(cBN(G, e)) <= cbd(G, e) * csc(G, e) * 134217728 and all(cdd(G, e, m) * csc(G, e) <= real(cDP(G, e, m)) - real(cDN(G, e, m)) for m in range(cM(G))) for G in range(3) for e in range(2))
assert all(115 <= cM(G) and all(wa(G, k, wi(G, 109 + j, k)) == cex(G, 109 + j) and wy(G, k, wi(G, 109 + j, k)) == 2 and wc(G, k, wi(G, 109 + j, k)) == rc(G, k) for j in range(6) for k in range(3)) for G in range(3))

def frk(G: Nat, g: Nat, s: Nat) -> Nat: ...
def fF(G: Nat, g: Nat, s: Nat, k: Nat, i: Nat) -> Real: ...
def fde(G: Nat) -> Real: ...
def fsg(s: Nat) -> Real:
    return 1 - 2 * real(s)
def fK(G: Nat, g: Nat, s: Nat, i: Nat, j: Nat) -> Real:
    return 2 * (eri(G, pia(G, 2, g, i), pia(G, 2, g, j), pib(G, 2, g, i), pib(G, 2, g, j)) + fsg(s) * eri(G, pia(G, 2, g, i), pib(G, 2, g, j), pib(G, 2, g, i), pia(G, 2, g, j))) if i < pn(G, 2, g) and j < pn(G, 2, g) else 0
def fFK(G: Nat, g: Nat, s: Nat, b: Nat, i: Nat) -> Real:
    return sum(fF(G, g, s, b, j) * fK(G, g, s, i, j) for j in range(pn(G, 2, g))) if b < frk(G, g, s) and i < pn(G, 2, g) else 0
def fY(G: Nat, g: Nat, s: Nat, a: Nat) -> Real:
    return sum((sum(fF(G, g, s, a, i) * fFK(G, g, s, b, i) for i in range(pn(G, 2, g))) - (1 - fde(G)) * kd(a, b)) ** 2 for b in range(frk(G, g, s))) if a < frk(G, g, s) else 0
def fErr(G: Nat) -> Real:
    return sum(sum(sum(fY(G, g, s, a) for a in range(frk(G, g, s))) for s in range(2)) for g in range(4))
def fErrR(G: Nat) -> Real:
    @table(tT(tT(nfB(G, 0))), enn(G))
    def eE0_(n: Nat, j: Nat) -> Real:
        return 0 if 0 < 2 and (bp(G, 0, ta(ta(n))) + bp(G, 0, tb(ta(n))) + (bp(G, 0, ta(tb(n))) + bp(G, 0, tb(tb(n))))) % 2 == 1 else (ed(G, j) if 0 == 0 else 1) * eI(G, 0, eo(G, j), ta(n), tb(n))
    @table(tT(tT(nfB(G, 1))), enn(G))
    def eE1_(n: Nat, j: Nat) -> Real:
        return 0 if 1 < 2 and (bp(G, 1, ta(ta(n))) + bp(G, 1, tb(ta(n))) + (bp(G, 1, ta(tb(n))) + bp(G, 1, tb(tb(n))))) % 2 == 1 else (ed(G, j) if 1 == 0 else 1) * eI(G, 1, eo(G, j), ta(n), tb(n))
    @table(tT(tT(nfB(G, 2))), enn(G))
    def eE2_(n: Nat, j: Nat) -> Real:
        return 0 if 2 < 2 and (bp(G, 2, ta(ta(n))) + bp(G, 2, tb(ta(n))) + (bp(G, 2, ta(tb(n))) + bp(G, 2, tb(tb(n))))) % 2 == 1 else (ed(G, j) if 2 == 0 else 1) * eI(G, 2, eo(G, j), ta(n), tb(n))
    @table(4, tT(pn(G, 0, 0)))
    def eZ_(g: Nat, n: Nat) -> Real:
        x = tri(pk(G, 0, g, ta(n)), pk(G, 0, g, tb(n)))
        y = tri(pk(G, 1, g, ta(n)), pk(G, 1, g, tb(n)))
        z = tri(pk(G, 2, g, ta(n)), pk(G, 2, g, tb(n)))
        return sum(eE0_(x, j) * eE1_(y, j) * eE2_(z, j) for j in range(enn(G))) if ta(n) < pn(G, 0, g) else 0
    @table(4, pn(G, 0, 0), pn(G, 1, 0))
    def e01_(g: Nat, i: Nat, j: Nat) -> Real:
        p = pia(G, 1, g, j)
        y = pib(G, 1, g, j)
        s = osy(G, p)
        return sum(eC(G, p, b) * eZ_(g, tri(i, pix(G, 0, y, 4 * b + s))) for b in range(nB(G, s))) if i < pn(G, 0, g) and j < pn(G, 1, g) else 0
    @table(4, pn(G, 0, 0), pn(G, 2, 0))
    def e02_(g: Nat, i: Nat, j: Nat) -> Real:
        p = pia(G, 2, g, j)
        y = pib(G, 2, g, j)
        s = osy(G, p)
        return sum(eC(G, p, b) * e01_(g, i, pix(G, 1, y, 4 * b + s)) for b in range(nB(G, s))) if i < pn(G, 0, g) and j < pn(G, 2, g) else 0
    @table(4, pn(G, 2, 0), pn(G, 1, 0))
    def e21_(g: Nat, i: Nat, j: Nat) -> Real:
        p = pia(G, 1, g, j)
        y = pib(G, 1, g, j)
        s = osy(G, p)
        return sum(eC(G, p, b) * e02_(g, pix(G, 0, y, 4 * b + s), i) for b in range(nB(G, s))) if i < pn(G, 2, g) and j < pn(G, 1, g) else 0
    @table(4, pn(G, 2, 0), pn(G, 2, 0))
    def e22_(g: Nat, i: Nat, j: Nat) -> Real:
        p = pia(G, 2, g, j)
        y = pib(G, 2, g, j)
        s = osy(G, p)
        return sum(eC(G, p, b) * e21_(g, i, pix(G, 1, y, 4 * b + s)) for b in range(nB(G, s))) if i < pn(G, 2, g) and j < pn(G, 2, g) else 0
    def eri_(p: Nat, q: Nat, r: Nat, s: Nat) -> Real:
        return e22_(ocl(G, p, q), pix(G, 2, p, q), pix(G, 2, r, s)) if ocl(G, p, q) == ocl(G, r, s) else 0
    @table(4, 2, pn(G, 2, 0), pn(G, 2, 0))
    def fK_(g: Nat, s: Nat, i: Nat, j: Nat) -> Real:
        return 2 * (eri_(pia(G, 2, g, i), pia(G, 2, g, j), pib(G, 2, g, i), pib(G, 2, g, j)) + fsg(s) * eri_(pia(G, 2, g, i), pib(G, 2, g, j), pib(G, 2, g, i), pia(G, 2, g, j))) if i < pn(G, 2, g) and j < pn(G, 2, g) else 0
    @table(4, 2, 420, pn(G, 2, 0))
    def fFK_(g: Nat, s: Nat, b: Nat, i: Nat) -> Real:
        return sum(fF(G, g, s, b, j) * fK_(g, s, i, j) for j in range(pn(G, 2, g))) if b < frk(G, g, s) and i < pn(G, 2, g) else 0
    @table(4, 2, 420)
    def fY_(g: Nat, s: Nat, a: Nat) -> Real:
        return sum((sum(fF(G, g, s, a, i) * fFK_(g, s, b, i) for i in range(pn(G, 2, g))) - (1 - fde(G)) * kd(a, b)) ** 2 for b in range(frk(G, g, s))) if a < frk(G, g, s) else 0
    return sum(sum(sum(fY_(g, s, a) for a in range(frk(G, g, s))) for s in range(2)) for g in range(4))
assert all(0 <= fde(G) and show(fErrR(G)) <= fde(G) ** 2 for G in range(3))
def sb(G: Nat, y: Nat, p: Nat, q: Nat) -> Nat: ...
def srk(G: Nat, y: Nat, g: Nat) -> Nat: ...
def sR(G: Nat, y: Nat, p: Nat, q: Nat, k: Nat) -> Real: ...
def sc(G: Nat, g: Nat, k: Nat) -> Real: ...
def sZc(G: Nat, a: Nat, b: Nat) -> Real: ...
def sZh(G: Nat, a: Nat, b: Nat) -> Real: ...
def sno(G: Nat, g: Nat) -> Nat: ...
def sox(G: Nat, a: Nat, b: Nat) -> Nat: ...
def soa(G: Nat, g: Nat, i: Nat) -> Nat: ...
def sob(G: Nat, g: Nat, i: Nat) -> Nat: ...
def sZ(G: Nat, y: Nat, p: Nat, q: Nat, r: Nat, s: Nat) -> Real:
    return sum(sR(G, y, p, q, k) * sR(G, y, r, s, k) for k in range(srk(G, y, sb(G, y, p, q)))) if sb(G, y, p, q) == sb(G, y, r, s) else 0
def sZQ(G: Nat, p: Nat, q: Nat, r: Nat, s: Nat) -> Real:
    return sZ(G, 2, p, q, r, s) + sZ(G, 3, p, q, r, s)
def sX(G: Nat, a: Nat, b: Nat, c: Nat, d: Nat) -> Real:
    return sZ(G, 0, c, a, b, d) - sZ(G, 1, c, a, b, d) / 2 - sZ(G, 1, d, a, b, c) + sZQ(G, a, b, c, d) - kd(b, d) * sZc(G, a, c)
def sH(G: Nat, a: Nat, b: Nat) -> Real:
    return sh(G, a, b) - 2 * sum(sc(G, sb(G, 0, a, b), k) * sR(G, 0, a, b, k) for k in range(srk(G, 0, sb(G, 0, a, b)))) - 13 * sZc(G, a, b) + sZh(G, a, b) - sum(sZ(G, 0, p, a, p, b) + 3 / 2 * sZ(G, 1, p, a, p, b) - 2 * sZQ(G, p, a, p, b) - 2 * sZQ(G, a, p, b, p) + sZQ(G, p, a, b, p) + sZQ(G, a, p, p, b) for p in range(oM(G)))
@table(3, 4, 2, tT(pn(2, 2, 0)))
def fFF(G: Nat, g: Nat, s: Nat, t: Nat) -> Real:
    i = ta(t)
    j = tb(t)
    return sum(fF(G, g, s, k, i) * fF(G, g, s, k, j) for k in range(frk(G, g, s))) if i < pn(G, 2, g) else 0
@table(2, 128, 128)
def fwt(s: Nat, p: Nat, q: Nat) -> Real:
    return (fsg(0) if q <= p else 0) + (fsg(s) if p <= q else 0)
def sA(G: Nat, a: Nat, b: Nat, c: Nat, d: Nat) -> Real:
    return sum(fwt(s, a, b) * fwt(s, c, d) * fFF(G, ocl(G, a, b), s, tri(pix(G, 2, a, b), pix(G, 2, c, d))) for s in range(2)) - (sX(G, a, b, c, d) + sX(G, b, a, d, c))
assert all(sb(G, y, p, q) < 5 for G in range(3) for y in range(4) for p in range(oM(G)) for q in range(oM(G)))
assert all(psd(oM(G), lambda a, b: sZc(G, a, b)) and psd(oM(G), lambda a, b: sZh(G, a, b)) and psd(oM(G), lambda a, b: sH(G, a, b)) for G in range(3))
assert all(sox(G, a, b) < sno(G, ocl(G, a, b)) and soa(G, ocl(G, a, b), sox(G, a, b)) == a and sob(G, ocl(G, a, b), sox(G, a, b)) == b for G in range(3) for a in range(oM(G)) for b in range(oM(G)))
assert all(ocl(G, a, b) == ocl(G, c, d) or sX(G, a, b, c, d) == 0 for G in range(3) for a in range(oM(G)) for b in range(oM(G)) for c in range(oM(G)) for d in range(oM(G)))
assert all(psd(sno(G, g), lambda i, j: sA(G, soa(G, g, i), sob(G, g, i), soa(G, g, j), sob(G, g, j))) for G in range(3) for g in range(4))
def n7(A: Nat) -> Nat:
    return A if A < 4 else 3 if A == 4 else 4
def d7(G: Nat, A: Nat, B: Nat) -> Real:
    return (cn(oR(G, n7(A), 0), 1 if A == 6 else 0) - cn(oR(G, n7(B), 0), 1 if B == 6 else 0)) ** 2 + (cn(oR(G, n7(A), 1), 1 if A == 4 else 0) - cn(oR(G, n7(B), 1), 1 if B == 4 else 0)) ** 2 + (oR(G, n7(A), 2) - oR(G, n7(B), 2)) ** 2
def enuc(G: Nat) -> Real:
    return sum(sum(oZ(n7(B)) * oZ(n7(A)) / sqrt(d7(G, B, A)) for B in range(A)) for A in range(5))
def sE(G: Nat) -> Real:
    return -(sum(sum(sc(G, g, k) ** 2 for k in range(srk(G, 0, g))) for g in range(5)) + sum(sum(4 * sZQ(G, p, q, p, q) - 2 * sZQ(G, p, q, q, p) + 2 * kd(p, q) * sZh(G, p, q) for q in range(oM(G))) for p in range(oM(G))))
@table(3)
def lowE(G: Nat) -> Real:
    return show(enuc(G) - 91 * kcc(G, 0) - 7 * sum(kw(G, j) for j in range(5)) - sum(sum(kq(G, n7(A)) * sum(kw(G, j) * exp(-ka(G, j) * d7(G, A, B)) for j in range(5)) * kq(G, n7(B)) for B in range(7)) for A in range(7)) / 2 + 14 * (oe(G) - kap(G) - 14 * kpp(G)) + sE(G))

def cN(G: Nat) -> Nat: ...
def gD(k: Nat) -> Nat: ...
def gco(G: Nat, n: Nat) -> Nat: ...
def gn2(G: Nat, s: Nat) -> Nat: ...
def gB(G: Nat, n: Nat, i: Nat) -> Real: ...
def cgg(a: Real, b: Real, d: Real) -> Real:
    return 2 * pi ** 2 * sqrt(pi / (a + b)) / (a * b) * boys(0, a * b / (a + b) * d)
def mX(G: Nat, m: Nat, k: Nat) -> Real:
    return wc(G, k, wi(G, m, k))
def gL(G: Nat, s: Nat, a: Nat, e: Real, x: Real, y: Real, z: Real) -> Real:
    return sum(sgl(bt(G, 0, bi(G, s, a, 0)), i, sum(sgl(bt(G, 1, bi(G, s, a, 1)), j, sum(sgl(bt(G, 2, bi(G, s, a, 2)), k, cgg(ba(G, 0, bi(G, s, a, 0)), e, (cn(bc(G, 0, bi(G, s, a, 0)), i) - x) ** 2 + (cn(bc(G, 1, bi(G, s, a, 1)), j) - y) ** 2 + (cn(bc(G, 2, bi(G, s, a, 2)), k) - z) ** 2)) for k in range(nl(bt(G, 2, bi(G, s, a, 2)))))) for j in range(nl(bt(G, 1, bi(G, s, a, 1)))))) for i in range(nl(bt(G, 0, bi(G, s, a, 0)))))
@table(3, 4, gD(0), 4, gD(0))
def gLL(G: Nat, s: Nat, a: Nat, t: Nat, b: Nat) -> Real:
    return sum(sgl(bt(G, 0, bi(G, s, a, 0)), i, sum(sgl(bt(G, 1, bi(G, s, a, 1)), j, sum(sgl(bt(G, 2, bi(G, s, a, 2)), k, gL(G, t, b, ba(G, 0, bi(G, s, a, 0)), cn(bc(G, 0, bi(G, s, a, 0)), i), cn(bc(G, 1, bi(G, s, a, 1)), j), cn(bc(G, 2, bi(G, s, a, 2)), k))) for k in range(nl(bt(G, 2, bi(G, s, a, 2)))))) for j in range(nl(bt(G, 1, bi(G, s, a, 1)))))) for i in range(nl(bt(G, 0, bi(G, s, a, 0))))) if a < gn2(G, s) and b < gn2(G, t) else 0
@table(3, gD(1), 4, gD(0))
def gLG(G: Nat, n: Nat, s: Nat, a: Nat) -> Real:
    return gL(G, s, a, cex(G, gco(G, n) // 4), cn(mX(G, gco(G, n) // 4, 0), gco(G, n) % 2), cn(mX(G, gco(G, n) // 4, 1), gco(G, n) // 2 % 2), mX(G, gco(G, n) // 4, 2)) if a < gn2(G, s) and n < cN(G) else 0
def gG0(G: Nat, m: Nat, l: Nat, s: Nat, t: Nat) -> Real:
    return cgg(cex(G, m), cex(G, l), (mX(G, m, 0) - cn(mX(G, l, 0), s)) ** 2 + (mX(G, m, 1) - cn(mX(G, l, 1), t)) ** 2 + (mX(G, m, 2) - mX(G, l, 2)) ** 2)
@table(3, tT(gD(2)), 2, 2)
def gGT(G: Nat, n: Nat, s: Nat, t: Nat) -> Real:
    return gG0(G, ta(n), tb(n), s, t) if 0 < ccf(G, ta(n)) and 0 < ccf(G, tb(n)) else 0
@table(3, gD(1))
def gk(G: Nat, n: Nat) -> Real:
    return sqrt(ccf(G, gco(G, n) // 4) * sqrt(cex(G, gco(G, n) // 4) / pi) ** 3) if n < cN(G) else 0
@table(3, gD(3), gD(3))
def gJ(G: Nat, i: Nat, j: Nat) -> Real:
    return sum(oC(G, i, a) * sum(oC(G, j, b) * gLL(G, osy(G, i), a, osy(G, j), b) for b in range(gn2(G, osy(G, j)))) for a in range(gn2(G, osy(G, i))))
@table(3)
def gf(G: Nat) -> Real:
    return 1 / (2 * pi * (tau() - cth(G)))
@table(3, gD(1), gD(3))
def gY(G: Nat, m: Nat, i: Nat) -> Real:
    return gf(G) * (2 * (gk(G, m) * sum(oC(G, i, a) * gLG(G, m, osy(G, i), a) for a in range(gn2(G, osy(G, i))))) - sum(gB(G, m, j) * gJ(G, i, j) for j in range(oN(G)))) - gB(G, m, i) / lam(G)
assert all(gco(G, n) < cM(G) * 4 and 0 < ccf(G, gco(G, n) // 4) and 0 < cex(G, gco(G, n) // 4) for G in range(3) for n in range(cN(G)))
assert all(ccf(G, m) == 0 or (wa(G, 1, wi(G, m, 1)) == cex(G, m) and wa(G, 2, wi(G, m, 2)) == cex(G, m) and all(sum(1 if gco(G, n) == 4 * m + s else 0 for n in range(cN(G))) == (1 if s % 2 < nl(wy(G, 0, wi(G, m, 0))) and s // 2 < nl(wy(G, 1, wi(G, m, 1))) else 0) + 0 * s for s in range(4))) for G in range(3) for m in range(cM(G)))
assert all(gn2(G, s) <= nA(G, s) for G in range(3) for s in range(4))
assert all(a < gn2(G, osy(G, p)) or oC(G, p, a) == 0 for G in range(3) for p in range(oN(G)) for a in range(nA(G, osy(G, p))))
assert all(a < nB(G, osy(G, p)) or oC(G, p, a) == 0 for G in range(3) for p in range(oM(G)) for a in range(nA(G, osy(G, p))))
assert all(cth(G) < tau() and 0 < lam(G) and all(0 <= kw(G, j) for j in range(5)) for G in range(3))
assert all(psd(cN(G), lambda n, m: kd(n, m) - gf(G) * (gk(G, n) * gk(G, m) * gGT(G, tri(gco(G, n) // 4, gco(G, m) // 4), (gco(G, n) % 2 + gco(G, m) % 2) % 2, (gco(G, n) // 2 % 2 + gco(G, m) // 2 % 2) % 2)) + sum(gB(G, n, i) * gY(G, m, i) for i in range(oN(G)))) for G in range(3))

def uT(i: Nat, j: Nat, a: Nat, b: Nat) -> Real: ...
def unv() -> Nat:
    return oM(3) - 7
def uNg(a: Real, x: Real, y: Real, z: Real, b: Real, u: Real, v: Real, w: Real) -> Real:
    return 2 * pi / (a + b) * exp(-(a * b / (a + b)) * ((x - u) ** 2 + (y - v) ** 2 + (z - w) ** 2)) * sum(oZ(n7(A)) * boys(0, (a + b) * (((a * x + b * u) / (a + b) - cn(oR(3, n7(A), 0), 1 if A == 6 else 0)) ** 2 + ((a * y + b * v) / (a + b) - cn(oR(3, n7(A), 1), 1 if A == 4 else 0)) ** 2 + ((a * z + b * w) / (a + b) - oR(3, n7(A), 2)) ** 2)) for A in range(5))
def uN1(s: Nat, a: Nat, b: Real, u: Real, v: Real, w: Real) -> Real:
    return sum(sgl(bt(3, 0, bi(3, s, a, 0)), i, sum(sgl(bt(3, 1, bi(3, s, a, 1)), j, sum(sgl(bt(3, 2, bi(3, s, a, 2)), k, uNg(ba(3, 0, bi(3, s, a, 0)), cn(bc(3, 0, bi(3, s, a, 0)), i), cn(bc(3, 1, bi(3, s, a, 1)), j), cn(bc(3, 2, bi(3, s, a, 2)), k), b, u, v, w)) for k in range(nl(bt(3, 2, bi(3, s, a, 2)))))) for j in range(nl(bt(3, 1, bi(3, s, a, 1)))))) for i in range(nl(bt(3, 0, bi(3, s, a, 0)))))
def uN2(s: Nat, a: Nat, t: Nat, b: Nat) -> Real:
    return sum(sgl(bt(3, 0, bi(3, t, b, 0)), i, sum(sgl(bt(3, 1, bi(3, t, b, 1)), j, sum(sgl(bt(3, 2, bi(3, t, b, 2)), k, uN1(s, a, ba(3, 0, bi(3, t, b, 0)), cn(bc(3, 0, bi(3, t, b, 0)), i), cn(bc(3, 1, bi(3, t, b, 1)), j), cn(bc(3, 2, bi(3, t, b, 2)), k))) for k in range(nl(bt(3, 2, bi(3, t, b, 2)))))) for j in range(nl(bt(3, 1, bi(3, t, b, 1)))))) for i in range(nl(bt(3, 0, bi(3, t, b, 0)))))
@table(80, 4, 4, 80)
def uH0(a: Nat, s: Nat, t: Nat, b: Nat) -> Real:
    return -sum(oJ(3, 0, s, a, b, m, 3) if s == t else 0 for m in range(3)) / 2 - 0.999979 * uN2(s, a, t, b) if a < nB(3, s) and b < nB(3, t) else 0
@table(80, 4, oM(3))
def uH1(a: Nat, s: Nat, q: Nat) -> Real:
    return sum(eC(3, q, b) * uH0(a, s, osy(3, q), b) for b in range(nB(3, osy(3, q))))
@table(oM(3), oM(3))
def uH(p: Nat, q: Nat) -> Real:
    return sum(eC(3, p, a) * uH1(a, osy(3, p), q) for a in range(nB(3, osy(3, p))))
@table(7, unv(), 7, unv())
def uon(i: Nat, a: Nat, j: Nat, b: Nat) -> Nat:
    return 1 if j <= i and ocl(3, i, 7 + a) == ocl(3, j, 7 + b) else 0
@table(7, unv(), 7, unv())
def uta(i: Nat, a: Nat, j: Nat, b: Nat) -> Real:
    return 0 if uon(i, a, j, b) == 0 else uT(i, j, a, b) / 2 if i == j else uT(i, j, a, b)
@table(7, unv(), 7, unv())
def uW(i: Nat, a: Nat, j: Nat, b: Nat) -> Real:
    return 4 * (uta(i, a, j, b) + uta(j, b, i, a)) - 2 * (uta(i, b, j, a) + uta(j, a, i, b))
@table(1)
def uNr(z: Nat) -> Real:
    return 1 + sum(uta(i, a, j, b) * uW(i, a, j, b) for i in range(7) for a in range(unv()) for j in range(7) for b in range(unv()))
def ug(G: Nat, p: Nat, q: Nat, r: Nat, s: Nat) -> Real:
    return 0.999979 * eri(G, p, q, r, s)
def uF(G: Nat, p: Nat, q: Nat) -> Real:
    return uH(p, q) + sum(2 * ug(G, p, q, k, k) - ug(G, p, k, k, q) for k in range(7))
def ur0(G: Nat, i: Nat, a: Nat, j: Nat, b: Nat) -> Real:
    return sum(uF(G, 7 + a, 7 + c) * uW(i, c, j, b) for c in range(unv())) - sum(uF(G, i, k) * uW(k, a, j, b) for k in range(7)) + sum((2 * ug(G, j, 7 + b, k, 7 + c) - ug(G, j, k, 7 + b, 7 + c)) * uW(i, a, k, c) - ug(G, j, 7 + a, k, 7 + c) * uW(i, b, k, c) - ug(G, i, k, 7 + b, 7 + c) * uW(k, a, j, c) for k in range(7) for c in range(unv()))
def usg(G: Nat, i: Nat, a: Nat, j: Nat, b: Nat) -> Real:
    return 4 * ug(G, i, 7 + a, j, 7 + b) - 2 * ug(G, i, 7 + b, j, 7 + a) + ur0(G, i, a, j, b) + ur0(G, j, b, i, a) + sum(ug(G, 7 + a, 7 + c, 7 + b, 7 + d) * uW(i, c, j, d) for c in range(unv()) for d in range(unv())) + sum(ug(G, i, k, j, l) * uW(k, a, l, b) for k in range(7) for l in range(7))
def uts(G: Nat, a: Nat, i: Nat, j: Nat, b: Nat) -> Real:
    return 0 if uon(i, a, j, b) == 0 else uta(i, a, j, b) * usg(G, i, a, j, b)
def uEn(G: Nat) -> Real:
    return (0.999979 * (enuc(3) + 91 * kpp(3)) + sum(uH(i, i) + uF(G, i, i) for i in range(7))) * uNr(0) + sum(ug(G, i, 7 + a, j, 7 + b) * uW(i, a, j, b) / 2 + uts(G, a, i, j, b) for i in range(7) for a in range(unv()) for j in range(7) for b in range(unv()))
def uEnR(G: Nat) -> Real:
    @table(tT(tT(nfB(G, 0))), enn(G))
    def eE0_(n: Nat, j: Nat) -> Real:
        return 0 if 0 < 2 and (bp(G, 0, ta(ta(n))) + bp(G, 0, tb(ta(n))) + (bp(G, 0, ta(tb(n))) + bp(G, 0, tb(tb(n))))) % 2 == 1 else (ed(G, j) if 0 == 0 else 1) * eI(G, 0, eo(G, j), ta(n), tb(n))
    @table(tT(tT(nfB(G, 1))), enn(G))
    def eE1_(n: Nat, j: Nat) -> Real:
        return 0 if 1 < 2 and (bp(G, 1, ta(ta(n))) + bp(G, 1, tb(ta(n))) + (bp(G, 1, ta(tb(n))) + bp(G, 1, tb(tb(n))))) % 2 == 1 else (ed(G, j) if 1 == 0 else 1) * eI(G, 1, eo(G, j), ta(n), tb(n))
    @table(tT(tT(nfB(G, 2))), enn(G))
    def eE2_(n: Nat, j: Nat) -> Real:
        return 0 if 2 < 2 and (bp(G, 2, ta(ta(n))) + bp(G, 2, tb(ta(n))) + (bp(G, 2, ta(tb(n))) + bp(G, 2, tb(tb(n))))) % 2 == 1 else (ed(G, j) if 2 == 0 else 1) * eI(G, 2, eo(G, j), ta(n), tb(n))
    @table(4, tT(pn(G, 0, 0)))
    def eZ_(g: Nat, n: Nat) -> Real:
        x = tri(pk(G, 0, g, ta(n)), pk(G, 0, g, tb(n)))
        y = tri(pk(G, 1, g, ta(n)), pk(G, 1, g, tb(n)))
        z = tri(pk(G, 2, g, ta(n)), pk(G, 2, g, tb(n)))
        return sum(eE0_(x, j) * eE1_(y, j) * eE2_(z, j) for j in range(enn(G))) if ta(n) < pn(G, 0, g) else 0
    @table(4, pn(G, 0, 0), pn(G, 1, 0))
    def e01_(g: Nat, i: Nat, j: Nat) -> Real:
        p = pia(G, 1, g, j)
        y = pib(G, 1, g, j)
        s = osy(G, p)
        return sum(eC(G, p, b) * eZ_(g, tri(i, pix(G, 0, y, 4 * b + s))) for b in range(nB(G, s))) if i < pn(G, 0, g) and j < pn(G, 1, g) else 0
    @table(4, pn(G, 0, 0), pn(G, 2, 0))
    def e02_(g: Nat, i: Nat, j: Nat) -> Real:
        p = pia(G, 2, g, j)
        y = pib(G, 2, g, j)
        s = osy(G, p)
        return sum(eC(G, p, b) * e01_(g, i, pix(G, 1, y, 4 * b + s)) for b in range(nB(G, s))) if i < pn(G, 0, g) and j < pn(G, 2, g) else 0
    @table(4, pn(G, 2, 0), pn(G, 1, 0))
    def e21_(g: Nat, i: Nat, j: Nat) -> Real:
        p = pia(G, 1, g, j)
        y = pib(G, 1, g, j)
        s = osy(G, p)
        return sum(eC(G, p, b) * e02_(g, pix(G, 0, y, 4 * b + s), i) for b in range(nB(G, s))) if i < pn(G, 2, g) and j < pn(G, 1, g) else 0
    @table(4, pn(G, 2, 0), pn(G, 2, 0))
    def e22_(g: Nat, i: Nat, j: Nat) -> Real:
        p = pia(G, 2, g, j)
        y = pib(G, 2, g, j)
        s = osy(G, p)
        return sum(eC(G, p, b) * e21_(g, i, pix(G, 1, y, 4 * b + s)) for b in range(nB(G, s))) if i < pn(G, 2, g) and j < pn(G, 2, g) else 0
    def eri_(p: Nat, q: Nat, r: Nat, s: Nat) -> Real:
        return e22_(ocl(G, p, q), pix(G, 2, p, q), pix(G, 2, r, s)) if ocl(G, p, q) == ocl(G, r, s) else 0
    def ug_(p: Nat, q: Nat, r: Nat, s: Nat) -> Real:
        return 0.999979 * eri_(p, q, r, s)
    @table(oM(3), oM(3))
    def uF_(p: Nat, q: Nat) -> Real:
        return uH(p, q) + sum(2 * ug_(p, q, k, k) - ug_(p, k, k, q) for k in range(7))
    def ur0_(i: Nat, a: Nat, j: Nat, b: Nat) -> Real:
        return sum(uF_(7 + a, 7 + c) * uW(i, c, j, b) for c in range(unv())) - sum(uF_(i, k) * uW(k, a, j, b) for k in range(7)) + sum((2 * ug_(j, 7 + b, k, 7 + c) - ug_(j, k, 7 + b, 7 + c)) * uW(i, a, k, c) - ug_(j, 7 + a, k, 7 + c) * uW(i, b, k, c) - ug_(i, k, 7 + b, 7 + c) * uW(k, a, j, c) for k in range(7) for c in range(unv()))
    def usg_(i: Nat, a: Nat, j: Nat, b: Nat) -> Real:
        return 4 * ug_(i, 7 + a, j, 7 + b) - 2 * ug_(i, 7 + b, j, 7 + a) + ur0_(i, a, j, b) + ur0_(j, b, i, a) + sum(ug_(7 + a, 7 + c, 7 + b, 7 + d) * uW(i, c, j, d) for c in range(unv()) for d in range(unv())) + sum(ug_(i, k, j, l) * uW(k, a, l, b) for k in range(7) for l in range(7))
    @table(unv(), 7, 7, unv())
    def uts_(a: Nat, i: Nat, j: Nat, b: Nat) -> Real:
        return 0 if uon(i, a, j, b) == 0 else uta(i, a, j, b) * usg_(i, a, j, b)
    return (0.999979 * (enuc(3) + 91 * kpp(3)) + sum(uH(i, i) + uF_(i, i) for i in range(7))) * uNr(0) + sum(ug_(i, 7 + a, j, 7 + b) * uW(i, a, j, b) / 2 + uts_(a, i, j, b) for i in range(7) for a in range(unv()) for j in range(7) for b in range(unv()))
@table(1)
def upE(z: Nat) -> Real:
    return show(uEnR(3) / (0.999979 * uNr(0)))
assert oM(3) == 7 + unv()
assert uNr(0) > 0

def mta(G: Nat) -> Real:
    return 1000*gt(G)
def mU(z: Nat) -> Real:
    return upE(z)+0.000000001
def mA(G: Nat) -> Real:
    return mta(G)**2*(lowE(G)-mU(0))
assert 0 < mta(0)
assert mta(0) <= 0.4
assert 0.62 <= mta(2)
assert 0.4 <= mta(3)
assert mta(3) <= 2.2
assert all(mta(G) < mta(G+1) for G in range(2))
assert all(0 <= mA(G) for G in range(3))
assert all(-mU(0)*(mta(G+1)-mta(G))**2 <= (sqrt(mA(G))+sqrt(mA(G+1)))**2 for G in range(2))
```

The certificate's arrays, by value or by size: gB: 3 × 2110 × 100; fF: 3 × 4 × 2 × 420 × 1045; sox: 4 × 80 × 80; bc0: 4 × 3 × 256; wa0: 4 × 3 × 800; nB = [[68, 29, 34, 12], [68, 29, 34, 12], [68, 29, 34, 12], [68, 25, 34, 10]]; bi: 4 × 4 × 300 × 3; eo0: 4 × 25; oU: 4 × 140 × 300; nw = [[26, 41, 86], [26, 41, 86], [26, 41, 86], [0, 0, 0]]; wy0: 4 × 3 × 800; cth = [0.5397680220064442, 0.5368351182439922, 0.5373026659879182, 0.0]; csc = [[8388608.0, 8589934592.0], [8388608.0, 8589934592.0], [8388608.0, 8589934592.0], [0.0, 0.0]]; pib: 4 × 3 × 4 × 4500; cN = [2110, 2074, 2026, 0]; oH0: 4 × 140 × 140; pix: 4 × 3 × 320 × 320; kq: 4 × 5; ccf: 4 × 800; kpp = [0.003, 0.003, 0.003, 0.03883533593376166]; lam = [1000000.0, 1000000.0, 1000000.0, 0.0]; ba0: 4 × 3 × 256; wc0: 4 × 3 × 800; sc: 4 × 5 × 139; rb0 = [0.004, 0.004, 0.004, 0.0]; rz0 = [-0.2, -0.2, -0.2, 0.0]; ed: 4 × 25; kw: 4 × 25; cgn = [[140, 160, 190, 180], [137, 160, 195, 189], [136, 161, 197, 194], [0, 0, 0, 0]]; soa: 4 × 4 × 2200; cM = [632, 623, 611, 0]; gco: 4 × 2110; kcc = [[0.002, 0.025130816177058053], [0.002, 0.025130816177058053], [0.002, 0.025130816177058053], [0.0, 0.0]]; sno = [[693, 500, 500, 332], [1282, 1008, 1008, 798], [2010, 1528, 1640, 1222], [0, 0, 0, 0]]; bt: 4 × 3 × 256; cDN: 4 × 2 × 800; rwt = [[100.3, -100.0], [100.3, -100.0], [100.3, -100.0], [0.0, 0.0]]; sZc: 4 × 80 × 80; enn = [16, 16, 16, 25]; eta = [0.5, 0.5, 0.5, 0.0]; sb: 4 × 4 × 80 × 80; kWc: 4 × 6; sR: 3 × 4 × 80 × 80 × 139; pn: 4 × 3 × 4; gn2 = [[69, 32, 37, 16], [69, 32, 36, 15], [69, 31, 36, 15], [0, 0, 0, 0]]; nA = [[189, 99, 112, 49], [235, 123, 140, 61], [294, 154, 175, 77], [68, 25, 34, 10]]; oC: 4 × 140 × 300; sZh: 4 × 80 × 80; uT: 7 × 7 × 53 × 53; gt = [0.00039899999956105603, 0.0005499999997482519, 0.0006200000007083872, 0.0010000000002037268]; sob: 4 × 4 × 2200; kap = [0.15, 0.15, 0.15, 0.0]; x4: 4 × 3; kc: 4 × 25; sh: 4 × 80 × 80; oe = [-0.2514316598973305, -0.006106333764951643, -0.013378388355222946, 0.0]; cDP: 4 × 2 × 800; srk: 4 × 4 × 5; ka: 4 × 25; wi0: 4 × 800 × 3; cBN: 4 × 2; fde = [0.00015, 0.00015, 0.00015, 0.0]; nf = [[83, 115, 143], [87, 128, 163], [88, 134, 184], [51, 59, 51]]; cg0: 4 × 4 × 222; oer = [0.0001, 0.0001, 0.0001, 0.0]; frk: 4 × 4 × 2; sy0: 4 × 140; oM = [45, 64, 80, 60]; nfB = [[29, 39, 46], [29, 39, 46], [29, 39, 46], [51, 59, 51]]; oh: 4 × 140 × 140; pia: 4 × 3 × 4 × 4500; oN = [95, 91, 100, 60]; gD = [69, 2110, 632, 100].

The calls to `show` printed:

```text
[-3.999999605544301221122746e-14 +/- 1.46e-39]
[-3.999999791422384809992186e-14 +/- 3.41e-39]
[-3.999999956747743108128205e-14 +/- 9.37e-40]
[3.820469397871414392689022e-12 +/- 1.83e-28]
[1.258732077504594741575987e-8 +/- 8.04e-26]
[7.074500273739643317675157e-10 +/- 2.22e-26]
[-67.21801015618110745524875 +/- 4.52e-24]
[-70.44160100837514923711171 +/- 1.03e-24]
[-71.13484655360643409716765 +/- 4.78e-24]
[-71.21108254439559704691767 +/- 2.26e-24]
```

## Proof

Comments that start with `-->` or `/->` are Lean's own output: what is new in the first goal and its hypotheses before the next tactic, apart from very long entries. In them, … is a subterm that hasn't changed since that goal or hypothesis was last shown.

```lean
-- Left out here: 1314 repetitive declarations (Config, unit, unitOf, …, overlap_wave).
section
open MeasureTheory QM
namespace Top
noncomputable def V1 (x : Config 14) : ℝ := coulomb nuclei x + nuclearRepulsion nuclei
noncomputable def St (t : ℝ) : Particles 14 := ⟨fun _ => 1, fun x => t * V1 x, Pauli 7⟩
theorem mildV : Mild V1 := by unfold V1; /-> ⊢ Mild fun x => coulomb nuclei x + nuclearRepulsion nuclei -/ fun_prop
theorem reg (t : ℝ) : Regular (St t) :=
  Mild.regular (by have := mildV; show Mild fun x => t * V1 x; fun_prop) (fun _ => one_pos) (sector_pauli 7)
theorem rep_dil {t : ℝ} (ht : 0 < t) (l : List (ℝ × Space)) :
    nuclearRepulsion (dilated t l) = t⁻¹ * nuclearRepulsion l := by
  induction l with
  --> ⊢ nuclearRepulsion (dilated t []) = t⁻¹ * nuclearRepulsion []
  | nil => simp [dilated, nuclearRepulsion]
  | cons n r ih =>
    --> n : ℝ × Space;  r : List (ℝ × Space);  ih : nuclearRepulsion (dilated t r) = t⁻¹ * nuclearRepulsion r
    --> ⊢ nuclearRepulsion (dilated t (n :: r)) = t⁻¹ * nuclearRepulsion (n :: r)
    simp only [dilated, List.map_cons, nuclearRepulsion, List.map_map] at ih ⊢
    --> ih : nuclearRepulsion (List.map (fun n => (n.1, t • n.2)) r) = t⁻¹ * nuclearRepulsion r
    --> ⊢ (List.map ((fun m => n.1 * m.1 / ‖t • n.2 - m.2‖) ∘ fun n => (n.1, t • n.2)) r).sum + nuclearRepulsion (List.map (fun n => (n.1, t • n.2)) r) = t⁻¹ * ((List.map (fun m => n.1 * m.1 / ‖n.2 - m.2‖) r).sum + nuclearRepulsion r)
    rw [ih, mul_add, ← List.sum_map_mul_left]
    --> ⊢ … + t⁻¹ * nuclearRepulsion r = (List.map (fun b => t⁻¹ * (n.1 * b.1 / ‖n.2 - b.2‖)) r).sum + t⁻¹ * nuclearRepulsion r
    congr 3; funext m
    --> m : ℝ × Space
    --> ⊢ ((fun m => n.1 * m.1 / ‖t • n.2 - m.2‖) ∘ fun n => (n.1, t • n.2)) m = t⁻¹ * (n.1 * m.1 / ‖n.2 - m.2‖)
    simp only [Function.comp, ← smul_sub, norm_smul, Real.norm_eq_abs, abs_of_pos ht]; /-> ⊢ n.1 * m.1 / (t * ‖n.2 - m.2‖) = t⁻¹ * (n.1 * m.1 / ‖n.2 - m.2‖) -/ ring
theorem cou_dil {t : ℝ} (ht : 0 < t) (l : List (ℝ × Space)) (x : Config 14) :
    coulomb (dilated t l) (fun i => t • x i) = t⁻¹ * coulomb l x := by
  simp only [coulomb, dilated, List.map_map, Finset.mul_sum, mul_sub, ← List.sum_map_mul_left, Function.comp_def,
    ← smul_sub, norm_smul, Real.norm_eq_abs, abs_of_pos ht]
  --> ⊢ ∑ x_1, (∑ x_2 < x_1, 1 / (t * ‖x x_1 - x x_2‖) - (List.map (fun x_2 => x_2.1 / (t * ‖x x_1 - x_2.2‖)) l).sum) = ∑ x_1, (∑ i < x_1, t⁻¹ * (1 / ‖x x_1 - x i‖) - (List.map (fun b => t⁻¹ * (b.1 / ‖x x_1 - b.2‖)) l).sum)
  refine Finset.sum_congr rfl fun i _ => ?_
  --> i : Fin 14;  x✝ : i ∈ Finset.univ
  --> ⊢ ∑ x_1 < i, 1 / (t * ‖x i - x x_1‖) - (List.map (fun x_1 => x_1.1 / (t * ‖x i - x_1.2‖)) l).sum = ∑ i_1 < i, t⁻¹ * (1 / ‖x i - x i_1‖) - (List.map (fun b => t⁻¹ * (b.1 / ‖x i - b.2‖)) l).sum
  congr 1
  --> ⊢ ∑ x_1 < i, 1 / (t * ‖x i - x x_1‖) = ∑ i_1 < i, t⁻¹ * (1 / ‖x i - x i_1‖)
  · exact Finset.sum_congr rfl fun j _ => by ring
  --> ⊢ (List.map (fun x_1 => x_1.1 / (t * ‖x i - x_1.2‖)) l).sum = (List.map (fun b => t⁻¹ * (b.1 / ‖x i - b.2‖)) l).sum
  · congr 2; funext m; /-> m : ℝ × Space  ⊢ m.1 / (t * ‖x i - m.2‖) = t⁻¹ * (m.1 / ‖x i - m.2‖) -/ ring
theorem scale {t : ℝ} (ht : 0 < t) : (St t).groundEnergy = t ^ 2 * curve t := by
  refine groundEnergy_similarity (LinearIsometryEquiv.refl ℝ Space) 0 ht rfl (fun x => ?_)
    (fun ψ c hc => pauli_similarity _ _ ht 7 ψ c hc)
  --> x : Fin 14 → Space
  --> ⊢ (St t).potential x = t ^ 2 * (molecule 14 7 (dilated t nuclei)).potential fun i => t • (LinearIsometryEquiv.refl ℝ Space) (x i) + 0
  simp only [St, molecule, LinearIsometryEquiv.coe_refl, id, add_zero, cou_dil ht, rep_dil ht, V1]
  --> ⊢ t * (coulomb nuclei x + nuclearRepulsion nuclei) = t ^ 2 * (t⁻¹ * coulomb nuclei x + t⁻¹ * nuclearRepulsion nuclei)
  field_simp
theorem en (t : ℝ) {ψ} (h : Test ψ) : (St t).energy ψ = (St 0).energy ψ + t * mean V1 ψ := by
  have e : St t = (St 0).perturb fun x => t * V1 x := by simp [St, Particles.perturb]
  rw [e, energy_perturb (reg 0).weight (V := fun x => t * V1 x) (reg t).weight h.trial]
  --> ⊢ (St 0).energy ψ + mean (fun x => t * V1 x) ψ = (St 0).energy ψ + t * mean V1 ψ
  simp only [mean, mul_assoc, integral_const_mul]
theorem conc {a b t : ℝ} (ha : 0 < a) (hab : a < b) (h1 : a ≤ t) (h2 : t ≤ b) :
    ((b - t) * (a ^ 2 * curve a) + (t - a) * (b ^ 2 * curve b)) / (b - a) ≤ t ^ 2 * curve t := by
  rw [← scale ha, ← scale (ha.trans hab), ← scale (ha.trans_le h1), (reg t).le_groundEnergy_iff_states]
  --> ⊢ ∀ (ψ : (Fin 14 → Space) → ℝ), (St t).IsState ψ → ((b - t) * (St a).groundEnergy + (t - a) * (St b).groundEnergy) / (b - a) ≤ (St t).energy ψ
  intro ψ h
  --> ψ : (Fin 14 → Space) → ℝ;  h : (St t).IsState ψ
  have A := (reg a).le_groundEnergy_iff_states.1 le_rfl ψ h
  --> A : (St a).groundEnergy ≤ (St a).energy ψ
  have B := (reg b).le_groundEnergy_iff_states.1 le_rfl ψ h
  --> B : (St b).groundEnergy ≤ (St b).energy ψ
  have T : Test ψ := ⟨h.1, h.2.1⟩
  rw [en a T] at A; rw [en b T] at B; rw [en t T, div_le_iff₀ (by linarith)]
  --> A : (St a).groundEnergy ≤ (St 0).energy ψ + a * mean V1 ψ
  --> B : (St b).groundEnergy ≤ (St 0).energy ψ + b * mean V1 ψ
  --> ⊢ (b - t) * (St a).groundEnergy + (t - a) * (St b).groundEnergy ≤ ((St 0).energy ψ + t * mean V1 ψ) * (b - a)
  nlinarith [mul_le_mul_of_nonneg_left A (sub_nonneg.2 h2), mul_le_mul_of_nonneg_left B (sub_nonneg.2 h1)]
theorem seg {a b La Lb U t : ℝ} (hA : La ≤ curve a) (hB : Lb ≤ curve b) (ha : 0 < a) (hab : a < b) (h1 : a ≤ t) (h2 : t ≤ b)
    (h : t ^ 2 * U * (b - a) ≤ (b - t) * (a ^ 2 * La) + (t - a) * (b ^ 2 * Lb)) : U ≤ curve t := by
  have := conc ha hab h1 h2
  --> this : ((b - t) * (a ^ 2 * curve a) + (t - a) * (b ^ 2 * curve b)) / (b - a) ≤ t ^ 2 * curve t
  have t0 : 0 < t := by linarith
  refine le_of_mul_le_mul_left (le_trans ?_ this) (by positivity : 0 < t ^ 2)
  --> ⊢ t ^ 2 * U ≤ ((b - t) * (a ^ 2 * curve a) + (t - a) * (b ^ 2 * curve b)) / (b - a)
  rw [le_div_iff₀ (by linarith)]
  --> ⊢ t ^ 2 * U * (b - a) ≤ (b - t) * (a ^ 2 * curve a) + (t - a) * (b ^ 2 * curve b)
  refine h.trans ?_
  --> ⊢ (b - t) * (a ^ 2 * La) + (t - a) * (b ^ 2 * Lb) ≤ (b - t) * (a ^ 2 * curve a) + (t - a) * (b ^ 2 * curve b)
  have := sub_nonneg.2 h1; have := sub_nonneg.2 h2
  --> this✝ : 0 ≤ t - a;  this : 0 ≤ b - t
  gcongr
theorem bdd : BddBelow (curve '' Set.Icc 0.4 2.2) := by
  have c : ContinuousOn (fun t : ℝ => ((2.2 - t) * (0.4 ^ 2 * curve 0.4) + (t - 0.4) * (2.2 ^ 2 * curve 2.2)) / (2.2 - 0.4) / t ^ 2) (Set.Icc 0.4 2.2) :=
    ContinuousOn.div (by fun_prop) (by fun_prop) fun t ht => by have := ht.1; /-> t : ℝ;  ht : t ∈ Set.Icc 0.4 2.2;  this : 0.4 ≤ t  ⊢ t ^ 2 ≠ 0 -/ positivity
  obtain ⟨m, hm⟩ := isCompact_Icc.bddBelow_image c
  --> m : ℝ
  --> hm : m ∈ lowerBounds ((fun t => ((2.2 - t) * (0.4 ^ 2 * curve 0.4) + (t - 0.4) * (2.2 ^ 2 * curve 2.2)) / (2.2 - 0.4) / t ^ 2) '' Set.Icc 0.4 2.2)
  refine ⟨m, ?_⟩
  --> ⊢ m ∈ lowerBounds (curve '' Set.Icc 0.4 2.2)
  rintro _ ⟨t, ht, rfl⟩
  --> t : ℝ;  ht : t ∈ Set.Icc 0.4 2.2  ⊢ m ≤ curve t
  refine (hm ⟨t, ht, rfl⟩).trans ?_
  --> ⊢ (fun t => ((2.2 - t) * (0.4 ^ 2 * curve 0.4) + (t - 0.4) * (2.2 ^ 2 * curve 2.2)) / (2.2 - 0.4) / t ^ 2) t ≤ curve t
  have := ht.1
  --> this : 0.4 ≤ t
  exact (div_le_iff₀' (by positivity)).2 (conc (by norm_num) (by norm_num) ht.1 ht.2)
theorem ub : ∀ a ∈ {a | ∃ ε > 0, ∀ t ∈ Set.Icc (0.4:ℝ) 2.2, curve t ≤ sInf (curve '' Set.Icc 0.4 2.2) + ε → a ≤ t}, a ≤ 2.2 := by
  rintro a ⟨ε, hε, h⟩
  --> a ε : ℝ;  hε : ε > 0
  --> h : ∀ t ∈ Set.Icc 0.4 2.2, curve t ≤ sInf (curve '' Set.Icc 0.4 2.2) + ε → a ≤ t
  obtain ⟨_, ⟨t, ht, rfl⟩, h2⟩ := Real.lt_sInf_add_pos (s := curve '' Set.Icc 0.4 2.2) ⟨_, 1, by norm_num, rfl⟩ hε
  --> t : ℝ;  ht : t ∈ Set.Icc 0.4 2.2;  h2 : curve t < sInf (curve '' Set.Icc 0.4 2.2) + ε
  exact (h t ht h2.le).trans ht.2
theorem upper {b : ℝ} (h : 2.2 < b) : ¬Claim b :=
  not_le.2 (lt_of_le_of_lt (Real.sSup_le ub (by norm_num)) h)
theorem triv : Claim 0.4 := le_csSup ⟨_, ub⟩ ⟨1, one_pos, fun _ h _ => h.1⟩
theorem lower {b s U U' : ℝ} (hs : s ∈ Set.Icc (0.4:ℝ) 2.2) (hU : curve s ≤ U) (hU' : U < U')
    (h : ∀ t, 0.4 ≤ t → t ≤ b → U' ≤ curve t) : Claim b := by
  refine le_csSup ⟨_, ub⟩ ⟨(U' - U) / 2, by linarith, fun t ht h2 => ?_⟩
  --> t : ℝ;  ht : t ∈ Set.Icc 0.4 2.2;  h2 : curve t ≤ sInf (curve '' Set.Icc 0.4 2.2) + (U' - U) / 2
  --> ⊢ b ≤ t
  by_contra hc
  --> hc : ¬b ≤ t  ⊢ False
  have := h t ht.1 (not_le.1 hc).le
  --> this : U' ≤ curve t
  have := csInf_le bdd ⟨s, hs, rfl⟩
  --> this : sInf (curve '' Set.Icc 0.4 2.2) ≤ curve s
  linarith
end Top
end

-- Module Grn
section
noncomputable section
namespace My
open QM Finset Real Filter Topology

def gs (a : ℝ) (c x : Space) : ℝ := exp (-a * ‖x - c‖ ^ 2)
theorem gs_gto (a c) : gs a c = gto a c 0 := by funext x; simp [gs, gto]
theorem gs_pos (a c x) : 0 < gs a c x := exp_pos _
theorem gs_le {a} (ha : 0 ≤ a) (c x) : gs a c x ≤ 1 := by
  rw [gs, exp_le_one_iff]; nlinarith [sq_nonneg ‖x - c‖]
@[fun_prop] theorem slow_gs {a} (ha : 0 ≤ a) (c) : Slow (gs a c) :=
  ⟨by unfold gs; fun_prop, 1, 0, fun x => by simpa [abs_of_pos (gs_pos a c x)] using gs_le ha c x⟩
theorem nsq (x c : Space) : ‖x - c‖ ^ 2 = (x 0 - c 0) ^ 2 + (x 1 - c 1) ^ 2 + (x 2 - c 2) ^ 2 := by
  simp [EuclideanSpace.norm_sq_eq, Fin.sum_univ_three]
theorem lap_gs (a c x) : lap (gs a c) x = (4 * a ^ 2 * ‖x - c‖ ^ 2 - 6 * a) * gs a c x := by
  rw [gs_gto, lap_gto, nsq]
  simp [Fin.sum_univ_three, gto, Fin.prod_univ_three]; ring

structure Sm (f : Space → ℝ) : Prop where
  cd : ContDiff ℝ (⊤ : ℕ∞) f
  tr : Trial f
  lp : Rapid (lap f)
theorem Sm.ra {f} (h : Sm f) : Rapid f := h.tr.rapid
theorem cd_pd {f : Space → ℝ} (h : ContDiff ℝ (⊤ : ℕ∞) f) (v) : ContDiff ℝ (⊤ : ℕ∞) (pd v f) :=
  (h.fderiv_right (by simp)).clm_apply contDiff_const
theorem lap_lin {f g : Space → ℝ} (hf : ContDiff ℝ (⊤ : ℕ∞) f) (hg : ContDiff ℝ (⊤ : ℕ∞) g) (c : ℝ) :
    lap (fun x => f x + c * g x) = fun x => lap f x + c * lap g x := by
  have k : ∀ {f g : Space → ℝ}, ContDiff ℝ (⊤ : ℕ∞) f → ContDiff ℝ (⊤ : ℕ∞) g → ∀ v,
      pd v (fun x => f x + c * g x) = fun x => pd v f x + c * pd v g x := by
    intro f g hf hg v; funext x
    --> hf✝ : ContDiff ℝ (↑⊤) f✝;  hg✝ : ContDiff ℝ (↑⊤) g✝;  v x : Space
    --> ⊢ pd v (fun x => f x + c * g x) x = pd v f x + c * pd v g x
    rw [pd_add (hf.differentiable (by simp) x) ((hg.differentiable (by simp) x).const_mul c), pd_const_mul]
  funext x
  --> x : Space  ⊢ lap (fun x => f x + c * g x) x = lap f x + c * lap g x
  simp only [lap, k hf hg, k (cd_pd hf _) (cd_pd hg _), sum_add_distrib, mul_sum]
theorem Sm.lin {f g} (hf : Sm f) (hg : Sm g) (c : ℝ) : Sm fun x => f x + c * g x := by
  obtain ⟨a1, a2, a3⟩ := hf; obtain ⟨b1, b2, b3⟩ := hg
  --> a1 : ContDiff ℝ (↑⊤) f;  a2 : Trial f;  a3 : Rapid (lap f);  b1 : ContDiff ℝ (↑⊤) g;  b2 : Trial g
  --> b3 : Rapid (lap g)
  refine ⟨by fun_prop, by fun_prop, ?_⟩
  --> ⊢ Rapid (lap fun x => f x + c * g x)
  rw [lap_lin a1 b1]; /-> ⊢ Rapid fun x => lap f x + c * lap g x -/ fun_prop
theorem sm_test {f : Space → ℝ} (h : Test f) : Sm f :=
  ⟨h.1, h.trial, Test.rapid (by unfold lap; /-> ⊢ Test fun x => ∑ k, pd (unit k) (pd (unit k) f) x -/ fun_prop)⟩
theorem sm_gs {a} (ha : 0 < a) (c) : Sm (gs a c) := by
  rw [gs_gto]; /-> ⊢ Sm (gto a c 0) -/ exact ⟨contDiff_gto, trial_gto ha, (trial_lap_gto ha).rapid⟩
def lc (n : ℕ) (c : ℕ → ℝ) (f : ℕ → Space → ℝ) (x : Space) : ℝ := ∑ a ∈ range n, c a * f a x
theorem lap_zero' : lap (fun _ => 0) = fun _ => 0 := by
  have : ∀ v : Space, pd v (fun _ => (0:ℝ)) = fun _ => 0 := by intro v; funext x; /-> v x : Space  ⊢ pd v (fun x => 0) x = 0 -/ simp [pd]
  --> this : ∀ (v : Space), (pd v fun x => 0) = fun x => 0
  funext x; /-> x : Space  ⊢ lap (fun x => 0) x = 0 -/ simp [lap, this]
theorem sm_lc' {n f} (h : ∀ a < n, Sm (f a)) (c) :
    Sm (lc n c f) ∧ lap (lc n c f) = lc n c fun a => lap (f a) := by
  unfold lc
  --> ⊢ (Sm fun x => ∑ a ∈ range n, c a * f a x) ∧ (lap fun x => ∑ a ∈ range n, c a * f a x) = fun x => ∑ a ∈ range n, c a * (fun a => lap (f a)) a x
  induction n with
  --> h : ∀ a < 0, Sm (f a)
  --> ⊢ (Sm fun x => ∑ a ∈ range 0, c a * f a x) ∧ (lap fun x => ∑ a ∈ range 0, c a * f a x) = fun x => ∑ a ∈ range 0, c a * (fun a => lap (f a)) a x
  | zero => simp only [range_zero, sum_empty]; /-> ⊢ (Sm fun x => 0) ∧ (lap fun x => 0) = fun x => 0 -/ exact ⟨sm_test ⟨contDiff_const, HasCompactSupport.zero⟩, lap_zero'⟩
  | succ n ih =>
    --> ih : (∀ a < n, Sm (f a)) → (Sm fun x => ∑ a ∈ range n, c a * f a x) ∧ (lap fun x => ∑ a ∈ range n, c a * f a x) = fun x => ∑ a ∈ range n, c a * (fun a => lap (f a)) a x
    --> h : ∀ a < n + 1, Sm (f a)
    --> ⊢ (Sm fun x => ∑ a ∈ range (n + 1), c a * f a x) ∧ (lap fun x => ∑ a ∈ range (n + 1), c a * f a x) = fun x => ∑ a ∈ range (n + 1), c a * (fun a => lap (f a)) a x
    obtain ⟨a, b⟩ := ih fun a ha => h a (by omega)
    --> a : Sm fun x => ∑ a ∈ range n, c a * f a x
    --> b : (lap fun x => ∑ a ∈ range n, c a * f a x) = fun x => ∑ a ∈ range n, c a * (fun a => lap (f a)) a x
    have hn := h n (by omega)
    --> hn : Sm (f n)
    simp only [sum_range_succ]
    --> ⊢ (Sm fun x => ∑ a ∈ range n, c a * f a x + c n * f n x) ∧ (lap fun x => ∑ a ∈ range n, c a * f a x + c n * f n x) = fun x => ∑ x_1 ∈ range n, c x_1 * lap (f x_1) x + c n * lap (f n) x
    exact ⟨a.lin hn _, by rw [lap_lin a.cd hn.cd, b]⟩
theorem sm_lc {n f} (h : ∀ a < n, Sm (f a)) (c) : Sm (lc n c f) := (sm_lc' h c).1
theorem ra_lc {n f} (h : ∀ a < n, Rapid (f a)) (c) : Rapid (lc n c f) := by
  unfold lc
  induction n with
  | zero => simp only [range_zero, sum_empty]; exact Test.rapid ⟨contDiff_const, HasCompactSupport.zero⟩
  | succ n ih =>
    have a := ih fun a ha => h a (by omega)
    have hn := h n (by omega)
    simp only [sum_range_succ]; exact a.add (by fun_prop)
theorem slow_lc {n f} (h : ∀ a < n, Slow (f a)) (c) : Slow (lc n c f) := by
  unfold lc
  --> ⊢ Slow fun x => ∑ a ∈ range n, c a * f a x
  induction n with
  --> h : ∀ a < 0, Slow (f a)  ⊢ Slow fun x => ∑ a ∈ range 0, c a * f a x
  | zero => simp only [range_zero, sum_empty]; /-> ⊢ Slow fun x => 0 -/ fun_prop
  | succ n ih =>
    --> ih : (∀ a < n, Slow (f a)) → Slow fun x => ∑ a ∈ range n, c a * f a x;  h : ∀ a < n + 1, Slow (f a)
    --> ⊢ Slow fun x => ∑ a ∈ range (n + 1), c a * f a x
    have a := ih fun a ha => h a (by omega)
    --> a : Slow fun x => ∑ a ∈ range n, c a * f a x
    have hn := h n (by omega)
    --> hn : Slow (f n)
    simp only [sum_range_succ]; /-> ⊢ Slow fun x => ∑ a ∈ range n, c a * f a x + c n * f n x -/ exact a.add (by fun_prop)

theorem grn {f g} (hf : Sm f) (hg : Trial g) :
    ∫ x, lap f x * g x = -∫ x, ∑ k, pd (unit k) f x * pd (unit k) g x := by
  have l := hf.lp
  --> l : Rapid (lap f)
  have := green₁ (v := fun _ => 0) (h := fun x => (-1/2) * lap f x) [] (Slow.weight (by fun_prop)) hf.tr hg
    (Rapid.weight (by fun_prop)) (fun x _ => (hf.cd.of_le (by norm_cast)).contDiffAt) (fun x _ => by ring)
  --> this : form₁ (fun x => 0) f g = ∫ (x : Space), -1 / 2 * lap f x * g x
  simp only [form₁, zero_mul, add_zero, ← sum_div, integral_div, mul_assoc, integral_const_mul] at this
  --> this : (∫ (a : Space), ∑ i, pd (unit i) f a * pd (unit i) g a) / 2 = -1 / 2 * ∫ (a : Space), lap f a * g a
  linarith
theorem grn_symm {f g} (hf : Sm f) (hg : Sm g) : ∫ x, lap f x * g x = ∫ x, lap g x * f x := by
  rw [grn hf hg.tr, grn hg hf.tr]; /-> ⊢ -∫ (x : Space), ∑ k, pd (unit k) f x * pd (unit k) g x = -∫ (x : Space), ∑ k, pd (unit k) g x * pd (unit k) f x -/ simp only [mul_comm]
theorem grn_self {f} (hf : Sm f) : ∫ x, gradSq f x = -∫ x, lap f x * f x := by
  rw [grn hf hf.tr]; /-> ⊢ ∫ (x : Space), gradSq f x = - -∫ (x : Space), ∑ k, pd (unit k) f x * pd (unit k) f x -/ simp [gradSq, sq]

theorem fub {h w : Space → ℝ} (hh : Rapid h) (hw : Slow w) {S : ℝ} (hS : 0 ≤ S) (K : ℝ → Space → ℝ)
    (hK : Continuous fun p : ℝ × Space => K p.1 p.2) (b : ∀ s y, 0 < s → s ≤ S → |K s y| ≤ w y) :
    ∫ s in (0)..S, ∫ y, h y * K s y = ∫ y, h y * ∫ s in (0)..S, K s y := by
  simp only [intervalIntegral.integral_of_le hS, ← integral_const_mul]
  --> ⊢ ∫ (s : ℝ) in Set.Ioc 0 S, ∫ (y : Space), h y * K s y ∂volume = ∫ (y : Space), ∫ (a : ℝ) in Set.Ioc 0 S, h y * K a y ∂volume
  apply integral_integral_swap
  --> ⊢ Integrable (Function.uncurry fun x y => h y * K x y) ((volume.restrict (Set.Ioc 0 S)).prod volume)
  have i : Integrable fun y => w y * h y := by fun_prop
  refine (i.norm.comp_snd _).mono' ((hh.measurable.comp measurable_snd).mul hK.measurable).aestronglyMeasurable ?_
  --> ⊢ ∀ᵐ (a : ℝ × Space) ∂… volume, ‖Function.uncurry (fun x y => h y * K x y) a‖ ≤ ‖w a.2 * h a.2‖
  filter_upwards [Measure.quasiMeasurePreserving_fst.ae (ae_restrict_mem (μ := volume) (measurableSet_Ioc (a := 0) (b := S)))] with p hp
  --> p : ℝ × Space;  hp : p.1 ∈ Set.Ioc 0 S
  --> ⊢ ‖Function.uncurry (fun x y => h y * K x y) p‖ ≤ ‖w p.2 * h p.2‖
  simp only [Function.uncurry, norm_mul, norm_eq_abs]
  --> ⊢ |h p.2| * |K p.1 p.2| ≤ |w p.2| * |h p.2|
  rw [mul_comm]; gcongr ?_ * _
  --> ⊢ |K p.1 p.2| ≤ |w p.2|
  exact (b _ _ hp.1 hp.2).trans (le_abs_self _)

theorem newton {f} (hf : Sm f) (x : Space) : ∫ y, lap f y / ‖x - y‖ = -(4 * π) * f x := by
  have l := hf.lp
  --> l : Rapid (lap f)
  have r := hf.ra
  --> r : Rapid f
  have e1 : ∀ S : ℝ, 0 < S → ∫ y, lap f y * ∫ s in (0)..S, gs (s ^ 2) x y
      = -2 * ∫ z : Space, gs 1 0 z * f (S⁻¹ • z + x) := by
    intro S hS
    --> S : ℝ;  hS : 0 < S
    rw [← fub l (w := fun _ => 1) (by fun_prop) hS.le _ (by unfold gs; /-> ⊢ Continuous fun p => rexp (-p.1 ^ 2 * ‖p.2 - x‖ ^ 2) -/ fun_prop)
      (fun s y _ _ => by rw [abs_of_pos (gs_pos ..)]; /-> s : ℝ;  y : Space;  x✝¹ : 0 < s;  x✝ : s ≤ S  ⊢ gs (s ^ 2) x y ≤ 1 -/ exact gs_le (sq_nonneg _) _ _)]
    --> ⊢ ∫ (s : ℝ) in 0..S, ∫ (y : Space), lap f y * gs (s ^ 2) x y = -2 * ∫ (z : Space), gs 1 0 z * f (S⁻¹ • z + x)
    rw [intervalIntegral.integral_congr_ae (g := fun s => ∫ y, f y * ((4 * s ^ 4 * ‖y - x‖ ^ 2 - 6 * s ^ 2) * gs (s ^ 2) x y))]
    swap
    --> ⊢ ∀ᵐ (x_1 : ℝ), x_1 ∈ Set.uIoc 0 S → ∫ (y : Space), lap f y * gs (x_1 ^ 2) x y = ∫ (y : Space), f y * ((4 * x_1 ^ 4 * ‖y - x‖ ^ 2 - 6 * x_1 ^ 2) * gs (x_1 ^ 2) x y)
    · refine .of_forall fun s hs => ?_
      --> s : ℝ;  hs : s ∈ Set.uIoc 0 S
      --> ⊢ ∫ (y : Space), lap f y * gs (s ^ 2) x y = ∫ (y : Space), f y * ((4 * s ^ 4 * ‖y - x‖ ^ 2 - 6 * s ^ 2) * gs (s ^ 2) x y)
      rw [Set.uIoc_of_le hS.le] at hs
      --> hs : s ∈ Set.Ioc 0 S
      rw [grn_symm hf (sm_gs (pow_pos hs.1 2) x)]; congr 1; funext y; rw [lap_gs]; /-> y : Space  ⊢ (4 * (s ^ 2) ^ 2 * ‖y - x‖ ^ 2 - 6 * s ^ 2) * gs (s ^ 2) x y * f y = … -/ ring
    --> ⊢ ∫ (x_1 : ℝ) in 0..S, ∫ (y : Space), f y * ((4 * x_1 ^ 4 * ‖y - x‖ ^ 2 - 6 * x_1 ^ 2) * gs (x_1 ^ 2) x y) = …
    rw [fub r (w := fun y => 4 * S ^ 4 * ‖y - x‖ ^ 2 + 6 * S ^ 2) (by fun_prop) hS.le _ (by unfold gs; /-> ⊢ Continuous fun p => (4 * p.1 ^ 4 * ‖p.2 - x‖ ^ 2 - 6 * p.1 ^ 2) * rexp (-p.1 ^ 2 * ‖p.2 - x‖ ^ 2) -/ fun_prop)]
    swap
    --> ⊢ ∀ (s : ℝ) (y : Space), 0 < s → s ≤ S → |(4 * s ^ 4 * ‖y - x‖ ^ 2 - 6 * s ^ 2) * gs (s ^ 2) x y| ≤ 4 * S ^ 4 * ‖y - x‖ ^ 2 + 6 * S ^ 2
    · intro s y h0 h1
      --> s : ℝ;  y : Space;  h0 : 0 < s;  h1 : s ≤ S
      rw [abs_mul, abs_of_pos (gs_pos ..)]
      --> ⊢ |4 * s ^ 4 * ‖y - x‖ ^ 2 - 6 * s ^ 2| * gs (s ^ 2) x y ≤ 4 * S ^ 4 * ‖y - x‖ ^ 2 + 6 * S ^ 2
      refine (mul_le_of_le_one_right (abs_nonneg _) (gs_le (sq_nonneg _) _ _)).trans ((abs_sub _ _).trans ?_)
      --> ⊢ |4 * s ^ 4 * ‖y - x‖ ^ 2| + |6 * s ^ 2| ≤ 4 * S ^ 4 * ‖y - x‖ ^ 2 + 6 * S ^ 2
      rw [abs_of_nonneg (by positivity), abs_of_nonneg (by positivity)]; /-> ⊢ 4 * s ^ 4 * ‖y - x‖ ^ 2 + 6 * s ^ 2 ≤ 4 * S ^ 4 * ‖y - x‖ ^ 2 + 6 * S ^ 2 -/ gcongr
    --> ⊢ ∫ (y : Space), f y * ∫ (s : ℝ) in 0..S, (4 * s ^ 4 * ‖y - x‖ ^ 2 - 6 * s ^ 2) * gs (s ^ 2) x y = …
    have : ∀ y, ∫ s in (0)..S, (4 * s ^ 4 * ‖y - x‖ ^ 2 - 6 * s ^ 2) * gs (s ^ 2) x y = -2 * S ^ 3 * gs (S ^ 2) x y := by
      intro y
      --> y : Space
      rw [intervalIntegral.integral_eq_sub_of_hasDerivAt (f := fun s => -2 * s ^ 3 * gs (s ^ 2) x y)]
      --> ⊢ -2 * S ^ 3 * gs (S ^ 2) x y - -2 * 0 ^ 3 * gs (0 ^ 2) x y = -2 * S ^ 3 * gs (S ^ 2) x y
      · simp
      --> ⊢ ∀ x_1 ∈ Set.uIcc 0 S, HasDerivAt (fun s => -2 * s ^ 3 * gs (s ^ 2) x y) ((4 * x_1 ^ 4 * ‖y - x‖ ^ 2 - 6 * x_1 ^ 2) * gs (x_1 ^ 2) x y) x_1
      · intro s _
        --> s : ℝ;  a✝ : s ∈ Set.uIcc 0 S
        --> ⊢ HasDerivAt (fun s => -2 * s ^ 3 * gs (s ^ 2) x y) ((4 * s ^ 4 * ‖y - x‖ ^ 2 - 6 * s ^ 2) * gs (s ^ 2) x y) s
        refine (((hasDerivAt_pow 3 s).const_mul (-2)).mul (((hasDerivAt_pow 2 s).neg.mul_const (‖y - x‖ ^ 2)).exp)).congr_deriv ?_
        --> ⊢ -2 * (↑3 * s ^ (3 - 1)) * rexp ((-fun x => x ^ 2) s * ‖y - x‖ ^ 2) + -2 * s ^ 3 * (rexp ((-fun x => x ^ 2) s * ‖y - x‖ ^ 2) * (-(↑2 * s ^ (2 - 1)) * ‖y - x‖ ^ 2)) = … * gs (s ^ 2) x y
        simp [gs]; /-> ⊢ -(2 * (3 * s ^ 2) * rexp (-(s ^ 2 * ‖y - x‖ ^ 2))) + 2 * s ^ 3 * (rexp (-(s ^ 2 * ‖y - x‖ ^ 2)) * (2 * s * ‖y - x‖ ^ 2)) = … * rexp (-(s ^ 2 * ‖y - x‖ ^ 2)) -/ ring
      --> ⊢ IntervalIntegrable (fun s => (4 * s ^ 4 * ‖y - x‖ ^ 2 - 6 * s ^ 2) * gs (s ^ 2) x y) volume 0 S
      · apply Continuous.intervalIntegrable; unfold gs; /-> ⊢ Continuous fun s => (4 * s ^ 4 * ‖y - x‖ ^ 2 - 6 * s ^ 2) * rexp (-s ^ 2 * ‖y - x‖ ^ 2) -/ fun_prop
    simp only [this]
    --> ⊢ ∫ (y : Space), f y * (-2 * S ^ 3 * gs (S ^ 2) x y) = -2 * ∫ (z : Space), gs 1 0 z * f (S⁻¹ • z + x)
    have h2 := Measure.integral_comp_inv_smul (volume : Measure Space) (fun z => gs (S ^ 2) x (z + x) * f (z + x)) S
    --> h2 : ∫ (x_1 : Space), gs (S ^ 2) x (S⁻¹ • x_1 + x) * f (S⁻¹ • x_1 + x) = |S ^ Module.finrank ℝ Space| • ∫ (x_1 : Space), gs (S ^ 2) x (x_1 + x) * f (x_1 + x)
    rw [integral_add_right_eq_self (fun z => gs (S ^ 2) x z * f z)] at h2
    --> h2 : … = |S ^ Module.finrank ℝ Space| • ∫ (x_1 : Space), gs (S ^ 2) x x_1 * f x_1 ∂volume
    have h3 : ∀ z : Space, gs (S ^ 2) x (S⁻¹ • z + x) = gs 1 0 z := by
      intro z; simp [gs, norm_smul, abs_of_pos hS]; /-> z : Space  ⊢ S ^ 2 * (S⁻¹ * ‖z‖) ^ 2 = ‖z‖ ^ 2 -/ field_simp
    simp only [h3] at h2
    --> h2 : ∫ (x_1 : Space), gs 1 0 x_1 * f (S⁻¹ • x_1 + x) = …
    rw [h2, finrank_euclideanSpace_fin, abs_of_pos (by positivity), smul_eq_mul, ← integral_const_mul, ← integral_const_mul]
    --> ⊢ … = ∫ (a : Space), -2 * (S ^ 3 * (gs (S ^ 2) x a * f a)) ∂volume
    congr 1; funext y; /-> y : Space  ⊢ f y * (-2 * S ^ 3 * gs (S ^ 2) x y) = -2 * (S ^ 3 * (gs (S ^ 2) x y * f y)) -/ ring
  have t1 : Tendsto (fun S : ℝ => ∫ z : Space, gs 1 0 z * f (S⁻¹ • z + x)) atTop (𝓝 (∫ z : Space, gs 1 0 z * f x)) := by
    obtain ⟨C, hC⟩ := r.decay 0
    --> C : ℝ;  hC : ∀ (x : Space), (1 + ‖x‖) ^ 0 * |f x| ≤ C
    have c := hf.cd.continuous
    --> c : Continuous f
    refine tendsto_integral_filter_of_dominated_convergence (fun z => gs 1 0 z * C)
      (.of_forall fun S => Continuous.aestronglyMeasurable (by unfold gs; /-> S : ℝ  ⊢ Continuous fun z => rexp (-1 * ‖z - 0‖ ^ 2) * f (S⁻¹ • z + x) -/ fun_prop))
      (.of_forall fun S => .of_forall fun z => ?_) ((sm_gs one_pos 0).ra.integrable.mul_const _) (.of_forall fun z => ?_)
    --> S : ℝ;  z : Space  ⊢ ‖gs 1 0 z * f (S⁻¹ • z + x)‖ ≤ gs 1 0 z * C
    · rw [norm_eq_abs, abs_mul, abs_of_pos (gs_pos ..)]
      --> ⊢ gs 1 0 z * |f (S⁻¹ • z + x)| ≤ gs 1 0 z * C
      exact mul_le_mul_of_nonneg_left (by simpa using hC _) (gs_pos ..).le
    --> z : Space  ⊢ Tendsto (fun n => gs 1 0 z * f (n⁻¹ • z + x)) atTop (𝓝 (gs 1 0 z * f x))
    · refine ((c.tendsto x).comp ?_).const_mul _
      --> ⊢ Tendsto (fun n => n⁻¹ • z + x) atTop (𝓝 x)
      simpa using ((tendsto_inv_atTop_zero (𝕜 := ℝ)).smul_const z).add_const x
  have sp : 0 < √π := by positivity
  have v : ∀ y, ∫ s in Set.Ioi (0:ℝ), gs (s ^ 2) x y = √π / 2 * (1 / ‖y - x‖) := by
    intro y; rw [coulomb_eq_integral (norm_nonneg _)]; unfold gs; field_simp; /-> y : Space  ⊢ ∫ (s : ℝ) in Set.Ioi 0, rexp (-(s ^ 2 * ‖y - x‖ ^ 2)) = ∫ (t : ℝ) in Set.Ioi 0, rexp (-(‖y - x‖ ^ 2 * t ^ 2)) -/ simp only [mul_comm]
  have ii : ∀ᵐ y : Space, IntegrableOn (fun s => gs (s ^ 2) x y) (Set.Ioi 0) := by
    filter_upwards [Measure.ae_ne volume x] with y hy
    --> y : Space;  hy : y ≠ x
    have := integrable_exp_neg_mul_sq (b := ‖y - x‖ ^ 2) (pow_pos (norm_pos_iff.2 (sub_ne_zero.2 hy)) 2)
    --> this : Integrable (fun x_1 => rexp (-‖y - x‖ ^ 2 * x_1 ^ 2)) volume
    exact (this.congr (.of_forall fun s => by simp only [gs]; ring_nf)).integrableOn
  have t2 : Tendsto (fun S : ℝ => ∫ y, lap f y * ∫ s in (0)..S, gs (s ^ 2) x y) atTop (𝓝 (∫ y, lap f y * (√π / 2 * (1 / ‖y - x‖)))) := by
    have i : Integrable fun y => 1 / ‖y - x‖ * lap f y := by fun_prop
    refine tendsto_integral_filter_of_dominated_convergence _ (.of_forall fun S => ?_) ?_ (i.norm.const_mul (√π / 2)) ?_
    --> S : ℝ  ⊢ AEStronglyMeasurable (fun y => lap f y * ∫ (s : ℝ) in 0..S, gs (s ^ 2) x y) volume
    · exact (l.measurable.mul (Continuous.measurable (by unfold gs; fun_prop))).aestronglyMeasurable
    --> ⊢ ∀ᶠ (n : ℝ) in atTop, ∀ᵐ (a : Space), ‖lap f a * ∫ (s : ℝ) in 0..n, gs (s ^ 2) x a‖ ≤ √π / 2 * ‖1 / ‖a - x‖ * lap f a‖
    · filter_upwards [eventually_ge_atTop 0] with S hS
      --> S : ℝ;  hS : 0 ≤ S
      --> ⊢ ∀ᵐ (a : Space), ‖lap f a * ∫ (s : ℝ) in 0..S, gs (s ^ 2) x a‖ ≤ √π / 2 * ‖1 / ‖a - x‖ * lap f a‖
      filter_upwards [ii] with y hy
      --> y : Space;  hy : IntegrableOn (fun s => gs (s ^ 2) x y) (Set.Ioi 0) volume
      --> ⊢ ‖lap f y * ∫ (s : ℝ) in 0..S, gs (s ^ 2) x y‖ ≤ √π / 2 * ‖1 / ‖y - x‖ * lap f y‖
      have : ‖∫ s in (0)..S, gs (s ^ 2) x y‖ ≤ √π / 2 * (1 / ‖y - x‖) := by
        rw [← v, intervalIntegral.integral_of_le hS, norm_of_nonneg (integral_nonneg fun _ => (gs_pos ..).le)]
        --> ⊢ ∫ (x_1 : ℝ) in Set.Ioc 0 S, gs (x_1 ^ 2) x y ∂volume ≤ ∫ (s : ℝ) in Set.Ioi 0, gs (s ^ 2) x y
        exact setIntegral_mono_set hy (.of_forall fun _ => (gs_pos ..).le) (.of_forall Set.Ioc_subset_Ioi_self)
      rw [norm_mul, norm_mul, norm_of_nonneg (r := 1 / ‖y - x‖) (by positivity)]
      --> ⊢ ‖lap f y‖ * ‖∫ (s : ℝ) in 0..S, gs (s ^ 2) x y‖ ≤ √π / 2 * (1 / ‖y - x‖ * ‖lap f y‖)
      nlinarith [norm_nonneg (lap f y)]
    --> ⊢ ∀ᵐ (a : Space), Tendsto (fun n => lap f a * ∫ (s : ℝ) in 0..n, gs (s ^ 2) x a) atTop (𝓝 (lap f a * (√π / 2 * (1 / ‖a - x‖))))
    · filter_upwards [ii] with y hy
      --> y : Space;  hy : IntegrableOn (fun s => gs (s ^ 2) x y) (Set.Ioi 0) volume
      --> ⊢ Tendsto (fun n => lap f y * ∫ (s : ℝ) in 0..n, gs (s ^ 2) x y) atTop (𝓝 (lap f y * (√π / 2 * (1 / ‖y - x‖))))
      rw [← v]; /-> ⊢ Tendsto … atTop (𝓝 (lap f y * ∫ (s : ℝ) in Set.Ioi 0, gs (s ^ 2) x y)) -/ exact (intervalIntegral_tendsto_integral_Ioi 0 hy tendsto_id).const_mul _
  have := tendsto_nhds_unique (t2.congr' (by filter_upwards [eventually_gt_atTop 0] with S hS using e1 S hS)) (t1.const_mul (-2))
  --> this : ∫ (y : Space), lap f y * (√π / 2 * (1 / ‖y - x‖)) = -2 * ∫ (z : Space), gs 1 0 z * f x
  have g : ∫ z : Space, gs 1 0 z = π * √π := by
    simp only [gs, sub_zero]
    --> ⊢ ∫ (z : Space), rexp (-1 * ‖z‖ ^ 2) = π * √π
    rw [GaussianFourier.integral_rexp_neg_mul_sq_norm one_pos, finrank_euclideanSpace_fin, sqrt_eq_rpow, ← rpow_one_add' pi_pos.le (by norm_num)]; /-> ⊢ (π / 1) ^ (↑3 / 2) = π ^ (1 + 1 / 2) -/ norm_num
  rw [integral_mul_const, g] at this
  --> this : ∫ (y : Space), lap f y * (√π / 2 * (1 / ‖y - x‖)) = -2 * (π * √π * f x)
  have e : ∫ y, lap f y * (√π / 2 * (1 / ‖y - x‖)) = √π / 2 * ∫ y, lap f y / ‖x - y‖ := by
    rw [← integral_const_mul]; congr 1; funext y; rw [norm_sub_rev]; /-> y : Space  ⊢ lap f y * (√π / 2 * (1 / ‖x - y‖)) = √π / 2 * (lap f y / ‖x - y‖) -/ ring
  rw [e] at this
  --> this : √π / 2 * ∫ (y : Space), lap f y / ‖x - y‖ = -2 * (π * √π * f x)
  apply mul_left_cancel₀ sp.ne'; /-> ⊢ √π * ∫ (y : Space), lap f y / ‖x - y‖ = √π * (-(4 * π) * f x) -/ linarith

def cou (f g : Space → ℝ) : ℝ := ∫ x, ∫ y, f x * g y / ‖x - y‖
theorem cou_ineq {d g} (hd : Sm d) (hg : Rapid g) {s : ℝ} (hs : 0 < s) :
    2 * ∫ x, g x * d x ≤ s * (∫ x, gradSq d x) + cou g g / (4 * π * s) := by
  have l := hd.lp
  --> l : Rapid (lap d)
  have k : ∀ g : Space → ℝ, ∫ x, ∫ y, g x * (-s * lap d y) / ‖x - y‖ = 4 * π * s * ∫ x, g x * d x := by
    intro g; rw [← integral_const_mul]; congr 1; funext x
    --> hg : Rapid g✝;  x : Space  ⊢ ∫ (y : Space), g x * (-s * lap d y) / ‖x - y‖ = 4 * π * s * (g x * d x)
    simp only [mul_div_assoc, integral_const_mul, newton hd]; /-> ⊢ g x * (-s * (-(4 * π) * d x)) = 4 * π * s * (g x * d x) -/ ring
  have := coulomb_tangent_le hg (g := fun y => -s * lap d y) (by fun_prop)
  --> this : (2 * ∫ (x : Space) (y : Space), g x * (-s * lap d y) / ‖x - y‖) - ∫ (x : Space) (y : Space), -s * lap d x * (-s * lap d y) / ‖x - y‖ ≤ ∫ (x : Space) (y : Space), g x * g y / ‖x - y‖
  rw [k g, k fun y => -s * lap d y] at this
  --> this : 2 * (4 * π * s * ∫ (x : Space), g x * d x) - 4 * π * s * ∫ (x : Space), -s * lap d x * d x ≤ …
  simp only [mul_assoc (-s), integral_const_mul] at this
  --> this : … - 4 * π * s * (-s * ∫ (a : Space), lap d a * d a) ≤ …
  rw [grn_self hd, ← sub_le_iff_le_add', le_div_iff₀ (by positivity), cou]; /-> ⊢ ((2 * ∫ (x : Space), g x * d x) - s * -∫ (x : Space), lap d x * d x) * (4 * π * s) ≤ ∫ (x : Space) (y : Space), g x * g y / ‖x - y‖ -/ linarith

theorem poin {a d} (ha : 0 < a) (c) (hd : Trial d) :
    ∫ x, gs a c x * d x ^ 2 ≤ √(a / π) ^ 3 * (∫ x, gs a c x * d x) ^ 2 + (∫ x, gs a c x * gradSq d x) / (2 * a) := by
  have := gaussian_poincare ha c 1 hd
  --> this : (2 * a * ↑1 * ∫ (x : Space), rexp (-a * ‖x - c‖ ^ 2) * d x ^ 2) - ∑ m ∈ shellsBelow 1, 2 * a * (↑1 - ↑(m 0) - ↑(m 1) - ↑(m 2)) * (∫ (x : Space), oscillatorState (fun x => a) c m x * rexp (-(a / 2) * ‖x - c‖ ^ 2) * d x) ^ 2 ≤ ∫ (x : Space), rexp (-a * ‖x - c‖ ^ 2) * gradSq d x
  have e : shellsBelow 1 = {0} := by
    ext m; rw [mem_shellsBelow, mem_singleton, funext_iff]; /-> m : Fin 3 → ℕ  ⊢ m 0 + m 1 + m 2 < 1 ↔ ∀ (x : Fin 3), m x = 0 x -/ simp [Fin.forall_fin_succ, and_assoc]
  have o : ∀ x, oscillatorState (fun _ => a) c 0 x * exp (-(a / 2) * ‖x - c‖ ^ 2) = √(√(a / π)) ^ 3 * gs a c x := by
    intro x
    --> x : Space
    have : gs a c x = exp (-(a / 2) * (x 0 - c 0) ^ 2) * exp (-(a / 2) * (x 1 - c 1) ^ 2) * exp (-(a / 2) * (x 2 - c 2) ^ 2) * exp (-(a / 2) * ‖x - c‖ ^ 2) := by
      simp only [gs, nsq, ← exp_add]; /-> ⊢ rexp (-a * ((x.ofLp 0 - c.ofLp 0) ^ 2 + (x.ofLp 1 - c.ofLp 1) ^ 2 + (x.ofLp 2 - c.ofLp 2) ^ 2)) = rexp (-(a / 2) * (x.ofLp 0 - c.ofLp 0) ^ 2 + -(a / 2) * (x.ofLp 1 - c.ofLp 1) ^ 2 + -(a / 2) * (x.ofLp 2 - c.ofLp 2) ^ 2 + -(a / 2) * ((x.ofLp 0 - c.ofLp 0) ^ 2 + (x.ofLp 1 - c.ofLp 1) ^ 2 + (x.ofLp 2 - c.ofLp 2) ^ 2)) -/ ring_nf
    simp only [this, oscillatorState, oscillatorMode, Fin.prod_univ_three, Pi.zero_apply, Polynomial.hermite_zero, Nat.factorial_zero, Nat.cast_one, div_one, map_one]; /-> ⊢ √√(a / π) * 1 * rexp (-(a / 2) * (x.ofLp 0 - c.ofLp 0) ^ 2) * (√√(a / π) * 1 * rexp (-(a / 2) * (x.ofLp 1 - c.ofLp 1) ^ 2)) * (√√(a / π) * 1 * rexp (-(a / 2) * (x.ofLp 2 - c.ofLp 2) ^ 2)) * rexp (-(a / 2) * ‖x - c‖ ^ 2) = √√(a / π) ^ 3 * (rexp (-(a / 2) * (x.ofLp 0 - c.ofLp 0) ^ 2) * rexp (-(a / 2) * (x.ofLp 1 - c.ofLp 1) ^ 2) * rexp (-(a / 2) * (x.ofLp 2 - c.ofLp 2) ^ 2) * rexp (-(a / 2) * ‖x - c‖ ^ 2)) -/ ring
  --> o : ∀ (x : Space), oscillatorState (fun x => a) c 0 x * rexp (-(a / 2) * ‖x - c‖ ^ 2) = √√(a / π) ^ 3 * gs a c x
  simp only [e, sum_singleton, o, mul_assoc (√(√(a / π)) ^ 3), integral_const_mul, mul_pow, Pi.zero_apply, Nat.cast_zero, Nat.cast_one] at this
  --> this : (2 * a * 1 * …) - 2 * a * (1 - 0 - 0 - 0) * ((√√(a / π) ^ 3) ^ 2 * (∫ (a_1 : Space), gs a c a_1 * d a_1) ^ 2) ≤ …
  rw [pow_right_comm, sq_sqrt (sqrt_nonneg _)] at this
  --> this : … - 2 * a * (1 - 0 - 0 - 0) * (√(a / π) ^ 3 * …) ≤ …
  rw [← sub_le_iff_le_add', le_div_iff₀ (by positivity)]
  --> ⊢ ((∫ (x : Space), gs a c x * d x ^ 2) - …) * (2 * a) ≤ ∫ (x : Space), gs a c x * gradSq d x
  unfold gs at *; /-> o : ∀ (x : Space), … = √√(a / π) ^ 3 * rexp (-a * ‖x - c‖ ^ 2);  this : … - 2 * a * (1 - 0 - 0 - 0) * (√(a / π) ^ 3 * (∫ (a_1 : Space), rexp (-a * ‖a_1 - c‖ ^ 2) * d a_1) ^ 2) ≤ …  ⊢ ((∫ (x : Space), rexp (-a * ‖x - c‖ ^ 2) * d x ^ 2) - √(a / π) ^ 3 * (∫ (x : Space), rexp (-a * ‖x - c‖ ^ 2) * d x) ^ 2) * (2 * a) ≤ ∫ (x : Space), rexp (-a * ‖x - c‖ ^ 2) * gradSq d x -/ linarith
end My
end
end

-- Module One
section
noncomputable section
namespace My
open QM Finset Real

structure Bil (b : (Space → ℝ) → (Space → ℝ) → ℝ) : Prop where
  sy : ∀ {f g}, Rapid f → Rapid g → b f g = b g f
  li : ∀ {f f' g} (c : ℝ), Rapid f → Rapid f' → Rapid g → b (fun x => f x + c * f' x) g = b f g + c * b f' g
theorem Bil.left {b n f g} (h : Bil b) (hf : ∀ a < n, Rapid (f a)) (hg : Rapid g) (c) :
    b (lc n c f) g = ∑ a ∈ range n, c a * b (f a) g := by
  induction n with
  | zero =>
    --> hf : ∀ a < 0, Rapid (f a)  ⊢ b (lc 0 c f) g = ∑ a ∈ range 0, c a * b (f a) g
    have := h.li (-1) hg hg hg
    --> this : b (fun x => g x + -1 * g x) g = b g g + -1 * b g g
    unfold lc; /-> ⊢ b (fun x => ∑ a ∈ range 0, c a * f a x) g = ∑ a ∈ range 0, c a * b (f a) g -/ simpa using this
  | succ n ih =>
    --> ih : (∀ a < n, Rapid (f a)) → b (lc n c f) g = ∑ a ∈ range n, c a * b (f a) g
    --> hf : ∀ a < n + 1, Rapid (f a)  ⊢ b (lc (n + 1) c f) g = ∑ a ∈ range (n + 1), c a * b (f a) g
    have h1 : ∀ a < n, Rapid (f a) := fun a ha => hf a (by omega)
    rw [sum_range_succ, ← ih h1, ← h.li _ (ra_lc h1 c) (hf n (by omega)) hg]
    --> ⊢ b (lc (n + 1) c f) g = b (fun x => lc n c f x + c n * f n x) g
    congr 1; funext x; /-> x : Space  ⊢ lc (n + 1) c f x = lc n c f x + c n * f n x -/ simp [lc, sum_range_succ]
theorem Bil.right {b n f g} (h : Bil b) (hf : ∀ a < n, Rapid (f a)) (hg : Rapid g) (c) :
    b g (lc n c f) = ∑ a ∈ range n, c a * b g (f a) := by
  rw [h.sy hg (ra_lc hf c), h.left hf hg]
  --> ⊢ ∑ a ∈ range n, c a * b (f a) g = ∑ a ∈ range n, c a * b g (f a)
  exact sum_congr rfl fun a ha => by rw [h.sy hg (hf a (mem_range.1 ha))]
theorem Bil.both {b n m f g} (h : Bil b) (hf : ∀ a < n, Rapid (f a)) (hg : ∀ a < m, Rapid (g a)) (c d) :
    b (lc n c f) (lc m d g) = ∑ a ∈ range n, c a * ∑ k ∈ range m, d k * b (f a) (g k) := by
  rw [h.left hf (ra_lc hg d)]
  --> ⊢ ∑ a ∈ range n, c a * b (f a) (lc m d g) = ∑ a ∈ range n, c a * ∑ k ∈ range m, d k * b (f a) (g k)
  exact sum_congr rfl fun a ha => by rw [h.right hg (hf a (mem_range.1 ha))]
theorem Bil.subl {b f f' g} (h : Bil b) (hf : Rapid f) (hf' : Rapid f') (hg : Rapid g) :
    b (fun x => f x - f' x) g = b f g - b f' g := by
  simpa [sub_eq_add_neg] using h.li (-1) hf hf' hg
theorem Bil.subr {b f f' g} (h : Bil b) (hf : Rapid f) (hf' : Rapid f') (hg : Rapid g) :
    b g (fun x => f x - f' x) = b g f - b g f' := by
  rw [h.sy hg (by fun_prop), h.subl hf hf' hg, h.sy hf hg, h.sy hf' hg]
theorem Bil.sub {b f f' g g'} (h : Bil b) (hf : Rapid f) (hf' : Rapid f') (hg : Rapid g) (hg' : Rapid g') :
    b (fun x => f x - f' x) (fun x => g x - g' x) = b f g - b f g' - b g f' + b f' g' := by
  rw [h.subl hf hf' (by fun_prop), h.subr hg hg' hf, h.subr hg hg' hf', h.sy hf' hg]; /-> ⊢ b f g - b f g' - (b g f' - b f' g') = b f g - b f g' - b g f' + b f' g' -/ ring

def ip (w f g : Space → ℝ) : ℝ := ∫ x, w x * (f x * g x)
def dot (f g : Space → ℝ) : ℝ := ∫ x, f x * g x
theorem ip_int {w f g : Space → ℝ} (hw : Slow w) (hf : Rapid f) (hg : Rapid g) :
    Integrable fun x => w x * (f x * g x) := by
  have := hf.slow
  --> this : Slow f
  have h : Rapid fun x => f x * g x := by fun_prop
  have k : ∀ h : Space → ℝ, Rapid h → Integrable fun x => w x * h x := fun h hh => by fun_prop
  exact k _ h
theorem bil_ip {w} (hw : Slow w) : Bil (ip w) := by
  refine ⟨fun _ _ => by simp [ip, mul_comm], fun c hf hf' hg => ?_⟩
  --> c : ℝ;  hf : Rapid f✝;  hf' : Rapid f'✝;  hg : Rapid g✝
  --> ⊢ ip w (fun x => f✝ x + c * f'✝ x) g✝ = ip w f✝ g✝ + c * ip w f'✝ g✝
  unfold ip
  --> ⊢ ∫ (x : Space), w x * ((fun x => f✝ x + c * f'✝ x) x * g✝ x) = (∫ (x : Space), w x * (f✝ x * g✝ x)) + c * ∫ (x : Space), w x * (f'✝ x * g✝ x)
  rw [← integral_const_mul, ← integral_add (ip_int hw hf hg) ((ip_int hw hf' hg).const_mul c)]
  --> ⊢ … = ∫ (a : Space), w a * (f✝ a * g✝ a) + c * (w a * (f'✝ a * g✝ a))
  congr 1; funext x; /-> x : Space  ⊢ w x * ((fun x => f✝ x + c * f'✝ x) x * g✝ x) = w x * (f✝ x * g✝ x) + c * (w x * (f'✝ x * g✝ x)) -/ ring
theorem dot_ip : dot = ip fun _ => 1 := by funext f g; simp [dot, ip]
theorem bil_dot : Bil dot := dot_ip ▸ bil_ip (by fun_prop)
theorem bil_cou : Bil cou := by
  constructor
  --> ⊢ ∀ {f g : Space → ℝ}, Rapid f → Rapid g → cou f g = cou g f
  · intro f g hf hg
    --> f g : Space → ℝ;  hf : Rapid f;  hg : Rapid g
    unfold cou
    --> ⊢ ∫ (x : Space) (y : Space), f x * g y / ‖x - y‖ = ∫ (x : Space) (y : Space), g x * f y / ‖x - y‖
    rw [integral_integral_swap (Electrostatics.integrable hf hg)]
    --> ⊢ ∫ (y : Space) (x : Space), f x * g y / ‖x - y‖ = ∫ (x : Space) (y : Space), g x * f y / ‖x - y‖
    congr 1; funext x; congr 1; funext y; /-> x y : Space  ⊢ f y * g x / ‖y - x‖ = g x * f y / ‖x - y‖ -/ rw [mul_comm, norm_sub_rev]
  --> ⊢ ∀ {f f' g : Space → ℝ} (c : ℝ), Rapid f → Rapid f' → Rapid g → cou (fun x => f x + c * f' x) g = cou f g + c * cou f' g
  · intro f f' g c hf hf' hg
    --> f f' g : Space → ℝ;  c : ℝ;  hf : Rapid f;  hf' : Rapid f';  hg : Rapid g
    have e : ∀ f, Rapid f → cou f g = ∫ p : Space × Space, f p.1 * g p.2 / ‖p.1 - p.2‖ :=
      fun f hf => (integral_prod _ (Electrostatics.integrable hf hg)).symm
    rw [e f hf, e f' hf', e _ (by fun_prop), ← integral_const_mul,
      ← integral_add (Electrostatics.integrable hf hg) ((Electrostatics.integrable hf' hg).const_mul c)]
    --> ⊢ ∫ (p : Space × Space), (f p.1 + c * f' p.1) * g p.2 / ‖p.1 - p.2‖ = ∫ (a : Space × Space), f a.1 * g a.2 / ‖a.1 - a.2‖ + c * (f' a.1 * g a.2 / ‖a.1 - a.2‖)
    congr 1; funext x; /-> x : Space × Space  ⊢ (f x.1 + c * f' x.1) * g x.2 / ‖x.1 - x.2‖ = f x.1 * g x.2 / ‖x.1 - x.2‖ + c * (f' x.1 * g x.2 / ‖x.1 - x.2‖) -/ ring
theorem ip_wlc {n w f g} (hw : ∀ a < n, Slow (w a)) (hf : Rapid f) (hg : Rapid g) (c) :
    ip (lc n c w) f g = ∑ a ∈ range n, c a * ip (w a) f g :=
  Calculus.integral_sum_mul _ _ fun a ha => ip_int (hw a (mem_range.1 ha)) hf hg

def Lop (τ : ℝ) (V f : Space → ℝ) (x : Space) : ℝ := V x * f x + -(τ / 2) * lap f x
def qf (τ : ℝ) (V f : Space → ℝ) : ℝ := τ / 2 * (∫ x, gradSq f x) + ip V f f
theorem ra_Lop {V f} (τ) (hV : Slow V) (hf : Sm f) : Rapid (Lop τ V f) := by
  have := hf.ra; have := hf.lp; unfold Lop; /-> this✝ : Rapid f;  this : Rapid (lap f)  ⊢ Rapid fun x => V x * f x + -(τ / 2) * lap f x -/ fun_prop
theorem dot_Lop {V f g} (τ) (hV : Slow V) (hf : Sm f) (hg : Rapid g) :
    dot (Lop τ V f) g = ip V f g + -(τ / 2) * ∫ x, lap f x * g x := by
  have := hf.ra
  --> this : Rapid f
  unfold Lop
  --> ⊢ dot (fun x => V x * f x + -(τ / 2) * lap f x) g = ip V f g + -(τ / 2) * ∫ (x : Space), lap f x * g x
  rw [bil_dot.li _ (by fun_prop) hf.lp hg]; /-> ⊢ dot (fun x => V x * f x) g + -(τ / 2) * dot (lap f) g = ip V f g + -(τ / 2) * ∫ (x : Space), lap f x * g x -/ simp [dot, ip, mul_assoc]
theorem qf_eq {V f} (τ) (hV : Slow V) (hf : Sm f) : qf τ V f = dot (Lop τ V f) f := by
  rw [dot_Lop τ hV hf hf.ra, qf, grn_self hf]; /-> ⊢ (τ / 2 * -∫ (x : Space), lap f x * f x) + ip V f f = ip V f f + -(τ / 2) * ∫ (x : Space), lap f x * f x -/ ring
theorem Lop_sy {V f g} (τ) (hV : Slow V) (hf : Sm f) (hg : Sm g) : dot (Lop τ V f) g = dot (Lop τ V g) f := by
  rw [dot_Lop τ hV hf hg.ra, dot_Lop τ hV hg hf.ra, grn_symm hf hg, (bil_ip hV).sy hf.ra hg.ra]
theorem Sm.sub {f g} (hf : Sm f) (hg : Sm g) : Sm fun x => f x - g x := by
  simpa [sub_eq_add_neg] using hf.lin hg (-1)

theorem core {V Un W ρ ψ p g : Space → ℝ} {τ η Z : ℝ} (hV : Slow V) (hU : Slow Un) (hW : Slow W) (hρ : Slow ρ)
    (hψ : Sm ψ) (hp : Sm p) (hg : Rapid g) (hη : 0 < η) (U0 : ∀ x, 0 ≤ Un x)
    (h1 : ∀ x, 0 ≤ ρ x ∧ 1 ≤ ρ x * (V x + W x - (1 + 1 / η) * Un x))
    (gap : ip W (fun x => ψ x - p x) (fun x => ψ x - p x) ≤ τ / 2 * (∫ x, gradSq (fun x => ψ x - p x) x) + Z) :
    dot (Lop τ V p) p - (1 + η) * ip Un p p + 2 * dot g (fun x => ψ x - p x) - Z
      - ip ρ (fun x => Lop τ V p x - g x) (fun x => Lop τ V p x - g x) ≤ qf τ V ψ - ip Un ψ ψ := by
  have hd := hψ.sub hp
  --> hd : Sm fun x => ψ x - p x
  have e1 := bil_dot.subr hψ.ra hp.ra (ra_Lop τ hV hp)
  --> e1 : (dot (Lop τ V p) fun x => ψ x - p x) = dot (Lop τ V p) ψ - dot (Lop τ V p) p
  have e2 := bil_dot.subr hψ.ra hp.ra (ra_Lop τ hV hψ)
  --> e2 : (dot (Lop τ V ψ) fun x => ψ x - p x) = dot (Lop τ V ψ) ψ - dot (Lop τ V ψ) p
  have e3 := bil_dot.subr hψ.ra hp.ra (ra_Lop τ hV hd)
  --> e3 : (dot (Lop τ V fun x => ψ x - p x) fun x => ψ x - p x) = dot (Lop τ V fun x => ψ x - p x) ψ - dot (Lop τ V fun x => ψ x - p x) p
  have e4 := bil_dot.subl (ra_Lop τ hV hp) hg hd.ra
  --> e4 : (dot (fun x => Lop τ V p x - g x) fun x => ψ x - p x) = (dot (Lop τ V p) fun x => ψ x - p x) - dot g fun x => ψ x - p x
  have hr : Rapid fun x => Lop τ V p x - g x := by have := ra_Lop τ hV hp; /-> this : Rapid (Lop τ V p) -/ fun_prop
  set d := fun x => ψ x - p x
  --> ⊢ (… + 2 * dot g d - Z - …) ≤ qf τ V ψ - ip Un ψ ψ
  generalize (fun x => Lop τ V p x - g x) = r at *
  --> r : Space → ℝ;  hr : Rapid r;  e4 : dot r d = dot (Lop τ V p) d - dot g d
  --> ⊢ dot (Lop τ V p) p - (1 + η) * ip Un p p + 2 * dot g d - Z - ip ρ r r ≤ qf τ V ψ - ip Un ψ ψ
  have o : Slow fun _ : Space => (1:ℝ) := by fun_prop
  --> o : Slow fun x => 1
  have i1 := (ip_int hU hp.ra hp.ra).const_mul (1 + η)
  --> i1 : Integrable (fun x => (1 + η) * (Un x * (p x * p x))) volume
  have i2 := (ip_int o hr hd.ra).const_mul 2
  --> i2 : Integrable (fun x => 2 * (1 * (r x * d x))) volume
  have i3 := ip_int hρ hr hr
  --> i3 : Integrable (fun x => ρ x * (r x * r x)) volume
  have i4 := ip_int hV hd.ra hd.ra
  --> i4 : Integrable (fun x => V x * (d x * d x)) volume
  have i5 := ip_int hW hd.ra hd.ra
  --> i5 : Integrable (fun x => W x * (d x * d x)) volume
  have k := integral_mono (ip_int hU hψ.ra hψ.ra) ((((i1.add i2).add i3).add i4).add i5) (fun x => by
    --> x : Space
    --> ⊢ Un x * (ψ x * ψ x) ≤ (((((fun x => (1 + η) * (Un x * (p x * p x))) + fun x => 2 * (1 * (r x * d x))) + fun x => ρ x * (r x * r x)) + fun x => V x * (d x * d x)) + fun x => W x * (d x * d x)) x
    simp only [Pi.add_apply]
    --> ⊢ Un x * (ψ x * ψ x) ≤ (1 + η) * (Un x * (p x * p x)) + 2 * (1 * (r x * d x)) + ρ x * (r x * r x) + V x * (d x * d x) + W x * (d x * d x)
    obtain ⟨a, b⟩ := h1 x
    --> a : 0 ≤ ρ x;  b : 1 ≤ ρ x * (V x + W x - (1 + 1 / η) * Un x)
    have a' : 0 < ρ x := a.lt_of_ne (fun h => by rw [← h] at b; /-> b : 1 ≤ 0 * (V x + W x - (1 + 1 / η) * Un x);  h : 0 = ρ x  ⊢ False -/ linarith)
    have q : ψ x = p x + d x := by simp [d]
    have u : 0 ≤ Un x * ((η * p x - d x) ^ 2 / η) := by have := U0 x; /-> this : 0 ≤ Un x -/ positivity
    have u' : (η * p x - d x) ^ 2 / η = η * p x ^ 2 - 2 * p x * d x + 1 / η * d x ^ 2 := by field_simp; /-> ⊢ (η * p x - d x) ^ 2 = η * p x * (η * p x - d x * 2) + d x ^ 2 -/ ring
    have v : 0 ≤ ρ x * r x ^ 2 + 2 * r x * d x + (V x + W x - (1 + 1 / η) * Un x) * d x ^ 2 := by
      refine nonneg_of_mul_nonneg_right ?_ a'
      --> ⊢ 0 ≤ ρ x * (ρ x * r x ^ 2 + 2 * r x * d x + (V x + W x - (1 + 1 / η) * Un x) * d x ^ 2)
      nlinarith [sq_nonneg (ρ x * r x + d x), mul_le_mul_of_nonneg_right b (sq_nonneg (d x))]
    rw [q]; rw [u'] at u; /-> u : 0 ≤ Un x * (η * p x ^ 2 - 2 * p x * d x + 1 / η * d x ^ 2)  ⊢ Un x * ((p x + d x) * (p x + d x)) ≤ … -/ linarith)
  --> k : ∫ (x : Space), Un x * (ψ x * ψ x) ≤ ∫ (x : Space), (((((fun x => (1 + η) * (Un x * (p x * p x))) + fun x => 2 * (1 * (r x * d x))) + fun x => ρ x * (r x * r x)) + fun x => V x * (d x * d x)) + fun x => W x * (d x * d x)) x
  rw [integral_add' (((i1.add i2).add i3).add i4) i5, integral_add' ((i1.add i2).add i3) i4,
    integral_add' (i1.add i2) i3, integral_add' i1 i2, integral_const_mul, integral_const_mul] at k
  --> k : ∫ (x : Space), Un x * (ψ x * ψ x) ≤ (((((1 + η) * ∫ (a : Space), Un a * (p a * p a)) + 2 * ∫ (a : Space), 1 * (r a * d a)) + ∫ (a : Space), ρ a * (r a * r a)) + ∫ (a : Space), V a * (d a * d a)) + ∫ (a : Space), W a * (d a * d a)
  change ip Un ψ ψ ≤ _ * ip Un p p + 2 * ip (fun _ => 1) r d + ip ρ r r + ip V d d + ip W d d at k
  --> k : ip Un ψ ψ ≤ (1 + η) * ip Un p p + 2 * ip (fun x => 1) r d + ip ρ r r + ip V d d + ip W d d
  rw [← dot_ip] at k
  --> k : ip Un ψ ψ ≤ (1 + η) * ip Un p p + 2 * dot r d + ip ρ r r + ip V d d + ip W d d
  have q1 := qf_eq τ hV hψ
  --> q1 : qf τ V ψ = dot (Lop τ V ψ) ψ
  have q2 := qf_eq τ hV hd
  --> q2 : qf τ V d = dot (Lop τ V d) d
  rw [qf] at q2
  --> q2 : (τ / 2 * ∫ (x : Space), gradSq d x) + ip V d d = dot (Lop τ V d) d
  linarith [Lop_sy τ hV hψ hp, Lop_sy τ hV hψ hd, Lop_sy τ hV hp hd]

def qd (n : ℕ) (m : ℕ → ℕ → ℝ) (x : ℕ → ℝ) : ℝ := ∑ i ∈ range n, x i * ∑ j ∈ range n, x j * m i j
theorem qd_psd {n m} (h : Numerics.psd n m) (x) : 0 ≤ qd n m x := by
  refine (h x).trans_eq ?_
  simp only [qd, mul_sum]; exact sum_congr rfl fun _ _ => sum_congr rfl fun _ _ => by ring
theorem qd_add (n a b x) : qd n (fun i j => a i j + b i j) x = qd n a x + qd n b x := by
  simp [qd, mul_add, sum_add_distrib]
theorem qd_sub (n a b x) : qd n (fun i j => a i j - b i j) x = qd n a x - qd n b x := by
  simp [qd, mul_sub]
theorem qd_mul (n c a x) : qd n (fun i j => c * a i j) x = c * qd n a x := by
  simp only [qd, mul_sum]; exact sum_congr rfl fun _ _ => sum_congr rfl fun _ _ => by ring
theorem qd_congr {n a b} (x) (h : ∀ i < n, ∀ j < n, a i j = b i j) : qd n a x = qd n b x :=
  sum_congr rfl fun i hi => congrArg _ (sum_congr rfl fun j hj => by rw [h i (mem_range.1 hi) j (mem_range.1 hj)])
def dl (i j : ℕ) : ℝ := if i = j then 1 else 0
theorem qd_dl (n x) : qd n dl x = ∑ i ∈ range n, x i ^ 2 :=
  sum_congr rfl fun i hi => by simp [dl, mem_range.1 hi, sq]
theorem qd_out (n m) (a b : ℕ → ℕ → ℝ) (x) : qd n (fun j k => ∑ i ∈ range m, a i j * b i k) x =
    ∑ i ∈ range m, (∑ j ∈ range n, x j * a i j) * ∑ j ∈ range n, x j * b i j := by
  simp only [sum_mul_sum]; simp only [qd, mul_sum]
  --> ⊢ ∑ x_1 ∈ range n, ∑ x_2 ∈ range n, ∑ i ∈ range m, x x_1 * (x x_2 * (a i x_1 * b i x_2)) = ∑ x_1 ∈ range m, ∑ i ∈ range n, ∑ j ∈ range n, x i * a x_1 i * (x j * b x_1 j)
  rw [sum_comm (s := range m)]; refine sum_congr rfl fun _ _ => ?_
  --> x✝ : x✝¹ ∈ range n
  --> ⊢ ∑ x_1 ∈ range n, ∑ i ∈ range m, x x✝¹ * (x x_1 * (a i x✝¹ * b i x_1)) = ∑ x_1 ∈ range m, ∑ j ∈ range n, x x✝¹ * a x_1 x✝¹ * (x j * b x_1 j)
  rw [sum_comm]; /-> ⊢ ∑ y ∈ range m, ∑ x_1 ∈ range n, x x✝¹ * (x x_1 * (a y x✝¹ * b y x_1)) = … -/ exact sum_congr rfl fun _ _ => sum_congr rfl fun _ _ => by ring
theorem qd_frob {n a} {e : ℝ} (e0 : 0 ≤ e) (h : ∑ i ∈ range n, ∑ j ∈ range n, a i j ^ 2 ≤ e ^ 2) (x) :
    |qd n a x| ≤ e * ∑ i ∈ range n, x i ^ 2 := by
  refine abs_le_of_sq_le_sq ?_ (by positivity)
  --> ⊢ qd n a x ^ 2 ≤ (e * ∑ i ∈ range n, x i ^ 2) ^ 2
  have := sum_mul_sq_le_sq_mul_sq (range n ×ˢ range n) (fun p => x p.1 * x p.2) (fun p => a p.1 p.2)
  --> this : (∑ i ∈ range n ×ˢ range n, x i.1 * x i.2 * a i.1 i.2) ^ 2 ≤ (∑ i ∈ range n ×ˢ range n, (x i.1 * x i.2) ^ 2) * ∑ i ∈ range n ×ˢ range n, a i.1 i.2 ^ 2
  simp only [sum_product, mul_pow, mul_assoc, ← mul_sum, ← sum_mul] at this
  --> this : (∑ x_1 ∈ range n, x x_1 * ∑ i ∈ range n, x i * a x_1 i) ^ 2 ≤ (∑ i ∈ range n, x i ^ 2) * ((∑ i ∈ range n, x i ^ 2) * ∑ x ∈ range n, ∑ x_1 ∈ range n, a x x_1 ^ 2)
  refine this.trans ?_
  --> ⊢ (∑ i ∈ range n, x i ^ 2) * ((∑ i ∈ range n, x i ^ 2) * ∑ x ∈ range n, ∑ x_1 ∈ range n, a x x_1 ^ 2) ≤ (e * ∑ i ∈ range n, x i ^ 2) ^ 2
  nlinarith [mul_le_mul_of_nonneg_left h (sq_nonneg (∑ i ∈ range n, x i ^ 2))]
theorem lc_lc (n m c) (d : ℕ → ℕ → ℝ) (f) :
    lc n c (fun j => lc m (d j) f) = lc m (fun i => ∑ j ∈ range n, c j * d j i) f := by
  funext x; simp only [lc, mul_sum, sum_mul, mul_assoc]; exact sum_comm

def Gap (τ Λ : ℝ) (W : Space → ℝ) (M : ℕ) (φ : ℕ → Space → ℝ) : Prop :=
  ∀ d, Sm d → ip W d d ≤ τ / 2 * (∫ x, gradSq d x) + Λ * ∑ i ∈ range M, dot (φ i) d ^ 2

theorem one_abs {V Un W ρ : Space → ℝ} {τ η Λ : ℝ} {M : ℕ} {φ u : ℕ → Space → ℝ} (H : ℕ → ℕ → ℝ)
    (hV : Slow V) (hU : Slow Un) (hW : Slow W) (hρ : Slow ρ)
    (hφ : ∀ i < M, Rapid (φ i)) (hu : ∀ i < M, Sm (u i)) (hη : 0 < η) (U0 : ∀ x, 0 ≤ Un x)
    (h1 : ∀ x, 0 ≤ ρ x ∧ 1 ≤ ρ x * (V x + W x - (1 + 1 / η) * Un x)) (gap : Gap τ Λ W M φ) {ψ} (hψ : Sm ψ) :
    qd M (fun j k => dot (Lop τ V (u j)) (u k) - (1 + η) * ip Un (u j) (u k)
      + 2 * (∑ i ∈ range M, H j i * (dl i k - dot (φ i) (u k)))
      - Λ * (∑ i ∈ range M, (dl i j - dot (φ i) (u j)) * (dl i k - dot (φ i) (u k)))
      - ip ρ (fun x => Lop τ V (u j) x - lc M (H j) φ x) (fun x => Lop τ V (u k) x - lc M (H k) φ x))
      (fun i => dot (φ i) ψ) ≤ qf τ V ψ - ip Un ψ ψ := by
  set x := fun i => dot (φ i) ψ
  --> ⊢ qd M … x ≤ qf τ V ψ - ip Un ψ ψ
  have hp := sm_lc hu x
  --> hp : Sm (lc M x u)
  have hur : ∀ i < M, Rapid (u i) := fun i h => (hu i h).ra
  have hL : ∀ i < M, Rapid (Lop τ V (u i)) := fun i h => ra_Lop τ hV (hu i h)
  have hG : ∀ j < M, Rapid (lc M (H j) φ) := fun j _ => ra_lc hφ _
  have hR : ∀ j < M, Rapid fun x => Lop τ V (u j) x - lc M (H j) φ x := fun j h => by
    --> j : ℕ;  h : j < M  ⊢ Rapid fun x => Lop τ V (u j) x - lc M (H j) φ x
    have := hL j h; have := hG j h; /-> this✝ : Rapid (Lop τ V (u j));  this : Rapid (lc M (H j) φ) -/ fun_prop
  refine le_trans (le_of_eq ?_) (core hV hU hW hρ hψ hp (ra_lc hG x) hη U0 h1 (gap _ (hψ.sub hp)))
  --> ⊢ … = (dot (Lop τ V (lc M x u)) (lc M x u) - (1 + η) * ip Un (lc M x u) (lc M x u) + 2 * dot (lc M x fun a => lc M (H a) φ) fun x_1 => ψ x_1 - lc M x u x_1) - Λ * ∑ i ∈ range M, (dot (φ i) fun x_1 => ψ x_1 - lc M x u x_1) ^ 2 - ip ρ (fun x_1 => Lop τ V (lc M x u) x_1 - lc M x (fun a => lc M (H a) φ) x_1) fun x_1 => Lop τ V (lc M x u) x_1 - lc M x (fun a => lc M (H a) φ) x_1
  have e1 : Lop τ V (lc M x u) = lc M x fun j => Lop τ V (u j) := by
    funext y; simp only [Lop, (sm_lc' hu x).2]; simp only [lc, Lop, mul_sum, ← sum_add_distrib]
    --> y : Space
    --> ⊢ ∑ x_1 ∈ range M, (V y * (x x_1 * u x_1 y) + -(τ / 2) * (x x_1 * lap (u x_1) y)) = ∑ a ∈ range M, x a * (V y * u a y + -(τ / 2) * lap (u a) y)
    exact sum_congr rfl fun _ _ => by ring
  have e2 : (fun y => lc M x (fun j => Lop τ V (u j)) y - lc M x (fun j => lc M (H j) φ) y) =
      lc M x fun j y => Lop τ V (u j) y - lc M (H j) φ y := by
    funext y; /-> y : Space  ⊢ … = lc M x (fun j y => Lop τ V (u j) y - lc M (H j) φ y) y -/ simp [lc, mul_sub]
  have e3 : ∀ i ∈ range M, dot (φ i) (fun y => ψ y - lc M x u y) = ∑ k ∈ range M, x k * (dl i k - dot (φ i) (u k)) := by
    intro i hi; rw [mem_range] at hi
    --> i : ℕ;  hi : i < M
    rw [bil_dot.subr hψ.ra hp.ra (hφ i hi), bil_dot.right hur (hφ i hi)]
    --> ⊢ dot (φ i) ψ - ∑ a ∈ range M, x a * dot (φ i) (u a) = ∑ k ∈ range M, x k * (dl i k - dot (φ i) (u k))
    simp [mul_sub, dl, hi, x]
  rw [e1, e2, (bil_ip hρ).both hR hR, (bil_ip hU).both hur hur, bil_dot.both hL hur, lc_lc,
    bil_dot.left hφ (hψ.sub hp).ra, qd_sub, qd_sub, qd_add, qd_sub, qd_mul, qd_mul, qd_mul, qd_out, qd_out]
  simp +contextual only [e3, sq]
  rfl

theorem gap_abs {τ θ Λ : ℝ} {M N : ℕ} {φ : ℕ → Space → ℝ} {a c : ℕ → ℝ} {R : ℕ → Space} (k : ℕ → ℝ) (B : ℕ → ℕ → ℝ)
    (hφ : ∀ i < M, Rapid (φ i)) (ha : ∀ n < N, 0 < a n ∧ 0 ≤ c n ∧ k n = √(c n * √(a n / π) ^ 3)) (hθ : θ < τ) (hΛ : 0 < Λ)
    (h1 : ∀ x, lc N (fun n => c n / a n) (fun n => gs (a n) (R n)) x ≤ θ)
    (h2 : ∀ z, 0 ≤ qd N (fun n m => dl n m - 1 / (2 * π * (τ - θ)) * (k n * k m * cou (gs (a n) (R n)) (gs (a m) (R m)))
      + ∑ i ∈ range M, B n i * (1 / (2 * π * (τ - θ)) * (2 * (k m * cou (φ i) (gs (a m) (R m)))
        - ∑ j ∈ range M, B m j * cou (φ i) (φ j)) - B m i / Λ)) z) :
    Gap τ Λ (lc N c fun n => gs (a n) (R n)) M φ := by
  intro d hd
  --> d : Space → ℝ;  hd : Sm d
  --> ⊢ ip (lc N c fun n => gs (a n) (R n)) d d ≤ (τ / 2 * ∫ (x : Space), gradSq d x) + Λ * ∑ i ∈ range M, dot (φ i) d ^ 2
  set g := fun n => gs (a n) (R n)
  --> ⊢ ip (lc N c g) d d ≤ (τ / 2 * ∫ (x : Space), gradSq d x) + Λ * ∑ i ∈ range M, dot (φ i) d ^ 2
  have hg : ∀ n < N, Rapid (g n) := fun n h => (sm_gs (ha n h).1 _).ra
  have hs : ∀ n < N, Slow (g n) := fun n h => (hg n h).slow
  set z := fun n => k n * dot (g n) d
  have t := hd.tr
  --> t : Trial d
  have gr : Rapid (gradSq d) := by unfold gradSq; /-> ⊢ Rapid fun x => ∑ k, pd (unit k) d x ^ 2 -/ fun_prop
  have gi : ∀ w : Space → ℝ, Slow w → Integrable fun x => w x * gradSq d x := by
    intro w hw; generalize gradSq d = q at gr; /-> w : Space → ℝ;  hw : Slow w;  q : Space → ℝ;  gr : Rapid q  ⊢ Integrable (fun x => w x * q x) volume -/ fun_prop
  have s1 : ip (lc N c g) d d ≤ (∑ n ∈ range N, z n ^ 2) + θ / 2 * ∫ x, gradSq d x := by
    have := integral_mono (gi _ (slow_lc hs fun n => c n / a n)) (gr.integrable.const_mul θ)
      fun x => mul_le_mul_of_nonneg_right (h1 x) (by unfold gradSq; /-> x : Space  ⊢ 0 ≤ ∑ k, pd (unit k) d x ^ 2 -/ positivity)
    --> this : ∫ (x : Space), lc N (fun n => c n / a n) g x * gradSq d x ∂volume ≤ ∫ (x : Space), θ * gradSq d x ∂volume
    simp only [lc] at this
    --> this : ∫ (x : Space), (∑ x_1 ∈ range N, c x_1 / a x_1 * g x_1 x) * gradSq d x ∂volume ≤ …
    rw [integral_const_mul, Calculus.integral_sum_mul _ _ fun n h => gi _ (hs n (mem_range.1 h))] at this
    --> this : ∑ i ∈ range N, c i / a i * ∫ (x : Space), g i x * gradSq d x ∂volume ≤ θ * ∫ (a : Space), gradSq d a ∂volume
    have q : ip (lc N c g) d d ≤ (∑ n ∈ range N, z n ^ 2) + (∑ n ∈ range N, c n / a n * ∫ x, g n x * gradSq d x) / 2 := by
      rw [ip_wlc hs hd.ra hd.ra, sum_div, ← sum_add_distrib]
      --> ⊢ ∑ a ∈ range N, c a * ip (g a) d d ≤ ∑ x ∈ range N, (z x ^ 2 + (c x / a x * ∫ (x_1 : Space), g x x_1 * gradSq d x_1) / 2)
      refine sum_le_sum fun n hn => ?_
      --> n : ℕ;  hn : n ∈ range N
      --> ⊢ c n * ip (g n) d d ≤ z n ^ 2 + (c n / a n * ∫ (x : Space), g n x * gradSq d x) / 2
      obtain ⟨a0, c0, kk⟩ := ha n (mem_range.1 hn)
      --> a0 : 0 < a n;  c0 : 0 ≤ c n;  kk : k n = √(c n * √(a n / π) ^ 3)
      convert mul_le_mul_of_nonneg_left (poin a0 (R n) t) c0 using 1
      --> ⊢ c n * ip (g n) d d = c n * ∫ (x : Space), gs (a n) (R n) x * d x ^ 2
      · simp [ip, g, sq]
      --> ⊢ … = c n * (√(a n / π) ^ 3 * (∫ (x : Space), gs (a n) (R n) x * d x) ^ 2 + (∫ (x : Space), gs (a n) (R n) x * gradSq d x) / (2 * a n))
      · simp only [z, mul_pow, kk]; rw [sq_sqrt (by positivity)]; simp only [dot, g]; /-> ⊢ c n * √(a n / π) ^ 3 * … + (c n / a n * ∫ (x : Space), gs (a n) (R n) x * gradSq d x) / 2 = c n * (√(a n / π) ^ 3 * (∫ (x : Space), gs (a n) (R n) x * d x) ^ 2 + …) -/ ring
    linarith
  set v := fun i => ∑ n ∈ range N, z n * B n i
  have r1 := ra_lc hg fun n => z n * k n
  --> r1 : Rapid (lc N (fun n => z n * k n) g)
  have r2 := ra_lc hφ v
  --> r2 : Rapid (lc M v φ)
  have s2 := cou_ineq (g := fun x => lc N (fun n => z n * k n) g x - lc M v φ x) hd (by fun_prop) (s := (τ - θ) / 2) (by linarith)
  --> s2 : 2 * ∫ (x : Space), (lc N (fun n => z n * k n) g x - lc M v φ x) * d x ≤ ((τ - θ) / 2 * ∫ (x : Space), gradSq d x) + (cou (fun x => lc N (fun n => z n * k n) g x - lc M v φ x) fun x => lc N (fun n => z n * k n) g x - lc M v φ x) / (4 * π * ((τ - θ) / 2))
  rw [← dot, bil_dot.subl r1 r2 hd.ra, bil_cou.sub r1 r2 r1 r2, bil_cou.sy r1 r2, bil_cou.both hg hg, bil_cou.both hφ hg,
    bil_cou.both hφ hφ, bil_dot.left hg hd.ra, bil_dot.left hφ hd.ra,
    show 4 * π * ((τ - θ) / 2) = 2 * π * (τ - θ) by ring, div_eq_mul_one_div _ (2 * π * (τ - θ))] at s2
  --> s2 : 2 * (∑ a ∈ range N, z a * k a * dot (g a) d - ∑ a ∈ range M, v a * dot (φ a) d) ≤ … + (∑ a ∈ range N, z a * k a * ∑ k_1 ∈ range N, z k_1 * k k_1 * cou (g a) (g k_1) - ∑ a ∈ range M, v a * ∑ k_1 ∈ range N, z k_1 * k k_1 * cou (φ a) (g k_1) - ∑ a ∈ range M, v a * ∑ k_1 ∈ range N, z k_1 * k k_1 * cou (φ a) (g k_1) + ∑ a ∈ range M, v a * ∑ k ∈ range M, v k * cou (φ a) (φ k)) * (1 / (2 * π * (τ - θ)))
  have s3 := h2 z
  --> s3 : 0 ≤ qd N (fun n m => dl n m - 1 / (2 * π * (τ - θ)) * (k n * k m * cou (gs (a n) (R n)) (gs (a m) (R m))) + ∑ i ∈ range M, B n i * (1 / (2 * π * (τ - θ)) * (2 * (k m * cou (φ i) (gs (a m) (R m))) - ∑ j ∈ range M, B m j * cou (φ i) (φ j)) - B m i / Λ)) z
  generalize 1 / (2 * π * (τ - θ)) = w at s2 s3
  --> w : ℝ
  --> s2 : 2 * (∑ a ∈ range N, z a * k a * dot (g a) d - ∑ a ∈ range M, v a * dot (φ a) d) ≤ ((τ - θ) / 2 * ∫ (x : Space), gradSq d x) + (∑ a ∈ range N, z a * k a * ∑ k_1 ∈ range N, z k_1 * k k_1 * cou (g a) (g k_1) - ∑ a ∈ range M, v a * ∑ k_1 ∈ range N, z k_1 * k k_1 * cou (φ a) (g k_1) - ∑ a ∈ range M, v a * ∑ k_1 ∈ range N, z k_1 * k k_1 * cou (φ a) (g k_1) + ∑ a ∈ range M, v a * ∑ k ∈ range M, v k * cou (φ a) (φ k)) * w
  --> s3 : 0 ≤ qd N (fun n m => dl n m - w * … + ∑ i ∈ range M, B n i * (w * … - B m i / Λ)) z
  rw [qd_add, qd_sub, qd_dl, qd_mul, qd_out] at s3
  --> s3 : 0 ≤ ∑ i ∈ range N, z i ^ 2 - w * qd N (fun n m => k n * k m * …) z + ∑ i ∈ range M, (∑ j ∈ range N, z j * B j i) * ∑ j ∈ range N, z j * (w * (2 * (k j * cou (φ i) (gs (a j) (R j))) - ∑ j_1 ∈ range M, B j j_1 * cou (φ i) (φ j_1)) - B j i / Λ)
  have e1 : qd N (fun n m => k n * k m * cou (g n) (g m)) z = ∑ n ∈ range N, z n * k n * ∑ m ∈ range N, z m * k m * cou (g n) (g m) := by
    simp only [qd, mul_sum]; /-> ⊢ ∑ x ∈ range N, ∑ i ∈ range N, z x * (z i * (k x * k i * cou (g x) (g i))) = ∑ x ∈ range N, ∑ i ∈ range N, z x * k x * (z i * k i * cou (g x) (g i)) -/ exact sum_congr rfl fun _ _ => sum_congr rfl fun _ _ => by ring
  have e2 : ∀ i, ∑ m ∈ range N, z m * (w * (2 * (k m * cou (φ i) (gs (a m) (R m))) - ∑ j ∈ range M, B m j * cou (φ i) (φ j)) - B m i / Λ)
      = 2 * w * (∑ m ∈ range N, z m * k m * cou (φ i) (g m)) - w * (∑ j ∈ range M, v j * cou (φ i) (φ j)) - v i / Λ := by
    intro i
    --> i : ℕ
    have : ∑ j ∈ range M, v j * cou (φ i) (φ j) = ∑ m ∈ range N, z m * ∑ j ∈ range M, B m j * cou (φ i) (φ j) := by
      simp only [v, mul_sum, sum_mul, mul_assoc]; /-> ⊢ ∑ x ∈ range M, ∑ x_1 ∈ range N, z x_1 * (B x_1 x * cou (φ i) (φ x)) = ∑ x ∈ range N, ∑ i_1 ∈ range M, z x * (B x i_1 * cou (φ i) (φ i_1)) -/ exact sum_comm
    rw [this, mul_sum, mul_sum, sum_div, ← sum_sub_distrib, ← sum_sub_distrib]
    --> ⊢ … = ∑ x ∈ range N, (2 * w * (z x * k x * cou (φ i) (g x)) - w * (z x * ∑ j ∈ range M, B x j * cou (φ i) (φ j)) - z x * B x i / Λ)
    exact sum_congr rfl fun _ _ => by simp only [g]; /-> x✝ : x✝¹ ∈ range N  ⊢ z x✝¹ * (w * (2 * (k x✝¹ * cou (φ i) (gs (a x✝¹) (R x✝¹))) - ∑ j ∈ range M, B x✝¹ j * cou (φ i) (φ j)) - B x✝¹ i / Λ) = 2 * w * (z x✝¹ * k x✝¹ * cou (φ i) (gs (a x✝¹) (R x✝¹))) - w * (z x✝¹ * ∑ j ∈ range M, B x✝¹ j * cou (φ i) (φ j)) - z x✝¹ * B x✝¹ i / Λ -/ ring
  have e3 : ∑ n ∈ range N, z n * k n * dot (g n) d = ∑ n ∈ range N, z n ^ 2 := sum_congr rfl fun _ _ => by simp only [z]; /-> x✝ : x✝¹ ∈ range N  ⊢ k x✝¹ * dot (g x✝¹) d * k x✝¹ * dot (g x✝¹) d = (k x✝¹ * dot (g x✝¹) d) ^ 2 -/ ring
  simp only [e2] at s3
  --> s3 : 0 ≤ … + ∑ x ∈ range M, (∑ j ∈ range N, z j * B j x) * (2 * w * ∑ m ∈ range N, z m * k m * cou (φ x) (g m) - w * ∑ j ∈ range M, v j * cou (φ x) (φ j) - v x / Λ)
  have s4 : ∑ i ∈ range M, v i * (2 * w * (∑ m ∈ range N, z m * k m * cou (φ i) (g m)) - w * (∑ j ∈ range M, v j * cou (φ i) (φ j)) - v i / Λ)
      ≤ 2 * w * (∑ i ∈ range M, v i * ∑ m ∈ range N, z m * k m * cou (φ i) (g m)) - w * (∑ i ∈ range M, v i * ∑ j ∈ range M, v j * cou (φ i) (φ j))
      - 2 * (∑ i ∈ range M, v i * dot (φ i) d) + Λ * ∑ i ∈ range M, dot (φ i) d ^ 2 := by
    rw [mul_sum, mul_sum, mul_sum, mul_sum, ← sum_sub_distrib, ← sum_sub_distrib, ← sum_add_distrib]
    --> ⊢ … ≤ ∑ x ∈ range M, (2 * w * (v x * ∑ m ∈ range N, z m * k m * cou (φ x) (g m)) - w * (v x * ∑ j ∈ range M, v j * cou (φ x) (φ j)) - 2 * (v x * dot (φ x) d) + Λ * dot (φ x) d ^ 2)
    refine sum_le_sum fun i _ => ?_
    --> i : ℕ;  x✝ : i ∈ range M
    --> ⊢ … ≤ 2 * w * (v i * ∑ m ∈ range N, z m * k m * cou (φ i) (g m)) - w * (v i * ∑ j ∈ range M, v j * cou (φ i) (φ j)) - 2 * (v i * dot (φ i) d) + Λ * dot (φ i) d ^ 2
    have u : 0 ≤ (Λ * dot (φ i) d - v i) ^ 2 / Λ := by positivity
    have u' : (Λ * dot (φ i) d - v i) ^ 2 / Λ = Λ * dot (φ i) d ^ 2 - 2 * v i * dot (φ i) d + v i * (v i / Λ) := by field_simp; /-> ⊢ (Λ * dot (φ i) d - v i) ^ 2 = Λ * dot (φ i) d * (Λ * dot (φ i) d - v i * 2) + v i ^ 2 -/ ring
    linarith
  rw [e1] at s3
  --> s3 : 0 ≤ ∑ i ∈ range N, z i ^ 2 - w * ∑ n ∈ range N, z n * k n * ∑ m ∈ range N, z m * k m * cou (g n) (g m) + …
  linarith
end My
end
end

-- Module Rdm
section
noncomputable section
namespace My
open QM Finset Real Numerics
def s2 (M : ℕ) (f : ℕ → ℕ → ℝ) : ℝ := ∑ p ∈ range M, ∑ q ∈ range M, f p q
def s4 (M : ℕ) (f : ℕ → ℕ → ℕ → ℕ → ℝ) : ℝ :=
  ∑ p ∈ range M, ∑ q ∈ range M, ∑ r ∈ range M, ∑ s ∈ range M, f p q r s
variable {M : ℕ}
theorem s4_12 (f : ℕ → ℕ → ℕ → ℕ → ℝ) : s4 M f = s4 M fun p q r s => f q p r s := sum_comm
theorem s4_23 (f : ℕ → ℕ → ℕ → ℕ → ℝ) : s4 M f = s4 M fun p q r s => f p r q s :=
  sum_congr rfl fun _ _ => sum_comm
theorem s4_34 (f : ℕ → ℕ → ℕ → ℕ → ℝ) : s4 M f = s4 M fun p q r s => f p q s r :=
  sum_congr rfl fun _ _ => sum_congr rfl fun _ _ => sum_comm
theorem s4_congr {f g : ℕ → ℕ → ℕ → ℕ → ℝ} (h : ∀ p < M, ∀ q < M, ∀ r < M, ∀ s < M, f p q r s = g p q r s) :
    s4 M f = s4 M g :=
  sum_congr rfl fun _ a => sum_congr rfl fun _ b => sum_congr rfl fun _ c => sum_congr rfl fun _ d =>
    h _ (mem_range.1 a) _ (mem_range.1 b) _ (mem_range.1 c) _ (mem_range.1 d)
theorem s2_congr {f g : ℕ → ℕ → ℝ} (h : ∀ p < M, ∀ q < M, f p q = g p q) : s2 M f = s2 M g :=
  sum_congr rfl fun _ a => sum_congr rfl fun _ b => h _ (mem_range.1 a) _ (mem_range.1 b)
theorem s4_add (f g : ℕ → ℕ → ℕ → ℕ → ℝ) : s4 M f + s4 M g = s4 M fun p q r s => f p q r s + g p q r s := by
  simp only [s4, sum_add_distrib]
theorem s2_add (f g : ℕ → ℕ → ℝ) : s2 M f + s2 M g = s2 M fun p q => f p q + g p q := by
  simp only [s2, sum_add_distrib]
theorem s4_mul (c : ℝ) (f : ℕ → ℕ → ℕ → ℕ → ℝ) : c * s4 M f = s4 M fun p q r s => c * f p q r s := by
  simp only [s4, mul_sum]
theorem s2_mul (c : ℝ) (f : ℕ → ℕ → ℝ) : c * s2 M f = s2 M fun p q => c * f p q := by
  simp only [s2, mul_sum]
theorem s2_zero : (s2 M fun _ _ => 0) = 0 := by simp [s2]
theorem sum_dl {r : ℕ} (h : r ∈ range M) (f : ℕ → ℝ) : ∑ s ∈ range M, dl r s * f s = f r := by
  simp [dl, mem_range.1 h]
theorem dl_comm (p q : ℕ) : dl p q = dl q p := by simp [dl, eq_comm]
theorem s4_dl (f : ℕ → ℕ → ℕ → ℕ → ℝ) :
    (s4 M fun p q r s => dl r s * f p q r s) = s2 M fun p q => ∑ r ∈ range M, f p q r r :=
  sum_congr rfl fun _ _ => sum_congr rfl fun _ _ => sum_congr rfl fun _ h => sum_dl h _

def Pos4 (M : ℕ) (A : ℕ → ℕ → ℕ → ℕ → ℝ) (a : ℕ → ℕ → ℝ) (a0 : ℝ) : Prop :=
  ∀ (R : ℕ → ℕ → ℝ) (c : ℝ), 0 ≤ c ^ 2 * a0 + 2 * (s2 M fun p q => c * R p q * a p q) +
    s4 M fun p q r s => R p q * R r s * A p q r s
theorem pos_gram (v : ℕ → ℕ → Fock) (w : Fock) :
    Pos4 M (fun p q r s => inner ℝ (v p q) (v r s)) (fun p q => inner ℝ (v p q) w) (inner ℝ w w) := by
  intro R c
  --> R : ℕ → ℕ → ℝ;  c : ℝ
  --> ⊢ 0 ≤ (c ^ 2 * inner ℝ w w + 2 * s2 M fun p q => c * R p q * (fun p q => inner ℝ (v p q) w) p q) + s4 M fun p q r s => R p q * R r s * … p q r s
  set y := ∑ p ∈ range M, ∑ q ∈ range M, R p q • v p q with hy
  have h := real_inner_self_nonneg (x := y + c • w)
  --> h : 0 ≤ inner ℝ (y + c • w) (y + c • w)
  rw [real_inner_add_add_self] at h
  --> h : 0 ≤ inner ℝ y y + 2 * inner ℝ y (c • w) + inner ℝ (c • w) (c • w)
  have h1 : inner ℝ y y = s4 M fun p q r s => R p q * R r s * inner ℝ (v p q) (v r s) := by
    nth_rw 1 [hy]
    --> ⊢ inner ℝ (∑ p ∈ range M, ∑ q ∈ range M, R p q • v p q) y = …
    simp only [sum_inner, real_inner_smul_left]
    --> ⊢ ∑ x ∈ range M, ∑ x_1 ∈ range M, R x x_1 * inner ℝ (v x x_1) y = …
    simp only [hy, inner_sum, real_inner_smul_right, mul_sum, s4, mul_assoc]
  have h2 : inner ℝ y (c • w) = s2 M fun p q => c * R p q * inner ℝ (v p q) w := by
    rw [real_inner_smul_right]
    --> ⊢ c * inner ℝ y w = s2 M fun p q => c * R p q * inner ℝ (v p q) w
    simp only [hy, sum_inner, real_inner_smul_left, mul_sum, s2, mul_assoc]
  rw [h1, h2, real_inner_smul_left, real_inner_smul_right] at h
  --> h : 0 ≤ ((s4 M fun p q r s => R p q * R r s * inner ℝ (v p q) (v r s)) + 2 * s2 M fun p q => c * R p q * inner ℝ (v p q) w) + c * (c * inner ℝ w w)
  linarith
def Gr (M : ℕ) (Z : ℕ → ℕ → ℕ → ℕ → ℝ) (z : ℕ → ℕ → ℝ) (z0 : ℝ) : Prop :=
  ∀ A a a0, Pos4 M A a a0 → 0 ≤ z0 * a0 + 2 * (s2 M fun p q => z p q * a p q) +
    s4 M fun p q r s => Z p q r s * A p q r s
theorem s2_sum (n : ℕ) (f : ℕ → ℕ → ℕ → ℝ) :
    ∑ k ∈ range n, s2 M (f k) = s2 M fun p q => ∑ k ∈ range n, f k p q := by
  induction n with
  | zero => simp [s2]
  | succ n ih => simp only [sum_range_succ, ih, s2_add]
theorem s4_sum (n : ℕ) (f : ℕ → ℕ → ℕ → ℕ → ℕ → ℝ) :
    ∑ k ∈ range n, s4 M (f k) = s4 M fun p q r s => ∑ k ∈ range n, f k p q r s := by
  induction n with
  | zero => simp [s4]
  | succ n ih => simp only [sum_range_succ, ih, s4_add]
theorem gr_blk {nb : ℕ} {cl : ℕ → ℕ → ℕ} (h : ∀ p < M, ∀ q < M, cl p q < nb) (rk : ℕ → ℕ)
    (R : ℕ → ℕ → ℕ → ℝ) (c : ℕ → ℕ → ℝ) {Z : ℕ → ℕ → ℕ → ℕ → ℝ}
    (hZ : ∀ p < M, ∀ q < M, ∀ r < M, ∀ s < M,
      Z p q r s = if cl p q = cl r s then ∑ k ∈ range (rk (cl p q)), R p q k * R r s k else 0) :
    Gr M Z (fun p q => ∑ k ∈ range (rk (cl p q)), c (cl p q) k * R p q k)
      (∑ g ∈ range nb, ∑ k ∈ range (rk g), c g k ^ 2) := by
  intro A a a0 hA
  --> A : ℕ → ℕ → ℕ → ℕ → ℝ;  a : ℕ → ℕ → ℝ;  a0 : ℝ;  hA : Pos4 M A a a0
  --> ⊢ 0 ≤ (… * a0 + 2 * s2 M fun p q => (fun p q => ∑ k ∈ range (rk (cl p q)), c (cl p q) k * R p q k) p q * a p q) + s4 M fun p q r s => Z p q r s * A p q r s
  refine (sum_nonneg fun g (_ : g ∈ range nb) => sum_nonneg fun k (_ : k ∈ range (rk g)) =>
    hA (fun p q => if cl p q = g then R p q k else 0) (c g k)).trans_eq ?_
  --> ⊢ ∑ i ∈ range nb, ∑ i_1 ∈ range (rk i), ((c i i_1 ^ 2 * a0 + 2 * s2 M fun p q => (c i i_1 * if cl p q = i then R p q i_1 else 0) * a p q) + s4 M fun p q r s => ((if cl p q = i then R p q i_1 else 0) * if cl r s = i then R r s i_1 else 0) * A p q r s) = …
  simp only [sum_add_distrib, ← mul_sum, ← sum_mul, s2_sum, s4_sum]
  --> ⊢ (((∑ i ∈ range nb, ∑ i_1 ∈ range (rk i), c i i_1 ^ 2) * a0 + 2 * s2 M fun p q => (∑ i ∈ range nb, ∑ i_1 ∈ range (rk i), c i i_1 * if cl p q = i then R p q i_1 else 0) * a p q) + s4 M fun p q r s => (∑ i ∈ range nb, ∑ i_1 ∈ range (rk i), … * if cl r s = i then R r s i_1 else 0) * A p q r s) = (… + 2 * s2 M fun p q => (∑ k ∈ range (rk (cl p q)), c (cl p q) k * R p q k) * a p q) + …
  congr 1
  --> ⊢ ((∑ i ∈ range nb, ∑ i_1 ∈ range (rk i), c i i_1 ^ 2) * a0 + 2 * s2 M fun p q => (∑ i ∈ range nb, ∑ i_1 ∈ range (rk i), c i i_1 * if cl p q = i then R p q i_1 else 0) * a p q) = (∑ g ∈ range nb, ∑ k ∈ range (rk g), c g k ^ 2) * a0 + 2 * s2 M fun p q => (∑ k ∈ range (rk (cl p q)), c (cl p q) k * R p q k) * a p q
  · congr 2
    --> ⊢ (s2 M fun p q => (∑ i ∈ range nb, ∑ i_1 ∈ range (rk i), c i i_1 * if cl p q = i then R p q i_1 else 0) * a p q) = s2 M fun p q => (∑ k ∈ range (rk (cl p q)), c (cl p q) k * R p q k) * a p q
    refine s2_congr fun p hp q hq => ?_
    --> p : ℕ;  hp : p < M;  q : ℕ;  hq : q < M
    --> ⊢ (∑ i ∈ range nb, ∑ i_1 ∈ range (rk i), c i i_1 * if cl p q = i then R p q i_1 else 0) * a p q = (∑ k ∈ range (rk (cl p q)), c (cl p q) k * R p q k) * a p q
    rw [sum_eq_single_of_mem _ (mem_range.2 (h p hp q hq)) fun g _ hg => by simp [hg.symm]]
    --> ⊢ (∑ i ∈ range (rk (cl p q)), c (cl p q) i * if cl p q = cl p q then R p q i else 0) * a p q = …
    simp
  --> ⊢ (s4 M fun p q r s => (∑ i ∈ range nb, ∑ i_1 ∈ range (rk i), (if cl p q = i then R p q i_1 else 0) * if cl r s = i then R r s i_1 else 0) * A p q r s) = s4 M fun p q r s => Z p q r s * A p q r s
  · refine s4_congr fun p hp q hq r hr s hs => ?_
    --> p : ℕ;  hp : p < M;  q : ℕ;  hq : q < M;  r : ℕ;  hr : r < M;  s : ℕ;  hs : s < M
    --> ⊢ … = Z p q r s * A p q r s
    rw [sum_eq_single_of_mem _ (mem_range.2 (h p hp q hq)) fun g _ hg => by simp [hg.symm],
      hZ p hp q hq r hr s hs]
    --> ⊢ (∑ i ∈ range (rk (cl p q)), (if cl p q = cl p q then R p q i else 0) * if cl r s = cl p q then R r s i else 0) * A p q r s = (if cl p q = cl r s then ∑ k ∈ range (rk (cl p q)), R p q k * R r s k else 0) * A p q r s
    by_cases e : cl p q = cl r s
    --> e : cl p q = cl r s
    · simp [e]
    --> e : ¬cl p q = cl r s
    · simp [e, Ne.symm e]
theorem Gr.gram {Z z z0} (h : Gr M Z z z0) (v : ℕ → ℕ → Fock) :
    0 ≤ s4 M fun p q r s => Z p q r s * inner ℝ (v p q) (v r s) := by
  simpa [s2_zero] using h _ _ _ (pos_gram v 0)

abbrev SO := SpinOrbitals (· % 2) (spinCount 14 7)
def md (p σ : ℕ) : ℕ := 2 * p + σ
theorem md_mod {σ : ℕ} (p : ℕ) (h : σ < 2) : md p σ % 2 = σ := by unfold md; /-> ⊢ (2 * p + σ) % 2 = σ -/ omega
theorem md_div {σ : ℕ} (p : ℕ) (h : σ < 2) : md p σ / 2 = p := by unfold md; /-> ⊢ (2 * p + σ) / 2 = p -/ omega
theorem md_same (p q σ : ℕ) : SpinOrbitals.δ (md p σ) (md q σ) = dl p q := by
  simp [SpinOrbitals.δ, dl, md]
theorem md01 (p q : ℕ) : SpinOrbitals.δ (md p 0) (md q 1) = 0 := if_neg (by unfold md; omega)
theorem md10 (p q : ℕ) : SpinOrbitals.δ (md p 1) (md q 0) = 0 := if_neg (by unfold md; omega)
variable (m : SO)
def g1 (p q : ℕ) : ℝ := m.γ (md p 0) (md q 0) + m.γ (md p 1) (md q 1)
def g2 (p q r s : ℕ) : ℝ := m.Γ (md p 0) (md q 0) (md r 0) (md s 0) + m.Γ (md p 0) (md q 1) (md r 0) (md s 1) +
  (m.Γ (md p 1) (md q 0) (md r 1) (md s 0) + m.Γ (md p 1) (md q 1) (md r 1) (md s 1))
theorem Γx (p q r s : ℕ) : m.Γ p q r s = m.Γ q p s r := by
  rw [m.Γ_swap_left p q, m.Γ_swap_right q p s r]
theorem g2x (p q r s : ℕ) : g2 m p q r s = g2 m q p s r := by
  simp only [g2, Γx m (md p _) (md q _)]; ring
def ex (p σ q τ : ℕ) : Fock := m.c (md p σ) (m.a (md q τ) m.Ψ)
theorem idS (p q r s : ℕ) : inner ℝ (ex m p 0 q 0 + ex m p 1 q 1) (ex m r 0 s 0 + ex m r 1 s 1) =
    dl p r * g1 m q s + g2 m q r p s := by
  simp only [ex, inner_add_left, inner_add_right, m.G, md_same, md01, md10, g1, g2,
    m.Γ_swap_right _ _ (md p _) (md s _)]
  ring
theorem idS1 (p q : ℕ) : inner ℝ (ex m p 0 q 0 + ex m p 1 q 1) m.Ψ = g1 m p q := by
  simp only [ex, inner_add_left, m.adjoint, g1, SpinOrbitals.γ, real_inner_comm (m.a (md p _) _)]
theorem idT (p q r s : ℕ) : 1 / 2 * inner ℝ (ex m p 0 q 0 - ex m p 1 q 1) (ex m r 0 s 0 - ex m r 1 s 1) +
    inner ℝ (ex m p 0 q 1) (ex m r 0 s 1) + inner ℝ (ex m p 1 q 0) (ex m r 1 s 0) =
    3 / 2 * dl p r * g1 m q s - g2 m q r s p - g2 m q r p s / 2 := by
  simp only [ex, inner_sub_left, inner_sub_right, m.G, md_same, md01, md10, g1, g2,
    m.Γ_swap_right _ _ (md p _) (md s _)]
  ring
def cc (p σ q τ : ℕ) : Fock := m.c (md p σ) (m.c (md q τ) m.Ψ)
theorem idQ (p q r s : ℕ) : inner ℝ (cc m p 0 q 0) (cc m r 0 s 0) + inner ℝ (cc m p 0 q 1) (cc m r 0 s 1) +
    inner ℝ (cc m p 1 q 0) (cc m r 1 s 0) + inner ℝ (cc m p 1 q 1) (cc m r 1 s 1) =
    g2 m p q r s + 4 * dl p r * dl q s - 2 * dl p s * dl q r - 2 * dl p r * g1 m q s -
      2 * dl q s * g1 m p r + dl p s * g1 m q r + dl q r * g1 m p s := by
  simp only [cc, m.Q, md_same, md01, md10, g1, g2, m.Γ_comm (md r _) (md s _) (md p _) (md q _),
    m.γ_comm (md s _) (md q _), m.γ_comm (md s _) (md p _), m.γ_comm (md r _) (md q _), m.γ_comm (md r _) (md p _)]
  ring
theorem psd_s2 {A B : ℕ → ℕ → ℝ} (hA : psd M A) (hB : psd M B) (hs : ∀ p q, B p q = B q p) :
    0 ≤ s2 M fun p q => A p q * B p q := by
  exact psd_trace hA hB fun p _ q _ => hs p q
theorem g1_comm (p q : ℕ) : g1 m p q = g1 m q p := by
  simp only [g1, m.γ_comm (md p _) (md q _)]
theorem g2_comm (p q r s : ℕ) : g2 m p q r s = g2 m r s p q := by
  simp only [g2, m.Γ_comm (md r _) (md s _) (md p _) (md q _)]
theorem psd_g : psd M (g1 m) := psd_add (Fock.psd_inner _ _) (Fock.psd_inner _ _)
theorem psd_h : psd M fun p q => 2 * dl p q - g1 m p q := by
  convert psd_add (Fock.psd_inner M fun p => m.c (md p 0) m.Ψ) (Fock.psd_inner M fun p => m.c (md p 1) m.Ψ)
    using 3 with p q
  --> p q : ℕ
  --> ⊢ 2 * dl p q - g1 m p q = inner ℝ ((m.c (md p 0)) m.Ψ) ((m.c (md q 0)) m.Ψ) + inner ℝ ((m.c (md p 1)) m.Ψ) ((m.c (md q 1)) m.Ψ)
  rw [g1_comm]
  --> ⊢ 2 * dl p q - g1 m q p = …
  simp only [m.inner_c, m.normal, md_same, g1, SpinOrbitals.γ]; /-> ⊢ 2 * dl p q - (inner ℝ ((m.a (md q 0)) m.Ψ) ((m.a (md p 0)) m.Ψ) + inner ℝ ((m.a (md q 1)) m.Ψ) ((m.a (md p 1)) m.Ψ)) = dl p q * 1 - inner ℝ ((m.a (md q 0)) m.Ψ) ((m.a (md p 0)) m.Ψ) + (dl p q * 1 - inner ℝ ((m.a (md q 1)) m.Ψ) ((m.a (md p 1)) m.Ψ)) -/ ring
theorem psd_c : psd M fun p r => 13 * g1 m p r - ∑ q ∈ range M, g2 m p q r q := by
  have h (σ τ : ℕ) (hσ : σ < 2) (hτ : τ < 2) : psd M fun p r => (7 - dl σ τ) * m.γ (md p σ) (md r σ) -
      ∑ q ∈ range M, m.Γ (md p σ) (md q τ) (md r σ) (md q τ) := by
    have := m.psd_contraction τ (I := (range M).image (md · τ)) (by simp [md_mod _ hτ]) M (md · σ)
    --> this : psd M fun i j => (↑(spinCount 14 7 τ) - SpinOrbitals.δ (md j σ % 2) τ) * SpinOrbitals.γ m (md i σ) (md j σ) - ∑ r ∈ image (fun x => md x τ) (range M), SpinOrbitals.Γ m (md i σ) r (md j σ) r
    convert this using 3 with p r
    --> p r : ℕ
    --> ⊢ … = (↑(spinCount 14 7 τ) - SpinOrbitals.δ (md r σ % 2) τ) * SpinOrbitals.γ m (md p σ) (md r σ) - ∑ r_1 ∈ image (fun x => md x τ) (range M), SpinOrbitals.Γ m (md p σ) r_1 (md r σ) r_1
    rw [sum_image (by intro a _ b _ e; simp only [md] at e; omega), md_mod _ hσ]
    --> ⊢ … = (↑(spinCount 14 7 τ) - SpinOrbitals.δ σ τ) * SpinOrbitals.γ m (md p σ) (md r σ) - ∑ x ∈ range M, SpinOrbitals.Γ m (md p σ) (md x τ) (md r σ) (md x τ)
    congr 3
    --> ⊢ 7 = ↑(spinCount 14 7 τ)
    interval_cases τ <;> simp [spinCount]
  convert psd_add (psd_add (h 0 0 (by simp) (by simp)) (h 0 1 (by simp) (by simp)))
    (psd_add (h 1 0 (by simp) (by simp)) (h 1 1 (by simp) (by simp))) using 3 with p r
  --> p r : ℕ  ⊢ (long)
  simp [g1, g2, sum_add_distrib, dl]; ring

theorem cert {ZS ZT ZA ZB : ℕ → ℕ → ℕ → ℕ → ℝ} {z zt za zb Zc Zh h : ℕ → ℕ → ℝ} {z0 t0 a0 b0 : ℝ}
    (hS : Gr M ZS z z0) (hT : Gr M ZT zt t0) (hA : Gr M ZA za a0) (hB : Gr M ZB zb b0)
    (hc : psd M Zc) (hh : psd M Zh) (ZQ : ℕ → ℕ → ℕ → ℕ → ℝ) (hZ : ∀ p q r s, ZQ p q r s = ZA p q r s + ZB p q r s)
    (hg : psd M fun a b => h a b - 2 * z a b - 13 * Zc a b + Zh a b - ∑ p ∈ range M,
      (ZS p a p b + 3 / 2 * ZT p a p b - 2 * ZQ p a p b - 2 * ZQ a p b p + ZQ p a b p + ZQ a p p b)) :
    -(z0 + (s2 M fun p q => 4 * ZQ p q p q - 2 * ZQ p q q p + 2 * dl p q * Zh p q)) ≤
      (s2 M fun p q => h p q * g1 m p q) + s4 M fun a b c d =>
        (ZS c a b d - ZT c a b d / 2 - ZT d a b c + ZQ a b c d - dl b d * Zc a c) * g2 m a b c d := by
  have S := hS _ _ _ (pos_gram (fun p q => ex m p 0 q 0 + ex m p 1 q 1) m.Ψ)
  --> S : 0 ≤ (z0 * inner ℝ m.Ψ m.Ψ + 2 * s2 M fun p q => z p q * inner ℝ (ex m p 0 q 0 + ex m p 1 q 1) m.Ψ) + s4 M fun p q r s => ZS p q r s * inner ℝ (ex m p 0 q 0 + ex m p 1 q 1) (ex m r 0 s 0 + ex m r 1 s 1)
  simp only [idS, idS1, m.normal] at S
  --> S : 0 ≤ (z0 * 1 + 2 * s2 M fun p q => z p q * g1 m p q) + s4 M fun p q r s => ZS p q r s * (dl p r * g1 m q s + g2 m q r p s)
  have T := add_nonneg (add_nonneg (mul_nonneg (by norm_num : (0:ℝ) ≤ 1 / 2)
    (hT.gram fun p q => ex m p 0 q 0 - ex m p 1 q 1)) (hT.gram fun p q => ex m p 0 q 1))
    (hT.gram fun p q => ex m p 1 q 0)
  --> T : 0 ≤ ((1 / 2 * s4 M fun p q r s => ZT p q r s * inner ℝ (ex m p 0 q 0 - ex m p 1 q 1) (ex m r 0 s 0 - ex m r 1 s 1)) + s4 M fun p q r s => ZT p q r s * inner ℝ (ex m p 0 q 1) (ex m r 0 s 1)) + s4 M fun p q r s => ZT p q r s * inner ℝ (ex m p 1 q 0) (ex m r 1 s 0)
  simp only [s4_mul, s4_add, mul_left_comm (1 / 2 : ℝ) (ZT _ _ _ _), ← mul_add, idT] at T
  --> T : 0 ≤ s4 M fun p q r s => ZT p q r s * (3 / 2 * dl p r * g1 m q s - g2 m q r s p - g2 m q r p s / 2)
  have q (σ τ : ℕ) := add_nonneg (hA.gram fun p q => cc m p σ q τ) (hB.gram fun p q => cc m p σ q τ)
  --> q : ∀ (σ τ : ℕ), 0 ≤ (s4 M fun p q r s => ZA p q r s * inner ℝ (cc m p σ q τ) (cc m r σ s τ)) + s4 M fun p q r s => ZB p q r s * inner ℝ (cc m p σ q τ) (cc m r σ s τ)
  simp only [s4_add, ← add_mul, ← hZ] at q
  --> q : ∀ (σ τ : ℕ), 0 ≤ s4 M fun p q r s => ZQ p q r s * inner ℝ (cc m p σ q τ) (cc m r σ s τ)
  have Q := add_nonneg (add_nonneg (add_nonneg (q 0 0) (q 0 1)) (q 1 0)) (q 1 1)
  --> Q : 0 ≤ (((s4 M fun p q r s => ZQ p q r s * inner ℝ (cc m p 0 q 0) (cc m r 0 s 0)) + s4 M fun p q r s => ZQ p q r s * inner ℝ (cc m p 0 q 1) (cc m r 0 s 1)) + s4 M fun p q r s => ZQ p q r s * inner ℝ (cc m p 1 q 0) (cc m r 1 s 0)) + s4 M fun p q r s => ZQ p q r s * inner ℝ (cc m p 1 q 1) (cc m r 1 s 1)
  simp only [s4_add, ← mul_add, idQ] at Q
  --> Q : 0 ≤ s4 M fun p q r s => ZQ p q r s * (g2 m p q r s + 4 * dl p r * dl q s - 2 * dl p s * dl q r - 2 * dl p r * g1 m q s - 2 * dl q s * g1 m p r + dl p s * g1 m q r + dl q r * g1 m p s)
  have C := psd_s2 hc (psd_c m) fun p r => by simp only [g1_comm m p r, g2_comm m p _ r]
  --> C : 0 ≤ s2 M fun p q => Zc p q * (13 * g1 m p q - ∑ q_1 ∈ range M, g2 m p q_1 q q_1)
  have H := psd_s2 hh (psd_h m) fun p r => by rw [g1_comm m p r, dl_comm]
  --> H : 0 ≤ s2 M fun p q => Zh p q * (2 * dl p q - g1 m p q)
  have G := psd_s2 hg (psd_g m) (g1_comm m)
  --> G : 0 ≤ s2 M fun p q => (h p q - 2 * z p q - 13 * Zc p q + Zh p q - ∑ p_1 ∈ range M, (ZS p_1 p p_1 q + 3 / 2 * ZT p_1 p p_1 q - 2 * ZQ p_1 p p_1 q - 2 * ZQ p p_1 q p_1 + ZQ p_1 p q p_1 + ZQ p p_1 p_1 q)) * g1 m p q
  have e1 := (s4_12 (M := M) fun p q r s => (ZS p q r s - ZT p q r s / 2) * g2 m q r p s).trans (s4_23 _)
  --> e1 : (s4 M fun p q r s => (ZS p q r s - ZT p q r s / 2) * g2 m q r p s) = s4 M fun p q r s => (ZS r p q s - ZT r p q s / 2) * g2 m p q r s
  have e2 := ((s4_12 (M := M) fun p q r s => -ZT p q r s * g2 m q r s p).trans (s4_23 _)).trans (s4_34 _)
  --> e2 : (s4 M fun p q r s => -ZT p q r s * g2 m q r s p) = s4 M fun p q r s => -ZT s p q r * g2 m p q r s
  have d14 (f : ℕ → ℕ → ℕ → ℕ → ℝ) := ((s4_12 (M := M) fun p q r s => dl p s * f p q r s).trans (s4_23 _)).trans (s4_dl _)
  --> d14 : ∀ (f : ℕ → ℕ → ℕ → ℕ → ℝ), (s4 M fun p q r s => dl p s * f p q r s) = s2 M fun p q => ∑ r ∈ range M, f r p q r
  have d24 (f : ℕ → ℕ → ℕ → ℕ → ℝ) := (s4_23 (M := M) fun p q r s => dl q s * f p q r s).trans (s4_dl _)
  --> d24 : ∀ (f : ℕ → ℕ → ℕ → ℕ → ℝ), (s4 M fun p q r s => dl q s * f p q r s) = s2 M fun p q => ∑ r ∈ range M, f p r q r
  have d13 (f : ℕ → ℕ → ℕ → ℕ → ℝ) := (s4_34 (M := M) fun p q r s => dl p r * f p q r s).trans (d14 _)
  --> d13 : ∀ (f : ℕ → ℕ → ℕ → ℕ → ℝ), (s4 M fun p q r s => dl p r * f p q r s) = s2 M fun p q => ∑ r ∈ range M, f r p r q
  have d23 (f : ℕ → ℕ → ℕ → ℕ → ℝ) := (s4_34 (M := M) fun p q r s => dl q r * f p q r s).trans (d24 _)
  --> d23 : ∀ (f : ℕ → ℕ → ℕ → ℕ → ℝ), (s4 M fun p q r s => dl q r * f p q r s) = s2 M fun p q => ∑ r ∈ range M, f p r r q
  have e3 := d13 fun p q r s => (ZS p q r s + 3 / 2 * ZT p q r s - 2 * ZQ p q r s) * g1 m q s
  --> e3 : (s4 M fun p q r s => dl p r * ((ZS p q r s + 3 / 2 * ZT p q r s - 2 * ZQ p q r s) * g1 m q s)) = s2 M fun p q => ∑ r ∈ range M, (ZS r p r q + 3 / 2 * ZT r p r q - 2 * ZQ r p r q) * g1 m p q
  have e4 := d24 fun p q r s => -2 * ZQ p q r s * g1 m p r + Zc p r * g2 m p q r s
  --> e4 : (s4 M fun p q r s => dl q s * (-2 * ZQ p q r s * g1 m p r + Zc p r * g2 m p q r s)) = s2 M fun p q => ∑ r ∈ range M, (-2 * ZQ p r q r * g1 m p q + Zc p q * g2 m p r q r)
  have e5 := d14 fun p q r s => ZQ p q r s * g1 m q r
  --> e5 : (s4 M fun p q r s => dl p s * (ZQ p q r s * g1 m q r)) = s2 M fun p q => ∑ r ∈ range M, ZQ r p q r * g1 m p q
  have e6 := d23 fun p q r s => ZQ p q r s * g1 m p s
  --> e6 : (s4 M fun p q r s => dl q r * (ZQ p q r s * g1 m p s)) = s2 M fun p q => ∑ r ∈ range M, ZQ p r r q * g1 m p q
  have e7 : (s4 M fun p q r s => dl q s * (dl p r * (4 * ZQ p q r s)) - dl p s * (dl q r * (2 * ZQ p q r s))) =
      s2 M fun p q => 4 * ZQ p q p q - 2 * ZQ p q q p :=
    sum_congr rfl fun p hp => sum_congr rfl fun q hq => by
      --> p : ℕ;  hp : p ∈ range M;  q : ℕ;  hq : q ∈ range M
      --> ⊢ ∑ r ∈ range M, ∑ s ∈ range M, (fun p q r s => dl q s * (dl p r * (4 * ZQ p q r s)) - dl p s * (dl q r * (2 * ZQ p q r s))) p q r s = (fun p q => 4 * ZQ p q p q - 2 * ZQ p q q p) p q
      simp only [sum_sub_distrib, sum_dl hp, sum_dl hq]
  have e8 := Eq.refl (s4 M fun a b c d => (ZQ a b c d - dl b d * Zc a c) * g2 m a b c d)
  --> e8 : (s4 M fun a b c d => (ZQ a b c d - dl b d * Zc a c) * g2 m a b c d) = s4 M fun a b c d => (ZQ a b c d - dl b d * Zc a c) * g2 m a b c d
  have E1 := congr($e1 + $e2 + $e8)
  --> E1 : (((s4 M fun p q r s => (ZS p q r s - ZT p q r s / 2) * g2 m q r p s) + s4 M fun p q r s => -ZT p q r s * g2 m q r s p) + s4 M fun a b c d => (ZQ a b c d - dl b d * Zc a c) * g2 m a b c d) = ((s4 M fun p q r s => (ZS r p q s - ZT r p q s / 2) * g2 m p q r s) + s4 M fun p q r s => -ZT s p q r * g2 m p q r s) + s4 M fun a b c d => (ZQ a b c d - dl b d * Zc a c) * g2 m a b c d
  have E2 := congr($e3 + $e4 + $e5 + $e6 + $e7)
  simp only [s4_add, s2_add] at E1 E2
  --> E1 : (s4 M fun p q r s => … + -ZT p q r s * g2 m q r s p + (ZQ p q r s - dl q s * Zc p r) * g2 m p q r s) = s4 M fun p q r s => … + -ZT s p q r * g2 m p q r s + (ZQ p q r s - dl q s * Zc p r) * g2 m p q r s
  have key {a b c x y u v z1 z2 k1 k2 k3 k l w : ℝ} (S : 0 ≤ z1 * 1 + 2 * z2 + a) (T : 0 ≤ b) (Q : 0 ≤ c)
      (E1 : x = y) (E2 : u = v) (C : 0 ≤ k1) (H : 0 ≤ k2) (G : 0 ≤ k3) (h1 : a + b + c = x + u) (h2 : y = w)
      (h3 : 2 * z2 + v + k1 + k2 + k3 = k + l) : -(z1 + k) ≤ l + w := by
    linear_combination S + T + Q + E1 + E2 + C + H + G + h1 + h2 + h3
  refine key S T Q E1 E2 C H G ?_ ?_ ?_
  · simp only [s4_add]; exact s4_congr fun _ _ _ _ _ _ _ _ => by ring
  --> ⊢ (s4 M fun p q r s => (ZS r p q s - ZT r p q s / 2) * g2 m p q r s + -ZT s p q r * g2 m p q r s + (ZQ p q r s - dl q s * Zc p r) * g2 m p q r s) = …
  · exact s4_congr fun _ _ _ _ _ _ _ _ => by ring
  · simp only [s2_mul, s2_add]
    refine s2_congr fun _ _ _ _ => ?_
    --> x✝² : x✝³ < M;  x✝ : x✝¹ < M  ⊢ (long)
    simp only [sum_add_distrib, sum_sub_distrib, ← sum_mul, ← mul_sum]
    ring
end My
end
end

-- Module Many
section
noncomputable section
namespace My
open QM Finset Real Numerics

def rg (n : ℕ) (c a : ℕ → ℝ) (s : ℝ) : ℝ := ∑ j ∈ range n, c j * exp (-a j * s)

def pr2 (φ : ℕ → Space → ℝ) (u : Config 2 → ℝ) (a b : ℕ) : ℝ := ∫ y, φ a (y 0) * φ b (y 1) * u y

def Two (M : ℕ) (φ : ℕ → Space → ℝ) (X : ℕ → ℕ → ℕ → ℕ → ℝ) (w : ℝ → ℝ) : Prop :=
  ∀ u : Config 2 → ℝ, Test u →
    s4 M (fun a b c d => X a b c d * (pr2 φ u a b * pr2 φ u c d)) ≤ ∫ y, w ‖y 0 - y 1‖ * u y ^ 2

lemma many_rdm {M : ℕ} {φ : ℕ → Space → ℝ} (hφ : ∀ i < M, Rapid (φ i))
    (hS : psd M fun p q => dl p q - dot (φ p) (φ q)) {ψ : Config 14 → ℝ} (hT : Test ψ)
    (hP : Pauli 7 ψ) (h1 : ∫ x, ψ x ^ 2 = 1) : ∃ m : SO,
    (∀ p < M, ∀ q < M, g1 m p q = spinRdm₁ 7 ψ 0 (φ p) (φ q) + spinRdm₁ 7 ψ 1 (φ p) (φ q)) ∧
    ∀ p < M, ∀ q < M, ∀ r < M, ∀ s < M, g2 m p q r s =
      ∑ σ ∈ range 2, ∑ τ ∈ range 2, spinRdm₂ 7 ψ σ τ (φ p) (φ q) (φ r) (φ s) := by
  have ev : ∀ (M : ℕ) (f : ℕ → ℝ), ∑ i ∈ range (2 * M), f i = ∑ p ∈ range M, (f (md p 0) + f (md p 1)) := by
    intro M f
    --> hφ : ∀ i < M✝, Rapid (φ i);  hS : psd M✝ fun p q => dl p q - dot (φ p) (φ q);  f : ℕ → ℝ
    induction M with
    --> hφ : ∀ i < M, Rapid (φ i);  hS : psd M fun p q => dl p q - dot (φ p) (φ q)
    --> ⊢ ∑ i ∈ range (2 * 0), f i = ∑ p ∈ range 0, (f (md p 0) + f (md p 1))
    | zero => simp
    --> hφ : ∀ i < M, Rapid (φ i);  hS : psd M fun p q => dl p q - dot (φ p) (φ q);  n : ℕ
    --> ih : ∑ i ∈ range (2 * n), f i = ∑ p ∈ range n, (f (md p 0) + f (md p 1))
    --> ⊢ ∑ i ∈ range (2 * (n + 1)), f i = ∑ p ∈ range (n + 1), (f (md p 0) + f (md p 1))
    | succ n ih => rw [Nat.mul_succ, sum_range_succ, sum_range_succ, sum_range_succ, ih]; /-> ⊢ ∑ p ∈ range n, (f (md p 0) + f (md p 1)) + f (2 * n) + f (2 * n + 1) = ∑ x ∈ range n, (f (md x 0) + f (md x 1)) + (f (md n 0) + f (md n 1)) -/ simp [md, add_assoc]
  have z2 : 0 < 2 := by norm_num
  have o2 : 1 < 2 := by norm_num
  obtain ⟨m, ha, hb⟩ := exists_spinOrbitals (N := 14) (up := 7) (ψ := ψ) (n := 2 * M) (· % 2) (f := fun n => φ (n / 2))
    (by norm_num) hP hT.rapid h1 (fun p hp => hφ _ (by omega)) (by
      --> ⊢ psd (2 * M) fun p q => SpinOrbitals.δ p q - SpinOrbitals.δ (p % 2) (q % 2) * ∫ (y : Space), φ (p / 2) y * φ (q / 2) y
      intro x
      refine (add_nonneg (hS fun p => x (md p 0)) (hS fun p => x (md p 1))).trans (le_of_eq ?_)
      --> ⊢ ∑ i ∈ range M, ∑ j ∈ range M, x (md i 0) * (fun p q => dl p q - dot (φ p) (φ q)) i j * x (md j 0) + ∑ i ∈ range M, ∑ j ∈ range M, x (md i 1) * (fun p q => dl p q - dot (φ p) (φ q)) i j * x (md j 1) = …
      simp only [ev, ← sum_add_distrib]
      refine sum_congr rfl fun p _ => sum_congr rfl fun q _ => ?_
      --> p : ℕ;  x✝¹ : p ∈ range M;  q : ℕ;  x✝ : q ∈ range M  ⊢ (long)
      simp only [md_mod _ z2, md_mod _ o2, md_div _ z2, md_div _ o2, md_same, md01, md10]
      simp [SpinOrbitals.δ, dot])
  --> m : SpinOrbitals (fun x => x % 2) (spinCount 14 7)
  --> ha : ∀ p < 2 * M, ∀ q < 2 * M, p % 2 = q % 2 → m.γ p q = spinRdm₁ 7 ψ (p % 2) (φ (p / 2)) (φ (q / 2))
  --> hb : ∀ p < 2 * M, ∀ q < 2 * M, ∀ r < 2 * M, ∀ s < 2 * M, p % 2 = r % 2 → q % 2 = s % 2 → m.Γ p q r s = spinRdm₂ 7 ψ (p % 2) (q % 2) (φ (p / 2)) (φ (q / 2)) (φ (r / 2)) (φ (s / 2))
  have lt : ∀ p < M, ∀ σ < 2, md p σ < 2 * M := by intro p hp σ hσ; unfold md; /-> p : ℕ;  hp : p < M;  σ : ℕ;  hσ : σ < 2  ⊢ 2 * p + σ < 2 * M -/ omega
  refine ⟨m, fun p hp q hq => ?_, fun p hp q hq r hr s hs => ?_⟩
  --> p : ℕ;  hp : p < M;  q : ℕ;  hq : q < M
  --> ⊢ g1 m p q = spinRdm₁ 7 ψ 0 (φ p) (φ q) + spinRdm₁ 7 ψ 1 (φ p) (φ q)
  · have : ∀ σ < 2, m.γ (md p σ) (md q σ) = spinRdm₁ 7 ψ σ (φ p) (φ q) := fun σ hσ => by
      --> σ : ℕ;  hσ : σ < 2  ⊢ m.γ (md p σ) (md q σ) = spinRdm₁ 7 ψ σ (φ p) (φ q)
      rw [ha _ (lt p hp σ hσ) _ (lt q hq σ hσ) (by simp only [md_mod _ hσ])]
      --> ⊢ spinRdm₁ 7 ψ (md p σ % 2) (φ (md p σ / 2)) (φ (md q σ / 2)) = spinRdm₁ 7 ψ σ (φ p) (φ q)
      simp only [md_mod _ hσ, md_div _ hσ]
    rw [g1, this 0 z2, this 1 o2]
  --> p : ℕ;  hp : p < M;  q : ℕ;  hq : q < M;  r : ℕ;  hr : r < M;  s : ℕ;  hs : s < M
  · have : ∀ σ < 2, ∀ τ < 2, m.Γ (md p σ) (md q τ) (md r σ) (md s τ) = spinRdm₂ 7 ψ σ τ (φ p) (φ q) (φ r) (φ s) := fun σ hσ τ hτ => by
      --> σ : ℕ;  hσ : σ < 2;  τ : ℕ;  hτ : τ < 2
      --> ⊢ m.Γ (md p σ) (md q τ) (md r σ) (md s τ) = spinRdm₂ 7 ψ σ τ (φ p) (φ q) (φ r) (φ s)
      rw [hb _ (lt p hp σ hσ) _ (lt q hq τ hτ) _ (lt r hr σ hσ) _ (lt s hs τ hτ) (by simp only [md_mod _ hσ]) (by simp only [md_mod _ hτ])]
      --> ⊢ spinRdm₂ 7 ψ (md p σ % 2) (md q τ % 2) (φ (md p σ / 2)) (φ (md q τ / 2)) (φ (md r σ / 2)) (φ (md s τ / 2)) = …
      simp only [md_mod _ hσ, md_div _ hσ, md_mod _ hτ, md_div _ hτ]
    rw [g2, this 0 z2 0 z2, this 0 z2 1 o2, this 1 o2 0 z2, this 1 o2 1 o2]
    --> ⊢ spinRdm₂ 7 ψ 0 0 (φ p) (φ q) (φ r) (φ s) + spinRdm₂ 7 ψ 0 1 (φ p) (φ q) (φ r) (φ s) + (spinRdm₂ 7 ψ 1 0 (φ p) (φ q) (φ r) (φ s) + spinRdm₂ 7 ψ 1 1 (φ p) (φ q) (φ r) (φ s)) = …
    simp [sum_range_succ]

lemma energy_split {N up : ℕ} (l : List (ℝ × Space)) {ψ : Config N → ℝ} (hT : Trial ψ) :
    (molecule N up l).energy ψ = ∑ i, (∫ x, gradSqOf i ψ x) / 2 + ∫ x, (molecule N up l).potential x * ψ x ^ 2 := by
  have hg : ∀ i, Integrable fun x => gradSqOf i ψ x / 2 := fun i => by unfold gradSqOf; /-> i : Fin N  ⊢ Integrable (fun x => (∑ k, pd (unitOf i k) ψ x ^ 2) / 2) volume -/ fun_prop
  have hw := (regular_molecule N up l).weight
  --> hw : Weight (molecule N up l).potential
  unfold Particles.energy
  --> ⊢ ∫ (x : Fin N → Space), kinetic (molecule N up l).mass ψ x + … = ∑ i, (∫ (x : Config N), gradSqOf i ψ x) / 2 + ∫ (x : Fin N → Space), (molecule N up l).potential x * ψ x ^ 2
  have : ∀ x, kinetic (molecule N up l).mass ψ x = ∑ i, gradSqOf i ψ x / 2 := fun x => by
    --> x : Fin N → Space  ⊢ kinetic (molecule N up l).mass ψ x = ∑ i, gradSqOf i ψ x / 2
    rw [kinetic_eq]; /-> ⊢ ∑ i, gradSqOf i ψ x / (2 * (molecule N up l).mass i) = ∑ i, gradSqOf i ψ x / 2 -/ simp [molecule]
  simp only [this]
  --> ⊢ ∫ (x : Fin N → Space), ∑ i, gradSqOf i ψ x / 2 + … = …
  rw [integral_add (integrable_finset_sum _ fun i _ => hg i) (by fun_prop), integral_finset_sum _ fun i _ => hg i]
  --> ⊢ ∑ i, ∫ (a : Config N), gradSqOf i ψ a / 2 ∂volume + ∫ (a : Config N), (molecule N up l).potential a * ψ a ^ 2 ∂volume = …
  simp only [integral_div]

theorem many {M : ℕ} {φ : ℕ → Space → ℝ} (l : List (ℝ × Space)) {v : Space → ℝ} {w : ℝ → ℝ} {C0 e E0 : ℝ}
    {h : ℕ → ℕ → ℝ} {X : ℕ → ℕ → ℕ → ℕ → ℝ}
    (hφ : ∀ i < M, Rapid (φ i)) (hS : psd M fun p q => dl p q - dot (φ p) (φ q)) (hv : Weight v)
    (hw : Weight fun x : Space => w ‖x‖)
    (hp : ∀ x : Config 14, C0 + ∑ i, (v (x i) + ∑ j ∈ Iio i, w ‖x i - x j‖) ≤ (molecule 14 7 l).potential x)
    (h1 : ∀ u, Test u → e * (∫ y, u y ^ 2) + qd M h (fun i => dot (φ i) u) ≤ form₁ v u u)
    (h2 : Two M φ (fun a b c d => X a b c d + X b a d c) w)
    (hc : ∀ m : SO, E0 ≤ s2 M (fun a b => h a b * g1 m a b) + s4 M fun a b c d => X a b c d * g2 m a b c d) :
    C0 + 14 * e + E0 ≤ (molecule 14 7 l).groundEnergy := by
  rw [(regular_molecule 14 7 l).le_groundEnergy_iff_states]
  --> ⊢ ∀ (ψ : (Fin 14 → Space) → ℝ), (molecule 14 7 l).IsState ψ → C0 + 14 * e + E0 ≤ (molecule 14 7 l).energy ψ
  rintro ψ ⟨c1, c2, hP, hn⟩
  --> ψ : (Fin 14 → Space) → ℝ;  c1 : ContDiff ℝ (↑⊤) ψ;  c2 : HasCompactSupport ψ
  --> hP : (molecule 14 7 l).Allowed ψ;  hn : ∫ (x : Fin 14 → Space), ψ x ^ 2 = 1
  have hT : Test ψ := ⟨c1, c2⟩
  obtain ⟨m, ha, hb⟩ := many_rdm hφ hS hT hP hn
  --> m : SO;  ha : ∀ p < M, ∀ q < M, g1 m p q = spinRdm₁ 7 ψ 0 (φ p) (φ q) + spinRdm₁ 7 ψ 1 (φ p) (φ q)
  --> hb : ∀ p < M, ∀ q < M, ∀ r < M, ∀ s < M, g2 m p q r s = ∑ σ ∈ range 2, ∑ τ ∈ range 2, spinRdm₂ 7 ψ σ τ (φ p) (φ q) (φ r) (φ s)
  have one := fun s => lift_spin (N := 14) (up := 7) (ψ := ψ) (v := v) (e := e) (t := range M) (M := fun a b => -h a b) (f := φ) s (by norm_num) hT hv
    (fun a ha => hφ a (mem_range.1 ha)) (fun u hu => by
      --> s : ℕ;  u : Space → ℝ;  hu : Test u
      --> ⊢ e * ∫ (y : Space), u y ^ 2 ≤ form₁ v u u + ∑ a ∈ range M, ∑ b ∈ range M, -h a b * ((∫ (y : Space), φ a y * u y) * ∫ (y : Space), φ b y * u y)
      have := h1 u hu
      --> this : ((e * ∫ (y : Space), u y ^ 2) + qd M h fun i => dot (φ i) u) ≤ form₁ v u u
      have e : qd M h (fun i => dot (φ i) u) = -∑ a ∈ range M, ∑ b ∈ range M, -h a b * ((∫ y, φ a y * u y) * ∫ y, φ b y * u y) := by
        simp only [qd, dot, mul_sum, ← sum_neg_distrib]
        --> ⊢ ∑ i ∈ range M, ∑ i_1 ∈ range M, (∫ (x : Space), φ i x * u x) * ((∫ (x : Space), φ i_1 x * u x) * h i i_1) = ∑ x ∈ range M, ∑ x_1 ∈ range M, -(-h x x_1 * ((∫ (y : Space), φ x y * u y) * ∫ (y : Space), φ x_1 y * u y))
        exact sum_congr rfl fun a _ => sum_congr rfl fun b _ => by ring
      --> ⊢ e✝ * ∫ (y : Space), u y ^ 2 ≤ …
      linarith)
  --> one : ∀ (s : ℕ), (↑(spinCount 14 7 s) * e * ∫ (x : Config 14), ψ x ^ 2) - ∑ a ∈ range M, ∑ b ∈ range M, -h a b * spinRdm₁ 7 ψ s (φ a) (φ b) ≤ ∑ i with spin 7 i = s, ((∫ (x : Config 14), gradSqOf i ψ x) / 2 + ∫ (x : Config 14), v (x i) * ψ x ^ 2)
  have A := add_spins (one 0) (one 1)
  --> A : (↑(spinCount 14 7 0) * e * ∫ (x : Config 14), ψ x ^ 2) - ∑ a ∈ range M, ∑ b ∈ range M, -h a b * spinRdm₁ 7 ψ 0 (φ a) (φ b) + ((↑(spinCount 14 7 1) * e * ∫ (x : Config 14), ψ x ^ 2) - ∑ a ∈ range M, ∑ b ∈ range M, -h a b * spinRdm₁ 7 ψ 1 (φ a) (φ b)) ≤ ∑ i, ((∫ (x : Config 14), gradSqOf i ψ x) / 2 + ∫ (x : Config 14), v (x i) * ψ x ^ 2)
  have eA : s2 M (fun a b => h a b * g1 m a b) = -(∑ a ∈ range M, ∑ b ∈ range M, -h a b * spinRdm₁ 7 ψ 0 (φ a) (φ b) + ∑ a ∈ range M, ∑ b ∈ range M, -h a b * spinRdm₁ 7 ψ 1 (φ a) (φ b)) := by
    simp only [s2, ← sum_neg_distrib, ← sum_add_distrib]
    --> ⊢ ∑ x ∈ range M, ∑ x_1 ∈ range M, h x x_1 * g1 m x x_1 = ∑ x ∈ range M, ∑ x_1 ∈ range M, -(-h x x_1 * spinRdm₁ 7 ψ 0 (φ x) (φ x_1) + -h x x_1 * spinRdm₁ 7 ψ 1 (φ x) (φ x_1))
    refine sum_congr rfl fun a h1 => sum_congr rfl fun b h2 => ?_
    --> a : ℕ;  h1 : a ∈ range M;  b : ℕ;  h2 : b ∈ range M
    --> ⊢ h a b * g1 m a b = -(-h a b * spinRdm₁ 7 ψ 0 (φ a) (φ b) + -h a b * spinRdm₁ 7 ψ 1 (φ a) (φ b))
    rw [ha a (mem_range.1 h1) b (mem_range.1 h2)]; /-> ⊢ h a b * (spinRdm₁ 7 ψ 0 (φ a) (φ b) + spinRdm₁ 7 ψ 1 (φ a) (φ b)) = … -/ ring
  have W : ∀ {N : ℕ} (i j : Fin N), i ≠ j → Weight fun x : Config N => w ‖x i - x j‖ := fun i j hij =>
    Weight.comp (f := fun x : Space => w ‖x‖) hw (by fun_prop (disch := assumption))
  have two : ∀ s t, s4 M (fun a b c d => (X a b c d + X b a d c) * spinRdm₂ 7 ψ s t (φ a) (φ b) (φ c) (φ d)) ≤
      ∑ i with spin 7 i = s, ∑ j with spin 7 j = t ∧ j ≠ i, ∫ x, w ‖x i - x j‖ * ψ x ^ 2 := fun s t => by
    --> s t : ℕ
    --> ⊢ (s4 M fun a b c d => (X a b c d + X b a d c) * spinRdm₂ 7 ψ s t (φ a) (φ b) (φ c) (φ d)) ≤ ∑ i with spin 7 i = s, ∑ j with spin 7 j = t ∧ j ≠ i, ∫ (x : Fin 14 → Space), w ‖x i - x j‖ * ψ x ^ 2
    have := lift_pairs (I := range M ×ˢ range M) (M := fun a b => X a.1 a.2 b.1 b.2 + X a.2 a.1 b.2 b.1) (f := fun a => φ a.1) (g := fun a => φ a.2)
      s t hP hT (W (0 : Fin 2) 1 (by decide)) (fun a ha => by
        --> a : ℕ × ℕ;  ha : a ∈ range M ×ˢ range M  ⊢ Rapid (φ a.1) ∧ Rapid (φ a.2)
        rw [mem_product, mem_range, mem_range] at ha; exact ⟨hφ _ ha.1, hφ _ ha.2⟩) (fun u hu _ => by
        --> u : (Fin 2 → Space) → ℝ;  hu : Test u;  x✝ : s = t → Pauli 2 u
        --> ⊢ ∑ a ∈ range M ×ˢ range M, ∑ b ∈ range M ×ˢ range M, (X a.1 a.2 b.1 b.2 + X a.2 a.1 b.2 b.1) * ((∫ (y : Fin 2 → Space), φ a.1 (y 0) * φ a.2 (y 1) * u y) * ∫ (y : Fin 2 → Space), φ b.1 (y 0) * φ b.2 (y 1) * u y) ≤ ∫ (y : Config 2), w ‖y 0 - y 1‖ * u y ^ 2
        simp only [sum_product]; /-> ⊢ ∑ x ∈ range M, ∑ x_1 ∈ range M, ∑ x_2 ∈ range M, ∑ x_3 ∈ range M, (X x x_1 x_2 x_3 + X x_1 x x_3 x_2) * ((∫ (y : Fin 2 → Space), φ x (y 0) * φ x_1 (y 1) * u y) * ∫ (y : Fin 2 → Space), φ x_2 (y 0) * φ x_3 (y 1) * u y) ≤ … -/ exact h2 u hu)
    --> this : ∑ a ∈ range M ×ˢ range M, ∑ b ∈ range M ×ˢ range M, (X a.1 a.2 b.1 b.2 + X a.2 a.1 b.2 b.1) * spinRdm₂ 7 ψ s t (φ a.1) (φ a.2) (φ b.1) (φ b.2) ≤ ∑ i with spin 7 i = s, ∑ j with spin 7 j = t ∧ j ≠ i, ∫ (x : Config 14), w ‖![x i, x j] 0 - ![x i, x j] 1‖ * ψ x ^ 2
    simp only [sum_product] at this
    --> this : ∑ x ∈ range M, ∑ x_1 ∈ range M, ∑ x_2 ∈ range M, ∑ x_3 ∈ range M, (X x x_1 x_2 x_3 + X x_1 x x_3 x_2) * spinRdm₂ 7 ψ s t (φ x) (φ x_1) (φ x_2) (φ x_3) ≤ …
    exact this
  have B := sum_le_sum fun s (_ : s ∈ range 2) => sum_le_sum fun t (_ : t ∈ range 2) => two s t
  --> B : (∑ i ∈ range 2, ∑ i_1 ∈ range 2, s4 M fun a b c d => (X a b c d + X b a d c) * spinRdm₂ 7 ψ i i_1 (φ a) (φ b) (φ c) (φ d)) ≤ ∑ i ∈ range 2, ∑ i_1 ∈ range 2, ∑ i with spin 7 i = i, ∑ j with spin 7 j = i_1 ∧ j ≠ i, ∫ (x : Fin 14 → Space), w ‖x i - x j‖ * ψ x ^ 2
  rw [← sum_pairs_by_spin 7 fun i j => ∫ x, w ‖x i - x j‖ * ψ x ^ 2] at B
  --> B : … ≤ ∑ i, ∑ j < i, ((∫ (x : Fin 14 → Space), w ‖x i - x j‖ * ψ x ^ 2) + ∫ (x : Fin 14 → Space), w ‖x j - x i‖ * ψ x ^ 2)
  have eB : ∑ s ∈ range 2, ∑ t ∈ range 2, s4 M (fun a b c d => (X a b c d + X b a d c) * spinRdm₂ 7 ψ s t (φ a) (φ b) (φ c) (φ d))
      = 2 * s4 M fun a b c d => X a b c d * g2 m a b c d := by
    have : (s4 M fun a b c d => X a b c d * g2 m a b c d) = s4 M fun a b c d => X b a d c * g2 m a b c d := by
      rw [s4_12, s4_34]; congr 1; funext a b c d; /-> a b c d : ℕ  ⊢ X b a d c * g2 m b a d c = X b a d c * g2 m a b c d -/ rw [g2x m b a d c]
    rw [two_mul]; nth_rw 2 [this]
    --> ⊢ … = (s4 M …) + s4 M fun a b c d => X b a d c * g2 m a b c d
    simp only [sum_range_succ, sum_range_zero, zero_add]
    --> ⊢ ((s4 M fun a b c d => (X a b c d + X b a d c) * spinRdm₂ 7 ψ 0 0 (φ a) (φ b) (φ c) (φ d)) + s4 M fun a b c d => (X a b c d + X b a d c) * spinRdm₂ 7 ψ 0 1 (φ a) (φ b) (φ c) (φ d)) + ((s4 M fun a b c d => (X a b c d + X b a d c) * spinRdm₂ 7 ψ 1 0 (φ a) (φ b) (φ c) (φ d)) + s4 M fun a b c d => (X a b c d + X b a d c) * spinRdm₂ 7 ψ 1 1 (φ a) (φ b) (φ c) (φ d)) = …
    simp only [s4, ← sum_add_distrib]
    refine sum_congr rfl fun a h1 => sum_congr rfl fun b h2 => sum_congr rfl fun c h3 => sum_congr rfl fun d h4 => ?_
    --> a : ℕ;  h1 : a ∈ range M;  b : ℕ;  h2 : b ∈ range M;  c : ℕ;  h3 : c ∈ range M;  d : ℕ
    --> h4 : d ∈ range M  ⊢ … + … + (… + …) = X a b c d * g2 m a b c d + X b a d c * g2 m a b c d
    rw [hb a (mem_range.1 h1) b (mem_range.1 h2) c (mem_range.1 h3) d (mem_range.1 h4)]
    --> ⊢ … = X a b c d * ∑ σ ∈ range 2, ∑ τ ∈ range 2, spinRdm₂ 7 ψ σ τ (φ a) (φ b) (φ c) (φ d) + X b a d c * ∑ σ ∈ range 2, ∑ τ ∈ range 2, spinRdm₂ 7 ψ σ τ (φ a) (φ b) (φ c) (φ d)
    simp only [sum_range_succ, sum_range_zero]; /-> ⊢ … = X a b c d * (0 + (0 + spinRdm₂ 7 ψ 0 0 (φ a) (φ b) (φ c) (φ d) + spinRdm₂ 7 ψ 0 1 (φ a) (φ b) (φ c) (φ d)) + (0 + spinRdm₂ 7 ψ 1 0 (φ a) (φ b) (φ c) (φ d) + spinRdm₂ 7 ψ 1 1 (φ a) (φ b) (φ c) (φ d))) + X b a d c * (0 + (0 + spinRdm₂ 7 ψ 0 0 (φ a) (φ b) (φ c) (φ d) + spinRdm₂ 7 ψ 0 1 (φ a) (φ b) (φ c) (φ d)) + (0 + spinRdm₂ 7 ψ 1 0 (φ a) (φ b) (φ c) (φ d) + spinRdm₂ 7 ψ 1 1 (φ a) (φ b) (φ c) (φ d))) -/ ring
  have eC : ∑ i : Fin 14, ∑ j ∈ Iio i, ((∫ x, w ‖x i - x j‖ * ψ x ^ 2) + ∫ x, w ‖x j - x i‖ * ψ x ^ 2) = 2 * ∑ i : Fin 14, ∑ j ∈ Iio i, ∫ x, w ‖x i - x j‖ * ψ x ^ 2 := by
    simp only [mul_sum]
    --> ⊢ … = ∑ x, ∑ i < x, 2 * ∫ (x_1 : Fin 14 → Space), w ‖x_1 x - x_1 i‖ * ψ x_1 ^ 2
    refine sum_congr rfl fun i _ => sum_congr rfl fun j _ => ?_
    --> i : Fin 14;  x✝¹ : i ∈ univ;  j : Fin 14;  x✝ : j ∈ Iio i
    --> ⊢ … + … = 2 * ∫ (x : Fin 14 → Space), w ‖x i - x j‖ * ψ x ^ 2
    rw [two_mul]; congr 2; funext x; /-> x : Fin 14 → Space  ⊢ w ‖x j - x i‖ * ψ x ^ 2 = w ‖x i - x j‖ * ψ x ^ 2 -/ rw [norm_sub_rev]
  rw [eB, eC] at B
  --> B : (2 * s4 M fun a b c d => X a b c d * g2 m a b c d) ≤ 2 * ∑ i, ∑ j < i, ∫ (x : Fin 14 → Space), w ‖x i - x j‖ * ψ x ^ 2
  have iv : ∀ i, Integrable fun x : Config 14 => v (x i) * ψ x ^ 2 := fun i => by
    --> i : Fin 14  ⊢ Integrable (fun x => v (x i) * ψ x ^ 2) volume
    have : Weight fun x : Config 14 => v (x i) := Weight.comp hv (by fun_prop)
    exact (this.mul_rapid (g := fun x => ψ x ^ 2) (by fun_prop)).integrable
  have iw : ∀ i, ∀ j ∈ Iio i, Integrable fun x : Config 14 => w ‖x i - x j‖ * ψ x ^ 2 := fun i j hj =>
    ((W i j (mem_Iio.1 hj).ne').mul_rapid (g := fun x => ψ x ^ 2) (by fun_prop)).integrable
  have iw' := fun i => integrable_finset_sum _ (iw i)
  --> iw' : ∀ (i : Fin 14), Integrable (fun a => ∑ i_1 < i, w ‖a i - a i_1‖ * ψ a ^ 2) volume
  have ii : ∀ i ∈ (univ : Finset (Fin 14)), Integrable fun x : Config 14 => v (x i) * ψ x ^ 2 + ∑ j ∈ Iio i, w ‖x i - x j‖ * ψ x ^ 2 :=
    fun i _ => (iv i).add (iw' i)
  have i0 : Integrable fun x => C0 * ψ x ^ 2 := by fun_prop
  have hW := (regular_molecule 14 7 l).weight
  --> hW : Weight (molecule 14 7 l).potential
  have P : ∫ x, (C0 * ψ x ^ 2 + ∑ i, (v (x i) * ψ x ^ 2 + ∑ j ∈ Iio i, w ‖x i - x j‖ * ψ x ^ 2)) ≤ ∫ x, (molecule 14 7 l).potential x * ψ x ^ 2 := by
    refine integral_mono (i0.add (integrable_finset_sum _ ii)) (by fun_prop) fun x => ?_
    --> x : Fin 14 → Space
    --> ⊢ C0 * ψ x ^ 2 + ∑ i, (v (x i) * ψ x ^ 2 + ∑ j < i, w ‖x i - x j‖ * ψ x ^ 2) ≤ (molecule 14 7 l).potential x * ψ x ^ 2
    simp only [← sum_mul, ← add_mul]
    --> ⊢ (C0 + ∑ i, (v (x i) + ∑ i_1 < i, w ‖x i - x i_1‖)) * ψ x ^ 2 ≤ (molecule 14 7 l).potential x * ψ x ^ 2
    exact mul_le_mul_of_nonneg_right (hp x) (sq_nonneg _)
  rw [integral_add i0 (integrable_finset_sum _ ii), integral_const_mul, hn, integral_finset_sum _ ii] at P
  --> P : C0 * 1 + ∑ i, ∫ (a : Config 14), v (a i) * ψ a ^ 2 + ∑ j < i, w ‖a i - a j‖ * ψ a ^ 2 ∂volume ≤ …
  simp only [fun i => integral_add (iv i) (iw' i), fun i => integral_finset_sum _ (iw i)] at P
  --> P : C0 * 1 + ∑ x, (∫ (a : Config 14), v (a x) * ψ a ^ 2 ∂volume + ∑ i < x, ∫ (a : Config 14), w ‖a x - a i‖ * ψ a ^ 2 ∂volume) ≤ …
  rw [energy_split l hT.trial]
  --> ⊢ C0 + 14 * e + E0 ≤ ∑ i, (∫ (x : Config 14), gradSqOf i ψ x) / 2 + ∫ (x : Fin 14 → Space), (molecule 14 7 l).potential x * ψ x ^ 2
  rw [sum_add_distrib] at P A
  --> A : … ≤ ∑ x, (∫ (x_1 : Config 14), gradSqOf x ψ x_1) / 2 + ∑ x, ∫ (x_1 : Config 14), v (x_1 x) * ψ x_1 ^ 2
  --> P : C0 * 1 + (∑ x, … + ∑ x, …) ≤ …
  have c0 : (spinCount 14 7 0 : ℝ) = 7 := by norm_num [spinCount]
  have c1 : (spinCount 14 7 1 : ℝ) = 7 := by norm_num [spinCount]
  rw [c0, c1, hn] at A
  --> A : 7 * e * 1 - … + (7 * e * 1 - …) ≤ …
  linarith [hc m]

/-- the smooth attractive potential -/
def Uf (Z q cs w a : ℕ → ℝ) (R : ℕ → Space) (x : Space) : ℝ :=
  ∑ A ∈ range 7, (Z A * rg 25 cs a (‖x - R A‖ ^ 2) - q A * rg 5 w a (‖x - R A‖ ^ 2))

lemma slow_rg {n : ℕ} {a : ℕ → ℝ} (ha : ∀ j < n, 0 ≤ a j) (c : ℕ → ℝ) (R : Space) :
    Slow fun x : Space => rg n c a (‖x - R‖ ^ 2) :=
  slow_lc (f := fun j => gs (a j) R) (fun j hj => slow_gs (ha j hj) R) c

theorem reduce {M : ℕ} {φ : ℕ → Space → ℝ} (l : List (ℝ × Space)) {e E0 c ε kp κ : ℝ}
    {h : ℕ → ℕ → ℝ} {X : ℕ → ℕ → ℕ → ℕ → ℝ} {Z q cs w a : ℕ → ℝ} {R : ℕ → Space}
    (hφ : ∀ i < M, Rapid (φ i)) (hS : psd M fun p q => dl p q - dot (φ p) (φ q))
    (hl : ∀ y, (l.map fun n => n.1 / ‖y - n.2‖).sum = ∑ A ∈ range 7, Z A * (1 / ‖y - R A‖))
    (hZ : ∀ A, 0 ≤ Z A) (hZs : ∑ A ∈ range 7, Z A = 14) (ha : ∀ j < 25, 0 ≤ a j) (hw : ∀ j < 5, 0 ≤ w j) (hε : 0 ≤ ε)
    (hn : ∀ r : ℝ, 0 ≤ r → 1 / r ≤ rg 25 cs a (r ^ 2) + ε * (1 / r ^ 2) + kp)
    (h1 : ∀ u, Test u → e * (∫ y, u y ^ 2) + qd M h (fun i => dot (φ i) u) ≤ qf (1 - 112 * ε) (fun x => κ - Uf Z q cs w a R x) u)
    (h2 : Two M φ (fun a b c d => X a b c d + X b a d c) fun r => 1 / r - rg 5 w a (r ^ 2) + c)
    (hc : ∀ m : SO, E0 ≤ s2 M (fun a b => h a b * g1 m a b) + s4 M fun a b c d => X a b c d * g2 m a b c d) :
    nuclearRepulsion l - 91 * c - 7 * rg 5 w a 0 - (∑ A ∈ range 7, ∑ B ∈ range 7, q A * rg 5 w a (‖R A - R B‖ ^ 2) * q B) / 2
      + 14 * (e - κ - 14 * kp) + E0 ≤ (molecule 14 7 l).groundEnergy := by
  have s5 := slow_rg (n := 5) (fun j hj => ha j (by omega)) w
  --> s5 : ∀ (R : Space), Slow fun x => rg 5 w a (‖x - R‖ ^ 2)
  have s25 := slow_rg ha cs
  --> s25 : ∀ (R : Space), Slow fun x => rg 25 cs a (‖x - R‖ ^ 2)
  have hv : Weight fun y : Space => ∑ A ∈ range 7, (q A * rg 5 w a (‖y - R A‖ ^ 2) - Z A * (1 / ‖y - R A‖)) :=
    Weight.sum _ fun A _ => ((Weight.const _).mul_slow (s5 _)).sub (by fun_prop)
  refine many l hφ hS hv ?_ (fun x => ?_) (fun u hu => ?_) h2 hc
  --> ⊢ Weight fun x => 1 / ‖x‖ - rg 5 w a (‖x‖ ^ 2) + c
  · have := s5 0
    --> this : Slow fun x => rg 5 w a (‖x - 0‖ ^ 2)
    simp only [sub_zero] at this
    --> this : Slow fun x => rg 5 w a (‖x‖ ^ 2)
    exact (Weight.sub (by fun_prop) this.weight).add (.const _)
  --> x : Config 14
  --> ⊢ … + ∑ i, (∑ A ∈ range 7, (q A * rg 5 w a (‖x i - R A‖ ^ 2) - Z A * (1 / ‖x i - R A‖)) + ∑ j < i, (1 / ‖x i - x j‖ - rg 5 w a (‖x i - x j‖ ^ 2) + c)) ≤ (molecule 14 7 l).potential x
  · have K : PosKernel fun x y : Space => rg 5 w a (‖x - y‖ ^ 2) :=
      PosKernel.sum fun j hj => (posKernel_gaussian (ha j (by have := mem_range.1 hj; omega))).const_mul (hw j (mem_range.1 hj))
    have O := K.onsager x (range 7) q R
    --> O : ∑ i, (∑ a_1 ∈ range 7, q a_1 * rg 5 w a (‖x i - R a_1‖ ^ 2) - rg 5 w a (‖x i - x i‖ ^ 2) / 2) - (∑ a_1 ∈ range 7, ∑ b ∈ range 7, q a_1 * rg 5 w a (‖R a_1 - R b‖ ^ 2) * q b) / 2 ≤ ∑ i, ∑ j < i, rg 5 w a (‖x i - x j‖ ^ 2)
    have cc : ∑ i : Fin 14, ∑ j ∈ Iio i, c = 91 * c := by
      simp only [sum_const, Fin.card_Iio, nsmul_eq_mul, ← sum_mul]
      --> ⊢ (∑ i, ↑↑i) * c = 91 * c
      congr 1; /-> ⊢ ∑ i, ↑↑i = 91 -/ norm_cast
    simp only [molecule, coulomb, hl, sum_add_distrib, sum_sub_distrib, cc]
    --> ⊢ … + (∑ x_1, ∑ x_2 ∈ range 7, q x_2 * rg 5 w a (‖x x_1 - R x_2‖ ^ 2) - ∑ x_1, ∑ x_2 ∈ range 7, Z x_2 * (1 / ‖x x_1 - R x_2‖) + (∑ x_1, ∑ x_2 < x_1, 1 / ‖x x_1 - x x_2‖ - ∑ x_1, ∑ x_2 < x_1, rg 5 w a (‖x x_1 - x x_2‖ ^ 2) + 91 * c)) ≤ ∑ x_1, ∑ j < x_1, 1 / ‖x x_1 - x j‖ - ∑ x_1, ∑ A ∈ range 7, Z A * (1 / ‖x x_1 - R A‖) + nuclearRepulsion l
    simp only [sum_sub_distrib, sub_self, norm_zero, ne_eq, OfNat.ofNat_ne_zero, not_false_eq_true, zero_pow, sum_const, card_univ, Fintype.card_fin, nsmul_eq_mul] at O
    --> O : ∑ x_1, ∑ a_1 ∈ range 7, q a_1 * rg 5 w a (‖x x_1 - R a_1‖ ^ 2) - ↑14 * (rg 5 w a 0 / 2) - … ≤ …
    push_cast at O
    --> O : … - 14 * (rg 5 w a 0 / 2) - … ≤ …
    linarith
  --> u : Space → ℝ;  hu : Test u
  --> ⊢ (((e - κ - 14 * kp) * ∫ (y : Space), u y ^ 2) + qd M h fun i => dot (φ i) u) ≤ form₁ (fun y => ∑ A ∈ range 7, (q A * rg 5 w a (‖y - R A‖ ^ 2) - Z A * (1 / ‖y - R A‖))) u u
  · have H := h1 u hu
    --> H : ((e * ∫ (y : Space), u y ^ 2) + qd M h fun i => dot (φ i) u) ≤ qf (1 - 112 * ε) (fun x => κ - Uf Z q cs w a R x) u
    have sU : Slow fun x => κ - Uf Z q cs w a R x :=
      (Slow.const _).sub (Slow.sum _ fun A _ => ((Slow.const _).mul (s25 _)).sub ((Slow.const _).mul (s5 _)))
    have i1 := ip_int sU hu.rapid hu.rapid
    --> i1 : Integrable (fun x => (κ - Uf Z q cs w a R x) * (u x * u x)) volume
    have i2 : Integrable fun y => (κ + 14 * kp) * u y ^ 2 := by fun_prop
    have i3 : ∀ A ∈ range 7, Integrable fun y => Z A * ε * (1 / ‖y - R A‖ ^ 2 * u y ^ 2) := fun A _ => by fun_prop
    have i4 := (hv.mul_rapid (g := fun y => u y * u y) (by fun_prop)).integrable
    --> i4 : Integrable (fun x => (∑ A ∈ range 7, (q A * rg 5 w a (‖x - R A‖ ^ 2) - Z A * (1 / ‖x - R A‖))) * (u x * u x)) volume
    have P := integral_mono i1 ((i4.add i2).add (integrable_finset_sum _ i3)) fun y => by
      --> y : Space
      --> ⊢ (κ - Uf Z q cs w a R y) * (u y * u y) ≤ (((fun x => (∑ A ∈ range 7, (q A * rg 5 w a (‖x - R A‖ ^ 2) - Z A * (1 / ‖x - R A‖))) * (u x * u x)) + fun y => (κ + 14 * kp) * u y ^ 2) + fun a => ∑ i ∈ range 7, Z i * ε * (1 / ‖a - R i‖ ^ 2 * u a ^ 2)) y
      have := sum_le_sum fun A (_ : A ∈ range 7) => mul_le_mul_of_nonneg_left (hn ‖y - R A‖ (norm_nonneg _)) (hZ A)
      --> this : ∑ i ∈ range 7, Z i * (1 / ‖y - R i‖) ≤ ∑ i ∈ range 7, Z i * (rg 25 cs a (‖y - R i‖ ^ 2) + ε * (1 / ‖y - R i‖ ^ 2) + kp)
      simp only [mul_add, sum_add_distrib, ← sum_mul, hZs, ← mul_assoc] at this
      --> this : … ≤ ∑ x ∈ range 7, Z x * rg 25 cs a (‖y - R x‖ ^ 2) + ∑ x ∈ range 7, Z x * ε * (1 / ‖y - R x‖ ^ 2) + 14 * kp
      simp only [Pi.add_apply, Uf, sum_sub_distrib, ← mul_assoc (Z _ * ε), ← sum_mul]
      --> ⊢ (κ - (∑ x ∈ range 7, Z x * rg 25 cs a (‖y - R x‖ ^ 2) - ∑ x ∈ range 7, q x * rg 5 w a (‖y - R x‖ ^ 2))) * (u y * u y) ≤ (∑ x ∈ range 7, q x * rg 5 w a (‖y - R x‖ ^ 2) - ∑ x ∈ range 7, Z x * (1 / ‖y - R x‖)) * (u y * u y) + (κ + 14 * kp) * u y ^ 2 + (∑ i ∈ range 7, Z i * ε * (1 / ‖y - R i‖ ^ 2)) * u y ^ 2
      nlinarith [mul_le_mul_of_nonneg_right this (sq_nonneg (u y))]
    --> P : ∫ (x : Space), (κ - Uf Z q cs w a R x) * (u x * u x) ≤ ∫ (x : Space), (((fun x => (∑ A ∈ range 7, (q A * rg 5 w a (‖x - R A‖ ^ 2) - Z A * (1 / ‖x - R A‖))) * (u x * u x)) + fun y => (κ + 14 * kp) * u y ^ 2) + fun a => ∑ i ∈ range 7, Z i * ε * (1 / ‖a - R i‖ ^ 2 * u a ^ 2)) x
    rw [integral_add' (i4.add i2) (integrable_finset_sum _ i3), integral_add' i4 i2, integral_finset_sum _ i3] at P
    --> P : … ≤ ((∫ (a_1 : Space), (∑ A ∈ range 7, (q A * rg 5 w a (‖a_1 - R A‖ ^ 2) - Z A * (1 / ‖a_1 - R A‖))) * (u a_1 * u a_1)) + ∫ (a : Space), (κ + 14 * kp) * u a ^ 2) + ∑ i ∈ range 7, ∫ (a : Space), … ∂volume
    simp only [integral_const_mul] at P
    --> P : … ≤ (… + (κ + 14 * kp) * ∫ (a : Space), u a ^ 2) + ∑ x ∈ range 7, Z x * ε * ∫ (a : Space), 1 / ‖a - R x‖ ^ 2 * u a ^ 2 ∂volume
    have Q := sum_le_sum fun A (_ : A ∈ range 7) => mul_le_mul_of_nonneg_left (hardy hu (R A)) (mul_nonneg (hZ A) hε)
    --> Q : ∑ i ∈ range 7, Z i * ε * ∫ (x : Space), 1 / ‖x - R i‖ ^ 2 * u x ^ 2 ≤ ∑ i ∈ range 7, Z i * ε * (4 * ∫ (x : Space), gradSq u x)
    rw [← sum_mul, ← sum_mul, hZs] at Q
    --> Q : ∑ i ∈ range 7, Z i * ε * ∫ (x : Space), 1 / ‖x - R i‖ ^ 2 * u x ^ 2 ≤ 14 * ε * (4 * ∫ (x : Space), gradSq u x)
    have G : ∑ k, (∫ x, pd (unit k) u x * pd (unit k) u x) / 2 = (∫ x, gradSq u x) / 2 := by
      unfold gradSq; rw [← sum_div, integral_finset_sum _ fun k _ => by fun_prop]; /-> ⊢ (∑ i, ∫ (x : Space), pd (unit i) u x * pd (unit i) u x) / 2 = (∑ i, ∫ (a : Space), pd (unit i) u a ^ 2) / 2 -/ simp only [sq]
    rw [form₁_eq hv hu.trial hu.trial, G]
    --> ⊢ … ≤ (∫ (x : Space), gradSq u x) / 2 + ∫ (x : Space), (∑ A ∈ range 7, (q A * rg 5 w a (‖x - R A‖ ^ 2) - Z A * (1 / ‖x - R A‖))) * (u x * u x)
    unfold qf ip at H
    --> H : … ≤ ((1 - 112 * ε) / 2 * ∫ (x : Space), gradSq u x) + ∫ (x : Space), (fun x => κ - Uf Z q cs w a R x) x * (u x * u x)
    linarith

/-- two-body integral with a kernel of the squared distance -/
def ee (K : ℝ → ℝ) (f g : Space → ℝ) : ℝ := ∫ y : Config 2, K (‖y 0 - y 1‖ ^ 2) * (f (y 0) * g (y 1))

end My
end
end

-- Module Baz
section
noncomputable section
namespace My
open QM Finset Real Numerics

theorem s2_sq (M) (f g : ℕ → ℕ → ℝ) : s2 M f * s2 M g = s4 M fun a b c d => f a b * g c d := by
  simp only [s2, s4, sum_mul]; simp only [mul_sum]
theorem int_s2 {M} {f : ℕ → ℕ → Config 2 → ℝ} (h : ∀ a < M, ∀ b < M, Integrable (f a b)) :
    Integrable (fun y => s2 M fun a b => f a b y) ∧
    ∫ y, s2 M (fun a b => f a b y) = s2 M fun a b => ∫ y, f a b y := by
  have h1 : ∀ a ∈ range M, ∀ b ∈ range M, Integrable (f a b) := by simpa using h
  have h2 := fun a ha => integrable_finset_sum _ (h1 a ha)
  --> h2 : ∀ a ∈ range M, Integrable (fun a_1 => ∑ i ∈ range M, f a i a_1) volume
  exact ⟨integrable_finset_sum _ h2, (integral_finset_sum _ h2).trans
    (sum_congr rfl fun a ha => integral_finset_sum _ (h1 a ha))⟩

theorem two_abs {M φ X} {w Om : ℝ → ℝ} (hφ : ∀ i < M, Rapid (φ i))
    (hO : Slow fun y : Config 2 => Om (‖y 0 - y 1‖ ^ 2)) (hw : Weight fun y : Config 2 => w ‖y 0 - y 1‖)
    (h1 : ∀ r, 0 < r → 0 < Om (r ^ 2) ∧ 1 ≤ w r * Om (r ^ 2))
    (h : ∀ U : ℕ → ℕ → ℝ, ∃ y : ℕ → ℕ → ℝ, s4 M (fun a b c d => X a b c d * (U a b * U c d)) ≤
      2 * s2 M (fun a b => y a b * U a b) - s4 M fun a b c d =>
        ee Om (fun x => φ a x * φ c x) (fun x => φ b x * φ d x) * (y a b * y c d)) : Two M φ X w := by
  intro u hu
  --> u : Config 2 → ℝ;  hu : Test u
  --> ⊢ (s4 M fun a b c d => X a b c d * (pr2 φ u a b * pr2 φ u c d)) ≤ ∫ (y : Config 2), w ‖y 0 - y 1‖ * u y ^ 2
  obtain ⟨z, hz⟩ := h (pr2 φ u)
  --> z : ℕ → ℕ → ℝ
  --> hz : (s4 M fun a b c d => X a b c d * (pr2 φ u a b * pr2 φ u c d)) ≤ (2 * s2 M fun a b => z a b * pr2 φ u a b) - s4 M fun a b c d => (ee Om (fun x => φ a x * φ c x) fun x => φ b x * φ d x) * (z a b * z c d)
  refine hz.trans ?_
  --> ⊢ ((2 * s2 M fun a b => z a b * pr2 φ u a b) - s4 M fun a b c d => (ee Om (fun x => φ a x * φ c x) fun x => φ b x * φ d x) * (z a b * z c d)) ≤ …
  have hr := hu.rapid
  --> hr : Rapid u
  have hs := hu.slow
  --> hs : Slow u
  have A := int_s2 (M := M) (f := fun a b y => z a b * (φ a (y 0) * φ b (y 1) * u y)) fun a ha b hb => by
    --> a : ℕ;  ha : a < M;  b : ℕ;  hb : b < M
    --> ⊢ Integrable (fun y => z a b * (φ a (y 0) * φ b (y 1) * u y)) volume
    have := hφ a ha; have := hφ b hb
    --> this✝ : Rapid (φ a);  this : Rapid (φ b)
    have : Rapid fun y : Config 2 => φ a (y 0) * φ b (y 1) := by fun_prop
    exact (((hs.weight.mul_rapid this).integrable).const_mul (z a b)).congr (.of_forall fun y => by simp only; /-> y : Config 2  ⊢ z a b * (u y * (φ a (y 0) * φ b (y 1))) = z a b * (φ a (y 0) * φ b (y 1) * u y) -/ ring)
  --> A : Integrable (fun y => s2 M fun a b => z a b * (φ a (y 0) * φ b (y 1) * u y)) volume ∧ (∫ (y : Config 2), s2 M fun a b => z a b * (φ a (y 0) * φ b (y 1) * u y)) = s2 M fun a b => ∫ (y : Config 2), z a b * (φ a (y 0) * φ b (y 1) * u y)
  have B0 := fun a (ha : a < M) b (hb : b < M) => int_s2 (M := M) (f := fun c d y =>
      Om (‖y 0 - y 1‖ ^ 2) * ((φ a (y 0) * φ c (y 0)) * (φ b (y 1) * φ d (y 1))) * (z a b * z c d)) fun c hc d hd => by
    --> a : ℕ;  ha : a < M;  b : ℕ;  hb : b < M;  c : ℕ;  hc : c < M;  d : ℕ;  hd : d < M
    --> ⊢ Integrable (fun y => Om (‖y 0 - y 1‖ ^ 2) * (φ a (y 0) * φ c (y 0) * (φ b (y 1) * φ d (y 1))) * (z a b * z c d)) volume
    have := hφ a ha; have := hφ b hb; have := (hφ c hc).slow; have := (hφ d hd).slow
    --> this✝² : Rapid (φ a);  this✝¹ : Rapid (φ b);  this✝ : Slow (φ c);  this : Slow (φ d)
    have key : ∀ f g : Space → ℝ, Rapid f → Rapid g → Rapid fun y : Config 2 => f (y 0) * g (y 1) := by
      intro f g hf hg; /-> f g : Space → ℝ;  hf : Rapid f;  hg : Rapid g -/ fun_prop
    exact ((hO.weight.mul_rapid (key (fun x => φ a x * φ c x) (fun x => φ b x * φ d x) (by fun_prop) (by fun_prop))).integrable).mul_const _
  have B := int_s2 (M := M) fun a ha b hb => (B0 a ha b hb).1
  have B2 := B.2.trans (s2_congr fun a ha b hb => (B0 a ha b hb).2)
  --> B2 : (∫ (y : Config 2), s2 M fun a b => s2 M fun a_1 b_1 => Om (‖y 0 - y 1‖ ^ 2) * (φ a (y 0) * φ a_1 (y 0) * (φ b (y 1) * φ b_1 (y 1))) * (z a b * z a_1 b_1)) = s2 M fun a b => s2 M fun a_1 b_1 => ∫ (y : Config 2), Om (‖y 0 - y 1‖ ^ 2) * (φ a (y 0) * φ a_1 (y 0) * (φ b (y 1) * φ b_1 (y 1))) * (z a b * z a_1 b_1)
  have A2 := A.2
  --> A2 : (∫ (y : Config 2), s2 M fun a b => z a b * (φ a (y 0) * φ b (y 1) * u y)) = s2 M fun a b => ∫ (y : Config 2), z a b * (φ a (y 0) * φ b (y 1) * u y)
  simp only [integral_const_mul, integral_mul_const] at A2 B2
  --> A2 : … = s2 M fun a b => z a b * ∫ (a_1 : Config 2), φ a (a_1 0) * φ b (a_1 1) * u a_1
  --> B2 : … = s2 M fun a b => s2 M fun a_1 b_1 => (∫ (a_2 : Config 2), Om (‖a_2 0 - a_2 1‖ ^ 2) * (φ a (a_2 0) * φ a_1 (a_2 0) * (φ b (a_2 1) * φ b_1 (a_2 1)))) * (z a b * z a_1 b_1)
  refine le_trans (le_of_eq ?_) (integral_mono_ae ((A.1.const_mul 2).sub B.1)
    ((hw.mul_rapid (g := fun y => u y ^ 2) (by fun_prop)).integrable) ?_)
  --> ⊢ … = ∫ (x : Config 2), ((fun x => 2 * s2 M fun a b => z a b * (φ a (x 0) * φ b (x 1) * u x)) - fun y => s2 M fun a b => s2 M fun a_1 b_1 => Om (‖y 0 - y 1‖ ^ 2) * (φ a (y 0) * φ a_1 (y 0) * (φ b (y 1) * φ b_1 (y 1))) * (z a b * z a_1 b_1)) x
  · simp only [Pi.sub_apply]
    --> ⊢ … = ∫ (x : Config 2), (2 * …) - s2 M fun a b => s2 M fun a_1 b_1 => Om (‖x 0 - x 1‖ ^ 2) * (φ a (x 0) * φ a_1 (x 0) * (φ b (x 1) * φ b_1 (x 1))) * (z a b * z a_1 b_1)
    rw [integral_sub (A.1.const_mul 2) B.1, integral_const_mul, A2, B2]; /-> ⊢ … = (2 * s2 M fun a b => z a b * ∫ (a_1 : Config 2), φ a (a_1 0) * φ b (a_1 1) * u a_1) - s2 M fun a b => s2 M fun a_1 b_1 => (∫ (a_2 : Config 2), Om (‖a_2 0 - a_2 1‖ ^ 2) * (φ a (a_2 0) * φ a_1 (a_2 0) * (φ b (a_2 1) * φ b_1 (a_2 1)))) * (z a b * z a_1 b_1) -/ rfl
  --> ⊢ ((fun x => 2 * s2 M fun a b => z a b * (φ a (x 0) * φ b (x 1) * u x)) - fun y => s2 M fun a b => s2 M fun a_1 b_1 => Om (‖y 0 - y 1‖ ^ 2) * (φ a (y 0) * φ a_1 (y 0) * (φ b (y 1) * φ b_1 (y 1))) * (z a b * z a_1 b_1)) ≤ᵐ[volume] fun y => w ‖y 0 - y 1‖ * u y ^ 2
  · filter_upwards [ae_distinct (N := 2)] with y hy
    --> y : Config 2;  hy : ∀ (i j : Fin 2), i ≠ j → y i ≠ y j  ⊢ … y ≤ w ‖y 0 - y 1‖ * u y ^ 2
    obtain ⟨p1, p2⟩ := h1 ‖y 0 - y 1‖ (norm_pos_iff.2 (sub_ne_zero.2 (hy 0 1 (by decide))))
    --> p1 : 0 < Om (‖y 0 - y 1‖ ^ 2);  p2 : 1 ≤ w ‖y 0 - y 1‖ * Om (‖y 0 - y 1‖ ^ 2)
    set O := Om (‖y 0 - y 1‖ ^ 2)
    set F := s2 M fun a b => z a b * (φ a (y 0) * φ b (y 1)) with hF
    have e1 : s2 M (fun a b => z a b * (φ a (y 0) * φ b (y 1) * u y)) = u y * F := by
      rw [hF, s2_mul]; /-> ⊢ … = s2 M fun p q => u y * (z p q * (φ p (y 0) * φ q (y 1))) -/ exact s2_congr fun _ _ _ _ => by ring
    have e2 : s2 M (fun a b => s2 M fun c d => O * ((φ a (y 0) * φ c (y 0)) * (φ b (y 1) * φ d (y 1))) * (z a b * z c d)) = O * (F * F) := by
      rw [hF, s2_sq, s4_mul]; /-> ⊢ … = s4 M fun p q r s => O * (z p q * (φ p (y 0) * φ q (y 1)) * (z r s * (φ r (y 0) * φ s (y 1)))) -/ exact s4_congr fun _ _ _ _ _ _ _ _ => by ring
    simp only [Pi.sub_apply]
    --> ⊢ ((2 * s2 M fun a b => z a b * (φ a (y 0) * φ b (y 1) * u y)) - …) ≤ w ‖y 0 - y 1‖ * u y ^ 2
    rw [e1, e2]
    --> ⊢ 2 * (u y * F) - O * (F * F) ≤ w ‖y 0 - y 1‖ * u y ^ 2
    refine le_of_mul_le_mul_left ?_ p1
    --> ⊢ O * (2 * (u y * F) - O * (F * F)) ≤ O * (w ‖y 0 - y 1‖ * u y ^ 2)
    nlinarith [sq_nonneg (O * F - u y), mul_le_mul_of_nonneg_right p2 (sq_nonneg (u y))]

def BB (M : ℕ) (I : ℕ → ℕ → ℕ → ℕ → ℝ) : (ℕ → ℕ → ℝ) →ₗ[ℝ] (ℕ → ℕ → ℝ) →ₗ[ℝ] ℝ :=
  LinearMap.mk₂ ℝ (fun y z => s4 M fun a b c d => I a b c d * (y a b * z c d))
    (fun _ _ _ => by simp only [s4_add]; exact s4_congr fun _ _ _ _ _ _ _ _ => by simp; ring)
    (fun _ _ _ => by simp only [smul_eq_mul, s4_mul]; exact s4_congr fun _ _ _ _ _ _ _ _ => by simp; ring)
    (fun _ _ _ => by simp only [s4_add]; exact s4_congr fun _ _ _ _ _ _ _ _ => by simp; ring)
    (fun _ _ _ => by simp only [smul_eq_mul, s4_mul]; exact s4_congr fun _ _ _ _ _ _ _ _ => by simp; ring)
def PP (M : ℕ) (U : ℕ → ℕ → ℝ) : (ℕ → ℕ → ℝ) →ₗ[ℝ] ℝ where
  toFun y := s2 M fun a b => y a b * U a b
  map_add' _ _ := by simp only [s2_add]; /-> ⊢ (s2 M fun a b => (x✝¹ + x✝) a b * U a b) = s2 M fun p q => x✝¹ p q * U p q + x✝ p q * U p q -/ exact s2_congr fun _ _ _ _ => by simp; /-> x✝² : x✝³ < M;  x✝ : x✝¹ < M  ⊢ (x✝⁵ x✝³ x✝¹ + x✝⁴ x✝³ x✝¹) * U x✝³ x✝¹ = x✝⁵ x✝³ x✝¹ * U x✝³ x✝¹ + x✝⁴ x✝³ x✝¹ * U x✝³ x✝¹ -/ ring
  map_smul' _ _ := by simp only [smul_eq_mul, s2_mul]; /-> ⊢ (s2 M fun a b => (x✝¹ • x✝) a b * U a b) = s2 M fun p q => (RingHom.id ℝ) x✝¹ * (x✝ p q * U p q) -/ exact s2_congr fun _ _ _ _ => by simp; /-> x✝² : x✝³ < M;  x✝ : x✝¹ < M  ⊢ x✝⁵ * x✝⁴ x✝³ x✝¹ * U x✝³ x✝¹ = x✝⁵ * (x✝⁴ x✝³ x✝¹ * U x✝³ x✝¹) -/ ring

theorem qd_tr (n r : ℕ) (O F : ℕ → ℕ → ℝ) (t : ℕ → ℝ) :
    qd r (fun a b => ∑ i ∈ range n, F a i * ∑ j ∈ range n, F b j * O i j) t =
    qd n O fun i => ∑ a ∈ range r, t a * F a i := by
  have key : ∀ v : ℕ → ℝ, ∑ i ∈ range n, (∑ a ∈ range r, t a * F a i) * v i = ∑ a ∈ range r, t a * ∑ i ∈ range n, F a i * v i := by
    intro v; simp only [sum_mul, mul_sum, mul_assoc]; /-> v : ℕ → ℝ  ⊢ ∑ x ∈ range n, ∑ x_1 ∈ range r, t x_1 * (F x_1 x * v x) = ∑ x ∈ range r, ∑ i ∈ range n, t x * (F x i * v i) -/ exact sum_comm
  simp only [qd, key]
  --> ⊢ ∑ x ∈ range r, t x * ∑ x_1 ∈ range r, t x_1 * ∑ i ∈ range n, F x i * ∑ j ∈ range n, F x_1 j * O i j = ∑ a ∈ range r, t a * ∑ i ∈ range n, F a i * ∑ a ∈ range r, t a * ∑ i_1 ∈ range n, F a i_1 * O i i_1
  refine sum_congr rfl fun a _ => ?_
  --> a : ℕ;  x✝ : a ∈ range r
  --> ⊢ t a * ∑ x ∈ range r, t x * ∑ i ∈ range n, F a i * ∑ j ∈ range n, F x j * O i j = …
  congr 1
  --> ⊢ ∑ x ∈ range r, t x * ∑ i ∈ range n, F a i * ∑ j ∈ range n, F x j * O i j = ∑ i ∈ range n, F a i * ∑ a ∈ range r, t a * ∑ i_1 ∈ range n, F a i_1 * O i i_1
  simp only [mul_sum]; rw [sum_comm]
  --> ⊢ ∑ y ∈ range n, ∑ x ∈ range r, ∑ i ∈ range n, t x * (F a y * (F x i * O y i)) = ∑ x ∈ range n, ∑ x_1 ∈ range r, ∑ i ∈ range n, F a x * (t x_1 * (F x_1 i * O x i))
  exact sum_congr rfl fun _ _ => sum_congr rfl fun _ _ => sum_congr rfl fun _ _ => by ring

theorem baz_gen {M I} (S : Finset (ℕ × ℕ)) (n rk : ℕ × ℕ → ℕ) (e : ℕ × ℕ → ℕ → ℕ → ℕ → ℝ) (F O : ℕ × ℕ → ℕ → ℕ → ℝ)
    (hI : ∀ k ∈ S, ∀ l ∈ S, ∀ i < n k, ∀ j < n l, BB M I (e k i) (e l j) = if k = l then O k i j else 0)
    (hY : ∀ k ∈ S, ∀ t, qd (rk k) (fun a b => ∑ i ∈ range (n k), F k a i * ∑ j ∈ range (n k), F k b j * O k i j) t ≤ ∑ a ∈ range (rk k), t a ^ 2)
    (U : ℕ → ℕ → ℝ) : ∃ y, ∑ k ∈ S, ∑ a ∈ range (rk k), PP M U (∑ i ∈ range (n k), F k a i • e k i) ^ 2 ≤ 2 * PP M U y - BB M I y y := by
  set t := fun k a => PP M U (∑ i ∈ range (n k), F k a i • e k i) with ht
  set z := fun k i => ∑ a ∈ range (rk k), t k a * F k a i with hz
  set y := fun k => ∑ i ∈ range (n k), z k i • e k i with hy
  refine ⟨∑ k ∈ S, y k, ?_⟩
  --> ⊢ … ≤ 2 * (PP M U) (∑ k ∈ S, y k) - ((BB M I) (∑ k ∈ S, y k)) (∑ k ∈ S, y k)
  have h1 : ∀ k, PP M U (y k) = ∑ a ∈ range (rk k), t k a ^ 2 := fun k => by
    --> k : ℕ × ℕ  ⊢ (PP M U) (y k) = ∑ a ∈ range (rk k), t k a ^ 2
    have : y k = ∑ a ∈ range (rk k), t k a • ∑ i ∈ range (n k), F k a i • e k i := by
      simp only [hy, hz, sum_smul, smul_sum, mul_smul]; /-> ⊢ ∑ x ∈ range (n k), ∑ x_1 ∈ range (rk k), t k x_1 • F k x_1 x • e k x = ∑ x ∈ range (rk k), ∑ x_1 ∈ range (n k), t k x • F k x x_1 • e k x_1 -/ exact sum_comm
    rw [this, map_sum]
    --> ⊢ ∑ x ∈ range (rk k), (PP M U) (t k x • ∑ i ∈ range (n k), F k x i • e k i) = ∑ a ∈ range (rk k), t k a ^ 2
    exact sum_congr rfl fun a _ => by rw [map_smul, sq]; /-> a : ℕ;  x✝ : a ∈ range (rk k)  ⊢ t k a • (PP M U) (∑ i ∈ range (n k), F k a i • e k i) = t k a * t k a -/ rfl
  have h2 : ∀ k l, BB M I (y k) (y l) = ∑ i ∈ range (n k), z k i * ∑ j ∈ range (n l), z l j * BB M I (e k i) (e l j) := by
    intro k l
    --> k l : ℕ × ℕ
    simp only [hy]
    --> ⊢ ((BB M I) (∑ i ∈ range (n k), z k i • e k i)) (∑ i ∈ range (n l), z l i • e l i) = …
    rw [LinearMap.map_sum₂]
    --> ⊢ ∑ i ∈ range (n k), ((BB M I) (z k i • e k i)) (∑ i ∈ range (n l), z l i • e l i) = …
    refine sum_congr rfl fun i _ => ?_
    --> i : ℕ;  x✝ : i ∈ range (n k)
    --> ⊢ ((BB M I) (z k i • e k i)) (∑ i ∈ range (n l), z l i • e l i) = z k i * ∑ j ∈ range (n l), z l j * ((BB M I) (e k i)) (e l j)
    rw [LinearMap.map_smul₂]; /-> ⊢ z k i • ((BB M I) (e k i)) (∑ i ∈ range (n l), z l i • e l i) = … -/ simp
  rw [LinearMap.map_sum₂, map_sum, mul_sum, ← sum_sub_distrib]
  --> ⊢ … ≤ ∑ x ∈ S, (2 * (PP M U) (y x) - ((BB M I) (y x)) (∑ k ∈ S, y k))
  refine sum_le_sum fun k hk => ?_
  --> k : ℕ × ℕ;  hk : k ∈ S  ⊢ … ≤ 2 * (PP M U) (y k) - ((BB M I) (y k)) (∑ k ∈ S, y k)
  rw [h1, map_sum (BB M I (y k)) y S, sum_eq_single_of_mem k hk, h2]
  --> ⊢ … ≤ 2 * ∑ a ∈ range (rk k), t k a ^ 2 - ∑ i ∈ range (n k), z k i * ∑ j ∈ range (n k), z k j * ((BB M I) (e k i)) (e k j)
  · have := hY k hk (t k)
    --> this : qd (rk k) (fun a b => ∑ i ∈ range (n k), F k a i * ∑ j ∈ range (n k), F k b j * O k i j) (t k) ≤ ∑ a ∈ range (rk k), t k a ^ 2
    rw [qd_tr, ← qd_congr _ (fun i hi j hj => (hI k hk k hk i hi j hj).trans (if_pos rfl))] at this
    --> this : (qd (n k) (fun i j => ((BB M I) (e k i)) (e k j)) fun i => ∑ a ∈ range (rk k), t k a * F k a i) ≤ ∑ a ∈ range (rk k), t k a ^ 2
    unfold qd at this
    --> this : ∑ i ∈ range (n k), (fun i => ∑ a ∈ range (rk k), t k a * F k a i) i * ∑ j ∈ range (n k), (fun i => ∑ a ∈ range (rk k), t k a * F k a i) j * … i j ≤ ∑ a ∈ range (rk k), t k a ^ 2
    linarith
  --> ⊢ ∀ b ∈ S, b ≠ k → ((BB M I) (y k)) (y b) = 0
  · intro l hl ne
    --> l : ℕ × ℕ;  hl : l ∈ S;  ne : l ≠ k  ⊢ ((BB M I) (y k)) (y l) = 0
    rw [h2]
    --> ⊢ ∑ i ∈ range (n k), z k i * ∑ j ∈ range (n l), z l j * ((BB M I) (e k i)) (e l j) = 0
    refine sum_eq_zero fun i hi => mul_eq_zero_of_right _ (sum_eq_zero fun j hj => ?_)
    --> i : ℕ;  hi : i ∈ range (n k);  j : ℕ;  hj : j ∈ range (n l)
    rw [hI k hk l hl i (mem_range.1 hi) j (mem_range.1 hj), if_neg ne.symm, mul_zero]

def wt (s p q : ℕ) : ℝ := (if q ≤ p then 1 else 0) + (if p ≤ q then (if s = 0 then 1 else -1) else 0)

/-- lists of unordered pairs by class -/
structure Pairs (M : ℕ) (cl ix pa pb : ℕ → ℕ → ℕ) (n : ℕ → ℕ) : Prop where
  a : ∀ g < 4, ∀ i < n g, pa g i < M ∧ pb g i ≤ pa g i ∧ cl (pa g i) (pb g i) = g ∧ ix (pa g i) (pb g i) = i
  b : ∀ p < M, ∀ q < M, cl p q < 4 ∧ cl p q = cl q p ∧ ix p q = ix q p ∧ ix p q < n (cl p q) ∧
    pa (cl p q) (ix p q) = max p q ∧ pb (cl p q) (ix p q) = min p q

theorem baz_fin {M cl ix pa pb n} (P : Pairs M cl ix pa pb n) {I : ℕ → ℕ → ℕ → ℕ → ℝ} (rk : ℕ → ℕ → ℕ) (F : ℕ → ℕ → ℕ → ℕ → ℝ)
    (hs : ∀ a < M, ∀ b < M, ∀ c < M, ∀ d < M, I a b c d = I b a d c)
    (h0 : ∀ a < M, ∀ b < M, ∀ c < M, ∀ d < M, cl a b ≠ cl c d → I a b c d = 0)
    (hY : ∀ g < 4, ∀ s < 2, ∀ t, qd (rk g s) (fun a b => ∑ i ∈ range (n g), F g s a i * ∑ j ∈ range (n g), F g s b j *
      (2 * (I (pa g i) (pb g i) (pa g j) (pb g j) + (if s = 0 then 1 else -1) * I (pa g i) (pb g i) (pb g j) (pa g j)))) t ≤ ∑ a ∈ range (rk g s), t a ^ 2)
    (U : ℕ → ℕ → ℝ) : ∃ y : ℕ → ℕ → ℝ, s4 M (fun a b c d => (if cl a b = cl c d then ∑ s ∈ range 2, wt s a b * wt s c d *
      ∑ k ∈ range (rk (cl a b) s), F (cl a b) s k (ix a b) * F (cl a b) s k (ix c d) else 0) * (U a b * U c d)) ≤
      2 * s2 M (fun a b => y a b * U a b) - s4 M fun a b c d => I a b c d * (y a b * y c d) := by
  set E : ℕ → ℕ → ℕ → ℕ → ℝ := fun p q a b => dl p a * dl q b with hE
  have hB : ∀ a < M, ∀ b < M, ∀ c < M, ∀ d < M, BB M I (E a b) (E c d) = I a b c d := by
    intro a ha b hb c hc d hd
    --> a : ℕ;  ha : a < M;  b : ℕ;  hb : b < M;  c : ℕ;  hc : c < M;  d : ℕ;  hd : d < M
    simp [BB, s4, hE, dl, ha, hb, hc, hd]
  set e : ℕ × ℕ → ℕ → ℕ → ℕ → ℝ := fun k i => E (pa k.1 i) (pb k.1 i) + (if k.2 = 0 then 1 else -1 : ℝ) • E (pb k.1 i) (pa k.1 i) with he
  obtain ⟨y, hy⟩ := baz_gen (M := M) (I := I) (range 4 ×ˢ range 2) (fun k => n k.1) (fun k => rk k.1 k.2) e (fun k => F k.1 k.2)
    (fun k i j => 2 * (I (pa k.1 i) (pb k.1 i) (pa k.1 j) (pb k.1 j) + (if k.2 = 0 then 1 else -1) * I (pa k.1 i) (pb k.1 i) (pb k.1 j) (pa k.1 j)))
    (by
      --> ⊢ ∀ k ∈ range 4 ×ˢ range 2, ∀ l ∈ range 4 ×ˢ range 2, ∀ i < n k.1, ∀ j < n l.1, ((BB M I) (e k i)) (e l j) = if k = l then 2 * (I (pa k.1 i) (pb k.1 i) (pa k.1 j) (pb k.1 j) + (if k.2 = 0 then 1 else -1) * I (pa k.1 i) (pb k.1 i) (pb k.1 j) (pa k.1 j)) else 0
      rintro ⟨g, s⟩ hk ⟨g', s'⟩ hl i hi j hj
      --> g s : ℕ;  hk : (g, s) ∈ range 4 ×ˢ range 2;  g' s' : ℕ;  hl : (g', s') ∈ range 4 ×ˢ range 2;  i : ℕ
      --> hi : i < n (g, s).1;  j : ℕ;  hj : j < n (g', s').1
      --> ⊢ ((BB M I) (e (g, s) i)) (e (g', s') j) = if (g, s) = (g', s') then 2 * (I (pa (g, s).1 i) (pb (g, s).1 i) (pa (g, s).1 j) (pb (g, s).1 j) + (if (g, s).2 = 0 then 1 else -1) * I (pa (g, s).1 i) (pb (g, s).1 i) (pb (g, s).1 j) (pa (g, s).1 j)) else 0
      simp only [mem_product, mem_range] at hk hl
      --> hk : g < 4 ∧ s < 2;  hl : g' < 4 ∧ s' < 2
      obtain ⟨a1, a2, a3, -⟩ := P.a g hk.1 i hi
      --> a1 : pa g i < M;  a2 : pb g i ≤ pa g i;  a3 : cl (pa g i) (pb g i) = g
      obtain ⟨b1, b2, b3, -⟩ := P.a g' hl.1 j hj
      --> b1 : pa g' j < M;  b2 : pb g' j ≤ pa g' j;  b3 : cl (pa g' j) (pb g' j) = g'
      replace a2 := a2.trans_lt a1; replace b2 := b2.trans_lt b1
      --> a2 : pb g i < M;  b2 : pb g' j < M
      simp only [he, map_add, map_smul, LinearMap.add_apply, LinearMap.smul_apply, smul_eq_mul, hB, a1, a2, b1, b2, Prod.mk.injEq]
      --> ⊢ I (pa g i) (pb g i) (pa g' j) (pb g' j) + (if s = 0 then 1 else -1) * I (pb g i) (pa g i) (pa g' j) (pb g' j) + (if s' = 0 then 1 else -1) * (I (pa g i) (pb g i) (pb g' j) (pa g' j) + (if s = 0 then 1 else -1) * I (pb g i) (pa g i) (pb g' j) (pa g' j)) = if g = g' ∧ s = s' then 2 * (I (pa g i) (pb g i) (pa g j) (pb g j) + (if s = 0 then 1 else -1) * I (pa g i) (pb g i) (pb g j) (pa g j)) else 0
      rw [hs _ a2 _ a1 _ b1 _ b2, hs _ a2 _ a1 _ b2 _ b1]
      --> ⊢ … + (if s = 0 then 1 else -1) * … + (if s' = 0 then 1 else -1) * (I (pa g i) (pb g i) (pb g' j) (pa g' j) + (if s = 0 then 1 else -1) * I (pa g i) (pb g i) (pa g' j) (pb g' j)) = …
      by_cases hg : g = g'
      --> hg : g = g'
      · subst hg
        --> hj : j < n (g, s').1;  hl : g < 4 ∧ s' < 2;  b1 : pa g j < M;  b3 : cl (pa g j) (pb g j) = g
        --> b2 : pb g j < M
        --> ⊢ … + … + (if s' = 0 then 1 else -1) * (I (pa g i) (pb g i) (pb g j) (pa g j) + (if s = 0 then 1 else -1) * I (pa g i) (pb g i) (pa g j) (pb g j)) = if g = g ∧ s = s' then 2 * (I (pa g i) (pb g i) (pa g j) (pb g j) + (if s = 0 then 1 else -1) * I (pa g i) (pb g i) (pb g j) (pa g j)) else 0
        have k2 := hk.2; have l2 := hl.2
        --> k2 : s < 2;  l2 : s' < 2
        interval_cases s <;> interval_cases s' <;> simp <;> ring
      --> hg : ¬g = g'
      · rw [h0 _ a1 _ a2 _ b1 _ b2 (by rwa [a3, b3]), h0 _ a1 _ a2 _ b2 _ b1 (by rwa [a3, (P.b _ b2 _ b1).2.1, b3])]
        --> ⊢ 0 + (if s = 0 then 1 else -1) * 0 + (if s' = 0 then 1 else -1) * (0 + (if s = 0 then 1 else -1) * 0) = …
        simp [hg])
    (by rintro ⟨g, s⟩ hk; simp only [mem_product, mem_range] at hk; exact hY g hk.1 s hk.2) U
  --> y : ℕ → ℕ → ℝ
  --> hy : ∑ k ∈ range 4 ×ˢ range 2, ∑ a ∈ range (rk k.1 k.2), (PP M U) (∑ i ∈ range (n k.1), F k.1 k.2 a i • e k i) ^ 2 ≤ 2 * (PP M U) y - ((BB M I) y) y
  refine ⟨y, le_trans (le_of_eq ?_) hy⟩
  --> ⊢ … = ∑ k ∈ range 4 ×ˢ range 2, ∑ a ∈ range (rk k.1 k.2), (PP M U) (∑ i ∈ range (n k.1), F k.1 k.2 a i • e k i) ^ 2
  have key : ∀ g < 4, ∀ f : ℕ → ℝ, ∀ p < M, ∀ q < M, ∑ i ∈ range (n g), f i * (dl (pa g i) p * dl (pb g i) q) = if cl p q = g ∧ q ≤ p then f (ix p q) else 0 := by
    intro g hg f p hp q hq
    --> g : ℕ;  hg : g < 4;  f : ℕ → ℝ;  p : ℕ;  hp : p < M;  q : ℕ;  hq : q < M
    obtain ⟨-, -, -, b1, b2, b3⟩ := P.b p hp q hq
    --> b1 : ix p q < n (cl p q);  b2 : pa (cl p q) (ix p q) = max p q;  b3 : pb (cl p q) (ix p q) = min p q
    have : ∀ i ∈ range (n g), f i * (dl (pa g i) p * dl (pb g i) q) = if ix p q = i then (if cl p q = g ∧ q ≤ p then f i else 0) else 0 := by
      intro i hi
      --> i : ℕ;  hi : i ∈ range (n g)
      obtain ⟨-, a2, a3, a4⟩ := P.a g hg i (mem_range.1 hi)
      --> a2 : pb g i ≤ pa g i;  a3 : cl (pa g i) (pb g i) = g;  a4 : ix (pa g i) (pb g i) = i
      unfold dl; /-> ⊢ f i * ((if pa g i = p then 1 else 0) * if pb g i = q then 1 else 0) = … -/ grind
    rw [sum_congr rfl this, sum_ite_eq]; /-> ⊢ (if ix p q ∈ range (n g) then … else 0) = if cl p q = g ∧ q ≤ p then f (ix p q) else 0 -/ grind
  have k2 : ∀ g < 4, ∀ s, ∀ f : ℕ → ℝ, PP M U (∑ i ∈ range (n g), f i • e (g, s) i) = s2 M fun p q => (if cl p q = g then wt s p q * f (ix p q) else 0) * U p q := by
    intro g hg s f
    --> g : ℕ;  hg : g < 4;  s : ℕ;  f : ℕ → ℝ
    refine s2_congr fun p hp q hq => ?_
    --> p : ℕ;  hp : p < M;  q : ℕ;  hq : q < M
    --> ⊢ (∑ i ∈ range (n g), f i • e (g, s) i) p q * U p q = (if cl p q = g then wt s p q * f (ix p q) else 0) * U p q
    congr 1
    --> ⊢ (∑ i ∈ range (n g), f i • e (g, s) i) p q = if cl p q = g then wt s p q * f (ix p q) else 0
    obtain ⟨-, b1, b2, -⟩ := P.b p hp q hq
    --> b1 : cl p q = cl q p;  b2 : ix p q = ix q p
    trans (∑ i ∈ range (n g), f i * (dl (pa g i) p * dl (pb g i) q)) + (if s = 0 then 1 else -1 : ℝ) * ∑ i ∈ range (n g), f i * (dl (pa g i) q * dl (pb g i) p)
    --> ⊢ … = ∑ i ∈ range (n g), f i * (dl (pa g i) p * dl (pb g i) q) + (if s = 0 then 1 else -1) * ∑ i ∈ range (n g), f i * (dl (pa g i) q * dl (pb g i) p)
    · simp only [Finset.sum_apply, mul_sum, ← sum_add_distrib, he, hE, Pi.smul_apply, Pi.add_apply, smul_eq_mul]
      --> ⊢ ∑ x ∈ range (n g), f x * (dl (pa g x) p * dl (pb g x) q + (if s = 0 then 1 else -1) * (dl (pb g x) p * dl (pa g x) q)) = ∑ x ∈ range (n g), (f x * (dl (pa g x) p * dl (pb g x) q) + (if s = 0 then 1 else -1) * (f x * (dl (pa g x) q * dl (pb g x) p)))
      exact sum_congr rfl fun _ _ => by ring
    --> ⊢ ∑ i ∈ range (n g), f i * (dl (pa g i) p * dl (pb g i) q) + (if s = 0 then 1 else -1) * ∑ i ∈ range (n g), f i * (dl (pa g i) q * dl (pb g i) p) = …
    rw [key g hg f p hp q hq, key g hg f q hq p hp, ← b1, ← b2, wt]
    --> ⊢ ((if cl p q = g ∧ q ≤ p then f (ix p q) else 0) + (if s = 0 then 1 else -1) * if cl p q = g ∧ p ≤ q then f (ix p q) else 0) = if cl p q = g then ((if q ≤ p then 1 else 0) + if p ≤ q then if s = 0 then 1 else -1 else 0) * f (ix p q) else 0
    grind
  rw [sum_product, sum_congr rfl fun g hg => by simp only [k2 g (mem_range.1 hg), sq, s2_sq, s4_sum]; rfl, s4_sum]
  --> ⊢ … = s4 M fun p q r s => ∑ k ∈ range 4, ∑ k_1 ∈ range 2, ∑ k_2 ∈ range (rk k k_1), (if cl p q = k then wt k_1 p q * F k k_1 k_2 (ix p q) else 0) * U p q * ((if cl r s = k then wt k_1 r s * F k k_1 k_2 (ix r s) else 0) * U r s)
  refine s4_congr fun a ha b hb c hc d hd => ?_
  --> a : ℕ;  ha : a < M;  b : ℕ;  hb : b < M;  c : ℕ;  hc : c < M;  d : ℕ;  hd : d < M
  --> ⊢ … = ∑ k ∈ range 4, ∑ k_1 ∈ range 2, ∑ k_2 ∈ range (rk k k_1), (if cl a b = k then wt k_1 a b * F k k_1 k_2 (ix a b) else 0) * U a b * ((if cl c d = k then wt k_1 c d * F k k_1 k_2 (ix c d) else 0) * U c d)
  rw [sum_eq_single_of_mem (cl a b) (mem_range.2 (P.b a ha b hb).1) (fun g _ hg => by simp [hg.symm])]
  --> ⊢ … = ∑ k ∈ range 2, ∑ k_1 ∈ range (rk (cl a b) k), (if cl a b = cl a b then wt k a b * F (cl a b) k k_1 (ix a b) else 0) * U a b * ((if cl c d = cl a b then wt k c d * F (cl a b) k k_1 (ix c d) else 0) * U c d)
  by_cases h : cl a b = cl c d
  --> h : cl a b = cl c d
  · simp only [h, if_true, mul_sum, sum_mul]
    --> ⊢ ∑ x ∈ range 2, ∑ i ∈ range (rk (cl c d) x), wt x a b * wt x c d * (F (cl c d) x i (ix a b) * F (cl c d) x i (ix c d)) * (U a b * U c d) = ∑ x ∈ range 2, ∑ x_1 ∈ range (rk (cl c d) x), wt x a b * F (cl c d) x x_1 (ix a b) * U a b * (wt x c d * F (cl c d) x x_1 (ix c d) * U c d)
    exact sum_congr rfl fun _ _ => sum_congr rfl fun _ _ => by ring
  --> h : ¬cl a b = cl c d
  · simp [h, Ne.symm h]

theorem blk_pos {M nb} {cl ox : ℕ → ℕ → ℕ} {no : ℕ → ℕ} {A : ℕ → ℕ → ℕ → ℝ}
    (h : ∀ p < M, ∀ q < M, cl p q < nb ∧ ox p q < no (cl p q)) (hA : ∀ g < nb, psd (no g) (A g)) (U : ℕ → ℕ → ℝ) :
    0 ≤ s4 M fun a b c d => (if cl a b = cl c d then A (cl a b) (ox a b) (ox c d) else 0) * (U a b * U c d) := by
  refine (sum_nonneg fun g hg => hA g (mem_range.1 hg) fun i => s2 M fun a b => dl (cl a b) g * (dl (ox a b) i * U a b)).trans_eq ?_
  --> ⊢ (∑ i ∈ range nb, ∑ i_1 ∈ range (no i), ∑ j ∈ range (no i), (s2 M fun a b => dl (cl a b) i * (dl (ox a b) i_1 * U a b)) * A i i_1 j * s2 M fun a b => dl (cl a b) i * (dl (ox a b) j * U a b)) = …
  simp only [mul_comm (s2 _ _) (A _ _ _), mul_assoc, s2_sq, s4_mul, s4_sum]
  --> ⊢ (s4 M fun p q r s => ∑ k ∈ range nb, ∑ k_1 ∈ range (no k), ∑ k_2 ∈ range (no k), A k k_1 k_2 * (dl (cl p q) k * (dl (ox p q) k_1 * (U p q * (dl (cl r s) k * (dl (ox r s) k_2 * U r s)))))) = …
  refine s4_congr fun a ha b hb c hc d hd => ?_
  --> a : ℕ;  ha : a < M;  b : ℕ;  hb : b < M;  c : ℕ;  hc : c < M;  d : ℕ;  hd : d < M
  --> ⊢ ∑ k ∈ range nb, ∑ k_1 ∈ range (no k), ∑ k_2 ∈ range (no k), A k k_1 k_2 * (dl (cl a b) k * (dl (ox a b) k_1 * (U a b * (dl (cl c d) k * (dl (ox c d) k_2 * U c d))))) = …
  obtain ⟨a1, a2⟩ := h a ha b hb
  --> a1 : cl a b < nb;  a2 : ox a b < no (cl a b)
  obtain ⟨b1, b2⟩ := h c hc d hd
  --> b1 : cl c d < nb;  b2 : ox c d < no (cl c d)
  rw [sum_eq_single_of_mem (cl a b) (mem_range.2 a1) (fun g _ hg => by simp [dl, hg.symm])]
  --> ⊢ ∑ k ∈ range (no (cl a b)), ∑ k_1 ∈ range (no (cl a b)), A (cl a b) k k_1 * (dl (cl a b) (cl a b) * (dl (ox a b) k * (U a b * (dl (cl c d) (cl a b) * (dl (ox c d) k_1 * U c d))))) = …
  by_cases h : cl a b = cl c d
  --> h : cl a b = cl c d
  · rw [h] at a2; /-> a2 : ox a b < no (cl c d) -/ simp [dl, h, a2, b2]
  --> h : ¬cl a b = cl c d
  · simp [dl, h, Ne.symm h]

end My
end
end

-- Module Gau
def Gau.Facts : Prop :=
  (∀ «G» : ℕ, «G» < (4 : ℕ) → (∀ «s» : ℕ, «s» < (4 : ℕ) → (∀ «a» : ℕ, «a» < (Numerics.«nA» «G» «s») → (((Numerics.«bp» «G» (0 : ℕ) (Numerics.«bi» «G» «s» «a» (0 : ℕ))) = («s» % (2 : ℕ))) ∧ (((Numerics.«bp» «G» (1 : ℕ) (Numerics.«bi» «G» «s» «a» (1 : ℕ))) = («s» / (2 : ℕ))) ∧ (((Numerics.«ba» «G» (1 : ℕ) (Numerics.«bi» «G» «s» «a» (1 : ℕ))) = (Numerics.«ba» «G» (0 : ℕ) (Numerics.«bi» «G» «s» «a» (0 : ℕ)))) ∧ ((Numerics.«ba» «G» (2 : ℕ) (Numerics.«bi» «G» «s» «a» (2 : ℕ))) = (Numerics.«ba» «G» (0 : ℕ) (Numerics.«bi» «G» «s» «a» (0 : ℕ)))))))))) ∧
  True
section
noncomputable section
namespace My
open QM Finset Real Numerics
lemma tT_succ (n : ℕ) : tT (n+1) = tT n + n + 1 := by
  unfold tT
  have : (n+1)*(n+1+1) = n*(n+1)+2*(n+1) := by ring
  omega
lemma tT_mono : Monotone tT := monotone_nat_of_le_succ fun n => by rw [tT_succ]; omega
lemma ta_spec (n : ℕ) : tT (ta n) ≤ n ∧ n < tT (ta n+1) := by
  induction n with
  | zero => rw [ta]; simp [tT]
  | succ n ih =>
    rw [ta]; simp only [Nat.add_one_ne_zero, if_false, dite_false, Nat.add_sub_cancel]
    have := tT_succ (ta n+1)
    split_ifs <;> omega
lemma ta_eq {i j : ℕ} (h : j ≤ i) : ta (tT i+j) = i ∧ tb (tT i+j) = j := by
  have h1 := ta_spec (tT i+j)
  have h2 := tT_succ i
  have : ta (tT i+j) = i := by
    rcases lt_trichotomy (ta (tT i+j)) i with h3|h3|h3
    · have := tT_mono (Nat.add_one_le_of_lt h3); omega
    · exact h3
    · have := tT_mono (Nat.add_one_le_of_lt h3); omega
  simp [tb, this]
lemma tri_cases (i j : ℕ) : (ta (tri i j) = i ∧ tb (tri i j) = j) ∨ (ta (tri i j) = j ∧ tb (tri i j) = i) := by
  unfold tri; split_ifs with h
  exacts [.inl (ta_eq h), .inr (ta_eq (by omega))]
lemma kd_dl : kd = dl := by ext i j; simp [kd, dl]

def HI (f : ℝ → ℝ) (v : ℝ) : Prop := Integrable f ∧ ∫ x, f x = v
lemma HI.add {f g v w} (h : HI f v) (k : HI g w) : HI (fun x => f x+g x) (v+w) :=
  ⟨h.1.add k.1, by rw [integral_add h.1 k.1, h.2, k.2]⟩
lemma HI.mul {f v} (h : HI f v) (c : ℝ) : HI (fun x => c*f x) (c*v) :=
  ⟨h.1.const_mul c, by rw [integral_const_mul, h.2]⟩
lemma HI.sum {f : ℕ → ℝ → ℝ} {v : ℕ → ℝ} (n : ℕ) (h : ∀ i, HI (f i) (v i)) : HI (fun x => ∑ i ∈ range n, f i x) (∑ i ∈ range n, v i) := …  -- left out, as it's much like another proof
lemma HI.cg {f g v w} (h : HI f v) (a : ∀ x, g x = f x) (b : w = v) : HI g w := by rwa [funext a, b]
lemma HI.sh {f v} (h : HI f v) (m : ℝ) : HI (fun x => f (x-m)) v :=
  ⟨h.1.comp_sub_right m, by rw [integral_sub_right_eq_self, h.2]⟩
lemma hi_mom {A : ℝ} (h : 0 < A) (n : ℕ) : HI (fun x => x^n*exp (-A*x^2)) (qm_expansion n 0 0 (1/(2*A)) 0 0*√(π/A)) := by
  constructor
  --> ⊢ Integrable (fun x => x ^ n * rexp (-A * x ^ 2)) volume
  · simpa using integrable_rpow_mul_exp_neg_mul_sq h (s := n) (by linarith [n.cast_nonneg (α := ℝ)])
  --> ⊢ ∫ (x : ℝ), (fun x => x ^ n * rexp (-A * x ^ 2)) x = qm_expansion n 0 0 (1 / (2 * A)) 0 0 * √(π / A)
  · have := Gaussian.line_overlap (a := A) (b := 0) (A := 0) (B := 0) (i := n) (j := 0) (by linarith)
    --> this : ∫ (x : ℝ), Gaussian.line A 0 n x * Gaussian.line 0 0 0 x = qm_overlap A 0 n 0 0 0
    simpa [Gaussian.line, qm_overlap, qm_product] using this
lemma hi_poly {A : ℝ} (h : 0 < A) (a b c d e : ℝ) : HI (fun x => (a+b*x+c*x^2+d*x^3+e*x^4)*exp (-A*x^2)) (√(π/A)*(a+c*(1/A)/2+3/4*e*(1/A)^2)) := by
  refine ((((((hi_mom h 0).mul a).add ((hi_mom h 1).mul b)).add ((hi_mom h 2).mul c)).add ((hi_mom h 3).mul d)).add ((hi_mom h 4).mul e)).cg (fun x => by ring) ?_
  --> ⊢ √(π / A) * … = a * (qm_expansion 0 0 0 (1 / (2 * A)) 0 0 * √(π / A)) + b * (qm_expansion 1 0 0 (1 / (2 * A)) 0 0 * √(π / A)) + c * (qm_expansion 2 0 0 (1 / (2 * A)) 0 0 * √(π / A)) + d * (qm_expansion 3 0 0 (1 / (2 * A)) 0 0 * √(π / A)) + e * (qm_expansion 4 0 0 (1 / (2 * A)) 0 0 * √(π / A))
  simp [qm_expansion]; /-> ⊢ √(π / A) * (a + c * A⁻¹ / 2 + 3 / 4 * e * (A ^ 2)⁻¹) = a * √(π / A) + c * (A⁻¹ * 2⁻¹ * √(π / A)) + e * ((A⁻¹ * 2⁻¹ * (A⁻¹ * 2⁻¹) + 2 * (A⁻¹ * 2⁻¹ * (A⁻¹ * 2⁻¹))) * √(π / A)) -/ ring
def al (d : ℕ) (a : ℝ) : ℝ := if d = 0 then 0 else 4*a^2
def be (d : ℕ) (a : ℝ) : ℝ := if d = 0 then 1 else -2*a
def lb (d : ℕ) (a c x : ℝ) : ℝ := (al d a*(x-c)^2+be d a)*exp (-a*(x-c)^2)
lemma lb0 (a c x : ℝ) : lb 0 a c x = exp (-a*(x-c)^2) := by simp [lb, al, be]
lemma hi_lb (d e : ℕ) (a c b f A B C : ℝ) (h : 0 < a+b+A) :
    HI (fun x => lb d a c x*lb e b f x*exp (-(A*x^2-2*B*x+C))) (√(π*(1/(a+b+A)))*gl d a c e b f (1/(a+b+A)) (a*c+b*f+B) (a*c^2+b*f^2+C)) := by
  obtain ⟨m, hm⟩ : ∃ m, m = (a*c+b*f+B)*(1/(a+b+A)) := ⟨_, rfl⟩
  have hB : B = m*(a+b+A)-a*c-b*f := by rw [hm]; field_simp; /-> ⊢ B = a * c + b * f + B - a * c - b * f -/ ring
  refine (((hi_poly h ((al d a*(m-c)^2+be d a)*(al e b*(m-f)^2+be e b))
    ((al d a*(m-c)^2+be d a)*(2*al e b*(m-f))+2*al d a*(m-c)*(al e b*(m-f)^2+be e b))
    ((al d a*(m-c)^2+be d a)*al e b+al d a*(al e b*(m-f)^2+be e b)+4*al d a*al e b*(m-c)*(m-f))
    (2*al d a*al e b*(2*m-c-f)) (al d a*al e b)).sh m).mul (exp ((a*c+b*f+B)*m-(a*c^2+b*f^2+C)))).cg (fun x => ?_) ?_
  --> x : ℝ  ⊢ (long)
  · have : exp (-a*(x-c)^2)*exp (-b*(x-f)^2)*exp (-(A*x^2-2*B*x+C)) = exp ((a*c+b*f+B)*m-(a*c^2+b*f^2+C))*exp (-(a+b+A)*(x-m)^2) := by
      simp only [← exp_add]; congr 1; rw [hB]; /-> ⊢ -a * (x - c) ^ 2 + -b * (x - f) ^ 2 + -(A * x ^ 2 - 2 * (m * (a + b + A) - a * c - b * f) * x + C) = (a * c + b * f + (m * (a + b + A) - a * c - b * f)) * m - (a * c ^ 2 + b * f ^ 2 + C) + -(a + b + A) * (x - m) ^ 2 -/ ring
    unfold lb
    linear_combination (al d a*(x-c)^2+be d a)*(al e b*(x-f)^2+be e b)*this
  --> ⊢ √(π * (1 / (a + b + A))) * … = rexp ((a * c + b * f + B) * m - (a * c ^ 2 + b * f ^ 2 + C)) * (√(π / (a + b + A)) * ((al d a * (m - c) ^ 2 + be d a) * (al e b * (m - f) ^ 2 + be e b) + ((al d a * (m - c) ^ 2 + be d a) * al e b + al d a * (al e b * (m - f) ^ 2 + be e b) + 4 * al d a * al e b * (m - c) * (m - f)) * (1 / (a + b + A)) / 2 + 3 / 4 * (al d a * al e b) * (1 / (a + b + A)) ^ 2))
  · simp only [gl, ← hm, gq, al, be, mul_one_div π]
    generalize 1/(a+b+A) = v
    --> v : ℝ  ⊢ (long)
    by_cases h1 : d = 0 <;> by_cases h2 : e = 0 <;> simp only [h1, h2, if_true, if_false, and_true, and_false, or_true, or_false] <;> ring
def sn (y s : ℕ) : ℝ := if y = 1 ∧ s = 1 then -1 else 1
lemma sgl_eq (y s : ℕ) (x : ℝ) : sgl y s x = sn y s*x := by unfold sgl sn; /-> ⊢ (if y = 1 ∧ s = 1 then -x else x) = (if y = 1 ∧ s = 1 then -1 else 1) * x -/ split_ifs <;> simp
def ob (y d : ℕ) (a c x : ℝ) : ℝ := ∑ s ∈ range (nl y), sn y s*lb d a (cn c s) x
def f1 (G k i d : ℕ) : ℝ → ℝ := ob (bt G k i) d (ba G k i) (bc G k i)
def w1 (G k i : ℕ) (x : ℝ) : ℝ := ∑ s ∈ range (nl (wy G k i)), exp (-wa G k i*(x-cn (wc G k i) s)^2)
def r1 (G w k : ℕ) (x : ℝ) : ℝ := exp (-rA G w*(x-rc G k)^2)
lemma ba_pos (G k i : ℕ) : 0 < ba G k i := by unfold ba; /-> ⊢ 0 < max (ba0 G k i) (1 / 1024) -/ positivity
lemma wa_pos (G k i : ℕ) : 0 ≤ wa G k i := by unfold wa; /-> ⊢ 0 ≤ if i = 0 then 0 else |wa0 G k i| -/ positivity
lemma rA_pos (G w : ℕ) : 0 ≤ rA G w := by unfold rA; /-> ⊢ 0 ≤ if w = 0 then 0 else |rb0 G| -/ positivity
lemma cn_sq (c : ℝ) (s : ℕ) : cn c s^2 = c^2 := by unfold cn; /-> ⊢ (if s = 0 then c else -c) ^ 2 = c ^ 2 -/ split_ifs <;> simp
lemma w1_zero (G k : ℕ) (x : ℝ) : w1 G k 0 x = 1 := by simp [w1, wy, nl, wa]
lemma iOne_eq (G k w i d j e p q : ℕ) : iOne G k w i d j e p q = ∫ x, f1 G k i d x*(f1 G k j e x*(w1 G k p x*(w1 G k q x*r1 G w k x))) := by
  have h : 0 < ba G k i+ba G k j+(wa G k p+wa G k q+rA G w) := by linarith [ba_pos G k i, ba_pos G k j, wa_pos G k p, wa_pos G k q, rA_pos G w]
  refine (HI.cg (HI.sum (nl (bt G k i)) fun s => HI.sum (nl (bt G k j)) fun t => HI.sum (nl (wy G k p)) fun y => HI.sum (nl (wy G k q)) fun z =>
    (hi_lb d e _ (cn (bc G k i) s) _ (cn (bc G k j) t) _ (wB G k p y+wB G k q z+rB G w k) (wC G k p+wC G k q+rC G w k) h).mul (sn (bt G k i) s*sn (bt G k j) t)) (fun x => ?_) ?_).2.symm
  --> x : ℝ
  --> ⊢ … = ∑ i_1 ∈ range (nl (bt G k i)), ∑ i_2 ∈ range (nl (bt G k j)), ∑ i_3 ∈ range (nl (wy G k p)), ∑ i_4 ∈ range (nl (wy G k q)), sn (bt G k i) i_1 * sn (bt G k j) i_2 * (lb d (ba G k i) (cn (bc G k i) i_1) x * lb e (ba G k j) (cn (bc G k j) i_2) x * rexp (-((wa G k p + wa G k q + rA G w) * x ^ 2 - 2 * (wB G k p i_3 + wB G k q i_4 + rB G w k) * x + (wC G k p + wC G k q + rC G w k))))
  · simp only [f1, ob, w1, sum_mul]
    simp only [mul_sum]
    --> ⊢ ∑ x_1 ∈ range (nl (bt G k i)), ∑ x_2 ∈ range (nl (bt G k j)), ∑ x_3 ∈ range (nl (wy G k p)), ∑ i_1 ∈ range (nl (wy G k q)), sn (bt G k i) x_1 * lb d (ba G k i) (cn (bc G k i) x_1) x * (sn (bt G k j) x_2 * lb e (ba G k j) (cn (bc G k j) x_2) x * (rexp (-wa G k p * (x - cn (wc G k p) x_3) ^ 2) * (rexp (-wa G k q * (x - cn (wc G k q) i_1) ^ 2) * r1 G w k x))) = …
    refine sum_congr rfl fun s _ => sum_congr rfl fun t _ => sum_congr rfl fun y _ => sum_congr rfl fun z _ => ?_
    --> s : ℕ;  x✝³ : s ∈ range (nl (bt G k i));  t : ℕ;  x✝² : t ∈ range (nl (bt G k j));  y : ℕ
    --> x✝¹ : y ∈ range (nl (wy G k p));  z : ℕ;  x✝ : z ∈ range (nl (wy G k q))  ⊢ (long)
    have : ∀ a b c d e f : ℝ, e = f → a*b*(c*d*exp e) = a*c*(b*d*exp f) := by intros; subst_vars; /-> ⊢ a✝ * b✝ * (c✝ * d✝ * rexp f✝) = a✝ * c✝ * (b✝ * d✝ * rexp f✝) -/ ring
    simp only [r1, ← exp_add]; apply this
    --> ⊢ -wa G k p * (x - cn (wc G k p) y) ^ 2 + (-wa G k q * (x - cn (wc G k q) z) ^ 2 + -rA G w * (x - rc G k) ^ 2) = -(… - 2 * (wB G k p y + wB G k q z + rB G w k) * x + (wC G k p + wC G k q + rC G w k))
    simp only [wB, wC, rB, rC]
    --> ⊢ … = -(… - 2 * (wa G k p * cn (wc G k p) y + wa G k q * cn (wc G k q) z + rA G w * rc G k) * x + (wa G k p * wc G k p ^ 2 + wa G k q * wc G k q ^ 2 + rA G w * rc G k ^ 2))
    rw [← cn_sq (wc G k p) y, ← cn_sq (wc G k q) z]; /-> ⊢ … = -(… + (wa G k p * cn (wc G k p) y ^ 2 + wa G k q * cn (wc G k q) z ^ 2 + rA G w * rc G k ^ 2)) -/ ring
  · simp only [iOne, mul_sum, sgl_eq, bB, bC, cn_sq]
    exact sum_congr rfl fun s _ => sum_congr rfl fun t _ => sum_congr rfl fun y _ => sum_congr rfl fun z _ => by ring
lemma iOne_s1 (G k w i d j e p q : ℕ) : iOne G k w i d j e p q = iOne G k w j e i d p q := by
  simp only [iOne_eq]; congr 1; ext x; /-> x : ℝ  ⊢ f1 G k i d x * (f1 G k j e x * (w1 G k p x * (w1 G k q x * r1 G w k x))) = f1 G k j e x * (f1 G k i d x * (w1 G k p x * (w1 G k q x * r1 G w k x))) -/ ring
lemma iOne_s2 (G k w i d j e p q : ℕ) : iOne G k w i d j e p q = iOne G k w i d j e q p := by
  simp only [iOne_eq]; congr 1; ext x; /-> x : ℝ  ⊢ f1 G k i d x * (f1 G k j e x * (w1 G k p x * (w1 G k q x * r1 G w k x))) = f1 G k i d x * (f1 G k j e x * (w1 G k q x * (w1 G k p x * r1 G w k x))) -/ ring
lemma f1_neg {k : ℕ} (hk : k < 2) (G i d : ℕ) (x : ℝ) : f1 G k i d (-x) = (-1)^bp G k i*f1 G k i d x := by
  have h : ∀ a c, lb d a c (-x) = lb d a (-c) x := fun a c => by unfold lb; /-> a c : ℝ  ⊢ (al d a * (-x - c) ^ 2 + be d a) * rexp (-a * (-x - c) ^ 2) = (al d a * (x - -c) ^ 2 + be d a) * rexp (-a * (x - -c) ^ 2) -/ rw [show (-x-c)^2 = (x- -c)^2 by ring]
  simp only [f1, ob, h]
  --> ⊢ ∑ x_1 ∈ range (nl (bt G k i)), sn (bt G k i) x_1 * lb d (ba G k i) (-cn (bc G k i) x_1) x = (-1) ^ bp G k i * ∑ s ∈ range (nl (bt G k i)), sn (bt G k i) s * lb d (ba G k i) (cn (bc G k i) s) x
  by_cases h2 : bt G k i = 2
  --> h2 : bt G k i = 2
  · simp [h2, nl, bp, bc, hk, cn]
  --> h2 : ¬bt G k i = 2
  · by_cases h1 : bt G k i = 1 <;> simp [h1, h2, nl, bp, sum_range_succ, sn, cn] <;> ring
lemma w1_neg {k : ℕ} (hk : k < 2) (G i : ℕ) (x : ℝ) : w1 G k i (-x) = w1 G k i x := by
  have h : ∀ c, (-x-c)^2 = (x- -c)^2 := fun c => by ring
  simp only [w1, h]
  --> ⊢ ∑ x_1 ∈ range (nl (wy G k i)), rexp (-wa G k i * (x - -cn (wc G k i) x_1) ^ 2) = ∑ s ∈ range (nl (wy G k i)), rexp (-wa G k i * (x - cn (wc G k i) s) ^ 2)
  by_cases h2 : wy G k i = 2
  --> h2 : wy G k i = 2
  · simp [h2, nl, wc, hk, cn]
  --> h2 : ¬wy G k i = 2
  · simp [h2, nl, sum_range_succ, cn]; /-> ⊢ rexp (-(wa G k i * (x + wc G k i) ^ 2)) + rexp (-(wa G k i * (x + -wc G k i) ^ 2)) = rexp (-(wa G k i * (x - wc G k i) ^ 2)) + rexp (-(wa G k i * (x + wc G k i) ^ 2)) -/ ring
lemma int_odd {f : ℝ → ℝ} (h : ∀ x, f (-x) = -f x) : ∫ x, f x = 0 := by
  have := integral_neg_eq_self f volume
  simp only [h, integral_neg] at this; linarith
lemma iOne_zero {G k i j : ℕ} (hk : k < 2) (h : (bp G k i+bp G k j)%2 = 1) (w d e p q : ℕ) : iOne G k w i d j e p q = 0 := by
  rw [iOne_eq]; refine int_odd fun x => ?_
  --> x : ℝ
  --> ⊢ f1 G k i d (-x) * (f1 G k j e (-x) * (w1 G k p (-x) * (w1 G k q (-x) * r1 G w k (-x)))) = -(f1 G k i d x * (f1 G k j e x * (w1 G k p x * (w1 G k q x * r1 G w k x))))
  have h1 : (-1:ℝ)^bp G k i*(-1)^bp G k j = -1 := by rw [← pow_add]; /-> ⊢ (-1) ^ (bp G k i + bp G k j) = -1 -/ exact (Nat.odd_iff.2 h).neg_one_pow
  have h2 : r1 G w k (-x) = r1 G w k x := by simp [r1, rc, hk]
  simp only [f1_neg hk, w1_neg hk, h2]
  --> ⊢ (-1) ^ bp G k i * f1 G k i d x * ((-1) ^ bp G k j * f1 G k j e x * …) = -(f1 G k i d x * (f1 G k j e x * (w1 G k p x * (w1 G k q x * r1 G w k x))))
  linear_combination (f1 G k i d x*(f1 G k j e x*(w1 G k p x*(w1 G k q x*r1 G w k x))))*h1

def sp (f : ℕ → ℝ → ℝ) (x : Space) : ℝ := f 0 (x 0)*f 1 (x 1)*f 2 (x 2)
lemma int_sp (f : ℕ → ℝ → ℝ) : ∫ x, sp f x = (∫ x, f 0 x)*(∫ x, f 1 x)*∫ x, f 2 x := by
  rw [← (PiLp.volume_preserving_toLp (Fin 3)).integral_comp (MeasurableEquiv.toLp 2 _).measurableEmbedding]
  simpa [sp, Fin.prod_univ_three] using integral_fintype_prod_volume_eq_prod (fun (k : Fin 3) => f k)
def pt (a b c : ℝ) : Space := !₂[a, b, c]
@[simp] lemma pt0 (a b c : ℝ) : pt a b c 0 = a := rfl
@[simp] lemma pt1 (a b c : ℝ) : pt a b c 1 = b := rfl
@[simp] lemma pt2 (a b c : ℝ) : pt a b c 2 = c := rfl
lemma gs_pt (e a b c : ℝ) (x : Space) : gs e (pt a b c) x = exp (-e*(x 0-a)^2)*exp (-e*(x 1-b)^2)*exp (-e*(x 2-c)^2) := by
  simp only [gs, nsq, ← exp_add, pt0, pt1, pt2]; congr 1; /-> ⊢ -e * ((x.ofLp 0 - a) ^ 2 + (x.ofLp 1 - b) ^ 2 + (x.ofLp 2 - c) ^ 2) = -e * (x.ofLp 0 - a) ^ 2 + -e * (x.ofLp 1 - b) ^ 2 + -e * (x.ofLp 2 - c) ^ 2 -/ ring
def ch (G s a : ℕ) : Space → ℝ := sp fun k => f1 G k (bi G s a k) 0
def w3 (G m : ℕ) : Space → ℝ := sp fun k => w1 G k (wi G m k)
def ph (G p : ℕ) : Space → ℝ := lc (nA G (osy G p)) (oC G p) (ch G (osy G p))
lemma sum3_mul (l m n : ℕ) (f g h : ℕ → ℝ) : (∑ i ∈ range l, f i)*(∑ i ∈ range m, g i)*(∑ i ∈ range n, h i) = ∑ i ∈ range l, ∑ j ∈ range m, ∑ k ∈ range n, f i*g j*h k := by
  simp only [mul_assoc, sum_mul]; simp only [mul_sum]
lemma osy_lt (G p : ℕ) : osy G p < 4 := Nat.mod_lt _ (by norm_num)
lemma w1_pos (G k i : ℕ) (x : ℝ) : 0 ≤ w1 G k i x := by unfold w1; /-> ⊢ 0 ≤ ∑ s ∈ range (nl (wy G k i)), rexp (-wa G k i * (x - cn (wc G k i) s) ^ 2) -/ positivity
lemma w3_pos (G m : ℕ) (x : Space) : 0 ≤ w3 G m x := mul_nonneg (mul_nonneg (w1_pos ..) (w1_pos ..)) (w1_pos ..)
lemma slow_e1 {a : ℝ} (h : 0 ≤ a) (c : ℝ) (k : Fin 3) : Slow fun x : Space => exp (-a*(x k-c)^2) := by
  simpa using (((Tempered.id.coord k).sub (.const c)).gaussian h : Tempered fun x : Space => exp (-a*‖x k-c‖^2)).slow
lemma slow_w1 (G k i : ℕ) (j : Fin 3) : Slow fun x : Space => w1 G k i (x j) :=
  Slow.sum _ fun s _ => slow_e1 (wa_pos ..) _ _
@[fun_prop] lemma slow_w3 (G m : ℕ) : Slow (w3 G m) := ((slow_w1 ..).mul (slow_w1 ..)).mul (slow_w1 ..)
def dv (m k : ℕ) : ℕ := if m = k then 1 else 0
def chd (G s a m : ℕ) : Space → ℝ := sp fun k => f1 G k (bi G s a k) (dv m k)
def bR (G s a i j k : ℕ) : Space := pt (cn (bc G 0 (bi G s a 0)) i) (cn (bc G 1 (bi G s a 1)) j) (cn (bc G 2 (bi G s a 2)) k)
def l3 (G s a : ℕ) (f : Space → Space → ℝ) : Space → ℝ :=
  lc (nl (bt G 0 (bi G s a 0))) (sn (bt G 0 (bi G s a 0))) fun i => lc (nl (bt G 1 (bi G s a 1))) (sn (bt G 1 (bi G s a 1))) fun j =>
    lc (nl (bt G 2 (bi G s a 2))) (sn (bt G 2 (bi G s a 2))) fun k => f (bR G s a i j k)
def gd (m : ℕ) (e : ℝ) (R x : Space) : ℝ := (al (dv m 0) e*(x 0-R 0)^2+be (dv m 0) e)*(al (dv m 1) e*(x 1-R 1)^2+be (dv m 1) e)*(al (dv m 2) e*(x 2-R 2)^2+be (dv m 2) e)*gs e R x
section
variable (H : Gau.Facts) {G s a : ℕ} (hG : G < 4) (hs : s < 4) (ha : a < nA G s)
include H hG hs ha
lemma chd_eq (m : ℕ) : chd G s a m = l3 G s a (gd m (ba G 0 (bi G s a 0))) := by
  obtain ⟨-, -, h1, h2⟩ := H.1 G hG s hs a ha
  --> h1 : ba G 1 (bi G s a 1) = ba G 0 (bi G s a 0);  h2 : ba G 2 (bi G s a 2) = ba G 0 (bi G s a 0)
  ext x
  --> x : Space  ⊢ chd G s a m x = l3 G s a (gd m (ba G 0 (bi G s a 0))) x
  simp only [chd, sp, f1, ob, sum3_mul, h1, h2]
  simp only [l3, lc, mul_sum, gd, bR, gs_pt, pt0, pt1, pt2, lb]
  exact sum_congr rfl fun _ _ => sum_congr rfl fun _ _ => sum_congr rfl fun _ _ => by ring
lemma ch_eq : ch G s a = l3 G s a (gs (ba G 0 (bi G s a 0))) := by
  have : gd 3 = gs := by ext e R x; /-> e : ℝ;  R x : Space  ⊢ gd 3 e R x = gs e R x -/ simp [gd, dv, al, be]
  rw [← this, ← chd_eq H hG hs ha]; /-> ⊢ ch G s a = chd G s a 3 -/ rfl
lemma ra_chd (m : ℕ) : Rapid (chd G s a m) := by
  rw [chd_eq H hG hs ha]
  --> ⊢ Rapid (l3 G s a (gd m (ba G 0 (bi G s a 0))))
  refine ra_lc (fun i _ => ra_lc (fun j _ => ra_lc (fun k _ => ?_) _) _) _
  --> i : ℕ;  x✝² : i < nl (bt G 0 (bi G s a 0));  j : ℕ;  x✝¹ : j < nl (bt G 1 (bi G s a 1));  k : ℕ
  --> x✝ : k < nl (bt G 2 (bi G s a 2))  ⊢ Rapid (gd m (ba G 0 (bi G s a 0)) (bR G s a i j k))
  have := (sm_gs (ba_pos G 0 (bi G s a 0)) (bR G s a i j k)).ra
  --> this : Rapid (gs (ba G 0 (bi G s a 0)) (bR G s a i j k))
  unfold gd; /-> ⊢ Rapid fun x => (al (dv m 0) (ba G 0 (bi G s a 0)) * (x.ofLp 0 - (bR G s a i j k).ofLp 0) ^ 2 + be (dv m 0) (ba G 0 (bi G s a 0))) * (al (dv m 1) (ba G 0 (bi G s a 0)) * (x.ofLp 1 - (bR G s a i j k).ofLp 1) ^ 2 + be (dv m 1) (ba G 0 (bi G s a 0))) * (al (dv m 2) (ba G 0 (bi G s a 0)) * (x.ofLp 2 - (bR G s a i j k).ofLp 2) ^ 2 + be (dv m 2) (ba G 0 (bi G s a 0))) * gs (ba G 0 (bi G s a 0)) (bR G s a i j k) x -/ fun_prop
lemma sm_ch : Sm (ch G s a) := by
  rw [ch_eq H hG hs ha]
  --> ⊢ Sm (l3 G s a (gs (ba G 0 (bi G s a 0))))
  exact sm_lc (fun i _ => sm_lc (fun j _ => sm_lc (fun k _ => sm_gs (ba_pos ..) _) _) _) _
lemma lap_ch (x : Space) : lap (ch G s a) x = chd G s a 0 x+chd G s a 1 x+chd G s a 2 x := by
  have h := sm_gs (ba_pos G 0 (bi G s a 0))
  --> h : ∀ (c : Space), Sm (gs (ba G 0 (bi G s a 0)) c)
  simp only [ch_eq H hG hs ha, chd_eq H hG hs ha, l3]
  rw [(sm_lc' (fun i _ => sm_lc (fun j _ => sm_lc (fun k _ => h _) _) _) _).2]
  simp only [lc, ← sum_add_distrib, ← mul_add]
  refine sum_congr rfl fun i _ => congrArg _ ?_
  --> i : ℕ;  x✝ : i ∈ range (nl (bt G 0 (bi G s a 0)))  ⊢ (long)
  rw [(sm_lc' (fun j _ => sm_lc (fun k _ => h _) _) _).2]
  refine sum_congr rfl fun j _ => congrArg _ ?_
  --> j : ℕ;  x✝ : j ∈ range (nl (bt G 1 (bi G s a 1)))
  --> ⊢ (fun a_1 => lap (lc (nl (bt G 2 (bi G s a 2))) (sn (bt G 2 (bi G s a 2))) fun k => gs (ba G 0 (bi G s a 0)) (bR G s a i a_1 k))) j x = ∑ x_1 ∈ range (nl (bt G 2 (bi G s a 2))), sn (bt G 2 (bi G s a 2)) x_1 * (gd 0 (ba G 0 (bi G s a 0)) (bR G s a i j x_1) x + gd 1 (ba G 0 (bi G s a 0)) (bR G s a i j x_1) x + gd 2 (ba G 0 (bi G s a 0)) (bR G s a i j x_1) x)
  beta_reduce
  --> ⊢ lap (lc (nl (bt G 2 (bi G s a 2))) (sn (bt G 2 (bi G s a 2))) fun k => gs (ba G 0 (bi G s a 0)) (bR G s a i j k)) x = …
  rw [(sm_lc' (fun k _ => h _) _).2]
  --> ⊢ lc (nl (bt G 2 (bi G s a 2))) (sn (bt G 2 (bi G s a 2))) (fun a_1 => lap (gs (ba G 0 (bi G s a 0)) (bR G s a i j a_1))) x = …
  refine sum_congr rfl fun k _ => congrArg _ ?_
  --> k : ℕ;  x✝ : k ∈ range (nl (bt G 2 (bi G s a 2)))
  --> ⊢ … k x = gd 0 (ba G 0 (bi G s a 0)) (bR G s a i j k) x + gd 1 (ba G 0 (bi G s a 0)) (bR G s a i j k) x + gd 2 (ba G 0 (bi G s a 0)) (bR G s a i j k) x
  simp [lap_gs, gd, dv, al, be, nsq]; ring
end
lemma ra_ph (H : Gau.Facts) {G : ℕ} (hG : G < 4) (p : ℕ) : Rapid (ph G p) :=
  ra_lc (fun _ ha => (sm_ch H hG (osy_lt ..) ha).ra) _
end My
end
end

-- Module Ee
section
noncomputable section
namespace My
open QM Finset Real Numerics

def SK (K : ℝ → ℝ) : Prop := Slow fun y : Config 2 => K (‖y 0 - y 1‖ ^ 2)

theorem sk_exp {w : ℝ} (hw : 0 ≤ w) : SK fun s => exp (-w * s) := by
  refine ⟨by fun_prop, 1, 0, fun y => ?_⟩
  --> y : Config 2  ⊢ |(fun s => rexp (-w * s)) (‖y 0 - y 1‖ ^ 2)| ≤ 1 * (1 + ‖y‖) ^ 0
  rw [pow_zero, mul_one, abs_of_pos (exp_pos _), exp_le_one_iff]
  --> ⊢ -w * ‖y 0 - y 1‖ ^ 2 ≤ 0
  nlinarith [sq_nonneg ‖y 0 - y 1‖]

theorem sk_rg {n : ℕ} {a : ℕ → ℝ} (h : ∀ j, 0 ≤ a j) (c : ℕ → ℝ) : SK (rg n c a) := by
  have : ∀ j, Slow fun y : Config 2 => exp (-a j * ‖y 0 - y 1‖ ^ 2) := fun j => sk_exp (h j)
  unfold SK rg
  --> ⊢ Slow fun y => ∑ j ∈ range n, c j * rexp (-a j * ‖y 0 - y 1‖ ^ 2)
  exact Slow.sum _ fun j _ => (Slow.const _).mul (this j)

variable {K : ℝ → ℝ} {f g : Space → ℝ}

theorem ee_int (hK : SK K) (hf : Rapid f) (hg : Rapid g) :
    Integrable fun y : Config 2 => K (‖y 0 - y 1‖ ^ 2) * (f (y 0) * g (y 1)) :=
  ((Slow.weight hK).mul_rapid (by fun_prop)).integrable

theorem ee_it (hK : SK K) (hf : Rapid f) (hg : Rapid g) :
    ee K f g = ∫ x, ∫ y, K (‖x - y‖ ^ 2) * (f x * g y) ∧ ee K f g = ∫ y, ∫ x, K (‖x - y‖ ^ 2) * (f x * g y) := by
  have h : Integrable (fun z : Space × Space => K (‖z.1 - z.2‖ ^ 2) * (f z.1 * g z.2)) (volume.prod volume) :=
    ((measurePreserving_finTwoArrow volume).integrable_comp_emb (MeasurableEquiv.measurableEmbedding _)).1 (ee_int hK hf hg)
  have e : ee K f g = ∫ z : Space × Space, K (‖z.1 - z.2‖ ^ 2) * (f z.1 * g z.2) ∂(volume.prod volume) :=
    (measurePreserving_finTwoArrow volume).integral_comp' (fun z : Space × Space => K (‖z.1 - z.2‖ ^ 2) * (f z.1 * g z.2))
  exact ⟨e.trans (integral_prod _ h), e.trans (integral_prod_symm _ h)⟩

theorem bil_ee (hK : SK K) : Bil (ee K) := by
  constructor
  --> ⊢ ∀ {f g : Space → ℝ}, Rapid f → Rapid g → ee K f g = ee K g f
  · intro f g hf hg
    --> f g : Space → ℝ;  hf : Rapid f;  hg : Rapid g
    rw [(ee_it hK hf hg).1, (ee_it hK hg hf).2]
    --> ⊢ ∫ (x : Space) (y : Space), K (‖x - y‖ ^ 2) * (f x * g y) = ∫ (y : Space) (x : Space), K (‖x - y‖ ^ 2) * (g x * f y)
    congr 1; ext x; congr 1; ext y
    --> x y : Space  ⊢ K (‖x - y‖ ^ 2) * (f x * g y) = K (‖y - x‖ ^ 2) * (g y * f x)
    rw [norm_sub_rev]; /-> ⊢ K (‖y - x‖ ^ 2) * (f x * g y) = K (‖y - x‖ ^ 2) * (g y * f x) -/ ring
  --> ⊢ ∀ {f f' g : Space → ℝ} (c : ℝ), Rapid f → Rapid f' → Rapid g → ee K (fun x => f x + c * f' x) g = ee K f g + c * ee K f' g
  · intro f f' g c hf hf' hg
    --> f f' g : Space → ℝ;  c : ℝ;  hf : Rapid f;  hf' : Rapid f';  hg : Rapid g
    unfold ee
    --> ⊢ ∫ (y : Config 2), K (‖y 0 - y 1‖ ^ 2) * ((fun x => f x + c * f' x) (y 0) * g (y 1)) = (∫ (y : Config 2), K (‖y 0 - y 1‖ ^ 2) * (f (y 0) * g (y 1))) + c * ∫ (y : Config 2), K (‖y 0 - y 1‖ ^ 2) * (f' (y 0) * g (y 1))
    rw [← integral_const_mul, ← integral_add (ee_int hK hf hg) ((ee_int hK hf' hg).const_mul c)]
    --> ⊢ … = ∫ (a : Config 2), K (‖a 0 - a 1‖ ^ 2) * (f (a 0) * g (a 1)) + c * (K (‖a 0 - a 1‖ ^ 2) * (f' (a 0) * g (a 1)))
    congr 1; ext y; /-> y : Config 2  ⊢ … = K (‖y 0 - y 1‖ ^ 2) * (f (y 0) * g (y 1)) + c * (K (‖y 0 - y 1‖ ^ 2) * (f' (y 0) * g (y 1))) -/ ring

def flp (k : Fin 3) : Space ≃ₗᵢ[ℝ] Space :=
  LinearIsometryEquiv.piLpCongrRight 2 fun i => if i = k then LinearIsometryEquiv.neg ℝ else LinearIsometryEquiv.refl ℝ ℝ

theorem flp_ap (k i : Fin 3) (x : Space) : flp k x i = if i = k then -x i else x i := by
  simp only [flp, LinearIsometryEquiv.piLpCongrRight_apply]
  split_ifs <;> simp

theorem ee_odd (hK : SK K) (hf : Rapid f) (hg : Rapid g) (T : Space ≃ₗᵢ[ℝ] Space)
    (h : ∀ x y, f (T x) * g (T y) = -(f x * g y)) : ee K f g = 0 := by
  have e : ∀ F : Space → ℝ, ∫ x, F (T x) = ∫ x, F x := fun F =>
    T.measurePreserving.integral_comp T.toHomeomorph.measurableEmbedding F
  suffices ee K f g = -ee K f g by linarith
  rw [(ee_it hK hf hg).1, ← integral_neg, ← e]
  --> ⊢ ∫ (x : Space) (y : Space), K (‖T x - y‖ ^ 2) * (f (T x) * g y) = ∫ (a : Space), -∫ (y : Space), K (‖a - y‖ ^ 2) * (f a * g y)
  congr 1; ext x
  --> x : Space
  --> ⊢ ∫ (y : Space), K (‖T x - y‖ ^ 2) * (f (T x) * g y) = -∫ (y : Space), K (‖x - y‖ ^ 2) * (f x * g y)
  rw [← integral_neg, ← e]
  --> ⊢ ∫ (x_1 : Space), K (‖T x - T x_1‖ ^ 2) * (f (T x) * g (T x_1)) = ∫ (a : Space), -(K (‖x - a‖ ^ 2) * (f x * g a))
  congr 1; ext y
  --> y : Space  ⊢ K (‖T x - T y‖ ^ 2) * (f (T x) * g (T y)) = -(K (‖x - y‖ ^ 2) * (f x * g y))
  rw [h, ← map_sub, T.norm_map]; /-> ⊢ K (‖x - y‖ ^ 2) * -(f x * g y) = -(K (‖x - y‖ ^ 2) * (f x * g y)) -/ ring

def e1 (w : ℝ) (F G : ℝ → ℝ) : ℝ := ∫ x, F x * ∫ y, exp (-w * (y - x) ^ 2) * G y

theorem ee_sp {n : ℕ} {a : ℕ → ℝ} (h : ∀ j, 0 ≤ a j) (c : ℕ → ℝ) {F G : ℕ → ℝ → ℝ} (hf : Rapid (sp F)) (hg : Rapid (sp G)) :
    ee (rg n c a) (sp F) (sp G) = ∑ j ∈ range n, c j * (e1 (a j) (F 0) (G 0) * e1 (a j) (F 1) (G 1) * e1 (a j) (F 2) (G 2)) := by
  have : ee (rg n c a) (sp F) (sp G) = ∑ j ∈ range n, c j * ee (fun s => exp (-a j * s)) (sp F) (sp G) := by
    simp only [ee, rg, ← integral_const_mul]
    --> ⊢ ∫ (y : Config 2), (∑ j ∈ range n, c j * rexp (-a j * ‖y 0 - y 1‖ ^ 2)) * (sp F (y 0) * sp G (y 1)) = ∑ j ∈ range n, ∫ (a_1 : Config 2), c j * (rexp (-a j * ‖a_1 0 - a_1 1‖ ^ 2) * (sp F (a_1 0) * sp G (a_1 1)))
    rw [← integral_finset_sum _ fun j _ => (ee_int (sk_exp (h j)) hf hg).const_mul _]
    --> ⊢ … = ∫ (a_1 : Config 2), ∑ i ∈ range n, c i * (rexp (-a i * ‖a_1 0 - a_1 1‖ ^ 2) * (sp F (a_1 0) * sp G (a_1 1)))
    simp only [sum_mul, mul_assoc]
  rw [this]
  --> ⊢ ∑ j ∈ range n, c j * ee (fun s => rexp (-a j * s)) (sp F) (sp G) = …
  refine sum_congr rfl fun j _ => ?_
  --> j : ℕ;  x✝ : j ∈ range n
  --> ⊢ c j * ee (fun s => rexp (-a j * s)) (sp F) (sp G) = c j * (e1 (a j) (F 0) (G 0) * e1 (a j) (F 1) (G 1) * e1 (a j) (F 2) (G 2))
  congr 1
  --> ⊢ … = … * e1 (a j) (F 2) (G 2)
  rw [(ee_it (sk_exp (h j)) hf hg).1]
  --> ⊢ ∫ (x : Space) (y : Space), rexp (-a j * ‖x - y‖ ^ 2) * (sp F x * sp G y) = …
  refine Eq.trans ?_ (int_sp fun k x => F k x * ∫ y, exp (-a j * (y - x) ^ 2) * G k y)
  --> ⊢ … = ∫ (x : Space), sp (fun k x => F k x * ∫ (y : ℝ), rexp (-a j * (y - x) ^ 2) * G k y) x
  congr 1; ext x
  --> x : Space  ⊢ ∫ (y : Space), … = …
  have := int_sp fun k y => exp (-a j * (y - if k = 0 then x 0 else if k = 1 then x 1 else x 2) ^ 2) * G k y
  simp only [sp, if_true, one_ne_zero, if_false, OfNat.ofNat_ne_zero, OfNat.ofNat_ne_one] at this
  --> this : ∫ (x_1 : Space), rexp (-a j * (x_1.ofLp 0 - x.ofLp 0) ^ 2) * G 0 (x_1.ofLp 0) * (rexp (-a j * (x_1.ofLp 1 - x.ofLp 1) ^ 2) * G 1 (x_1.ofLp 1)) * (rexp (-a j * (x_1.ofLp 2 - x.ofLp 2) ^ 2) * G 2 (x_1.ofLp 2)) = ((∫ (x_1 : ℝ), rexp (-a j * (x_1 - x.ofLp 0) ^ 2) * G 0 x_1) * ∫ (x_1 : ℝ), rexp (-a j * (x_1 - x.ofLp 1) ^ 2) * G 1 x_1) * ∫ (x_1 : ℝ), rexp (-a j * (x_1 - x.ofLp 2) ^ 2) * G 2 x_1
  refine Eq.trans ?_ ((congrArg (sp F x * ·) this).trans (by simp only [sp]; ring))
  --> ⊢ … = sp F x * ∫ (x_1 : Space), rexp (-a j * (x_1.ofLp 0 - x.ofLp 0) ^ 2) * G 0 (x_1.ofLp 0) * (rexp (-a j * (x_1.ofLp 1 - x.ofLp 1) ^ 2) * G 1 (x_1.ofLp 1)) * (rexp (-a j * (x_1.ofLp 2 - x.ofLp 2) ^ 2) * G 2 (x_1.ofLp 2))
  simp only [← integral_const_mul]
  --> ⊢ … = ∫ (a_1 : Space), sp F x * (rexp (-a j * (a_1.ofLp 0 - x.ofLp 0) ^ 2) * G 0 (a_1.ofLp 0) * (rexp (-a j * (a_1.ofLp 1 - x.ofLp 1) ^ 2) * G 1 (a_1.ofLp 1)) * (rexp (-a j * (a_1.ofLp 2 - x.ofLp 2) ^ 2) * G 2 (a_1.ofLp 2)))
  congr 1; ext y
  --> y : Space
  --> ⊢ … = sp F x * (rexp (-a j * (y.ofLp 0 - x.ofLp 0) ^ 2) * G 0 (y.ofLp 0) * (rexp (-a j * (y.ofLp 1 - x.ofLp 1) ^ 2) * G 1 (y.ofLp 1)) * (rexp (-a j * (y.ofLp 2 - x.ofLp 2) ^ 2) * G 2 (y.ofLp 2)))
  rw [norm_sub_rev, nsq]
  --> ⊢ rexp (-a j * ((y.ofLp 0 - x.ofLp 0) ^ 2 + (y.ofLp 1 - x.ofLp 1) ^ 2 + (y.ofLp 2 - x.ofLp 2) ^ 2)) * (sp F x * sp G y) = …
  simp only [sp, mul_add, exp_add]; /-> ⊢ … * … * … * (F 0 (x.ofLp 0) * F 1 (x.ofLp 1) * F 2 (x.ofLp 2) * (G 0 (y.ofLp 0) * G 1 (y.ofLp 1) * G 2 (y.ofLp 2))) = F 0 (x.ofLp 0) * F 1 (x.ofLp 1) * F 2 (x.ofLp 2) * (rexp (-a j * (y.ofLp 0 - x.ofLp 0) ^ 2) * G 0 (y.ofLp 0) * (rexp (-a j * (y.ofLp 1 - x.ofLp 1) ^ 2) * G 1 (y.ofLp 1)) * (rexp (-a j * (y.ofLp 2 - x.ofLp 2) ^ 2) * G 2 (y.ofLp 2))) -/ ring

theorem g_mul {a b : ℝ} (h : 0 < a + b) (c f x : ℝ) : exp (-a * (x - c) ^ 2) * exp (-b * (x - f) ^ 2) =
    exp (-(a * b / (a + b)) * (c - f) ^ 2) * exp (-(a + b) * (x - (a * c + b * f) / (a + b)) ^ 2) := by
  rw [← exp_add, ← exp_add]; congr 1; field_simp; ring

theorem hi_gg {a b : ℝ} (h : 0 < a + b) (c f : ℝ) : HI (fun x => exp (-a * (x - c) ^ 2) * exp (-b * (x - f) ^ 2))
    (√(π / (a + b)) * exp (-(a * b / (a + b)) * (c - f) ^ 2)) := by
  have h1 : HI (fun x => exp (-(a + b) * (x - (a * c + b * f) / (a + b)) ^ 2)) (√(π / (a + b))) :=
    ⟨(integrable_exp_neg_mul_sq h).comp_sub_right _, (integral_sub_right_eq_self (fun x => exp (-(a + b) * x ^ 2)) _).trans (integral_gaussian _)⟩
  exact (h1.mul _).cg (g_mul h c f) (mul_comm _ _)

theorem e1_sum {w p q : ℝ} (hw : 0 ≤ w) (hp : 0 < p) (hq : 0 < q) (n m : ℕ) (A B P Q : ℕ → ℝ) :
    e1 w (fun x => ∑ u ∈ range n, A u * exp (-p * (x - P u) ^ 2)) (fun x => ∑ u ∈ range m, B u * exp (-q * (x - Q u) ^ 2)) =
    π / √(p * q + w * (p + q)) * ∑ u ∈ range n, A u * ∑ v ∈ range m, B v * exp (-(p * q * w / (p * q + w * (p + q))) * (P u - Q v) ^ 2) := by
  have h1 : 0 < w + q := by positivity
  have h2 : 0 < p + w * q / (w + q) := by positivity
  have i1 : ∀ x, ∫ y, exp (-w * (y - x) ^ 2) * ∑ u ∈ range m, B u * exp (-q * (y - Q u) ^ 2) = _ := fun x =>
    ((HI.sum m fun v => (hi_gg h1 x (Q v)).mul (B v)).cg (fun y => by rw [mul_sum]; exact sum_congr rfl fun _ _ => by ring) rfl).2
  --> i1 : ∀ (x : ℝ), ∫ (y : ℝ), rexp (-w * (y - x) ^ 2) * ∑ u ∈ range m, B u * rexp (-q * (y - Q u) ^ 2) = ∑ i ∈ range m, B i * (√(π / (w + q)) * rexp (-(w * q / (w + q)) * (x - Q i) ^ 2))
  simp only [e1, i1]
  --> ⊢ ∫ (x : ℝ), (∑ u ∈ range n, A u * rexp (-p * (x - P u) ^ 2)) * ∑ i ∈ range m, B i * (√(π / (w + q)) * rexp (-(w * q / (w + q)) * (x - Q i) ^ 2)) = …
  refine ((HI.sum n fun u => HI.sum m fun v => (hi_gg h2 (P u) (Q v)).mul (A u * B v * √(π / (w + q)))).cg (fun x => ?_) ?_).2
  --> x : ℝ
  --> ⊢ … = ∑ i ∈ range n, ∑ i_1 ∈ range m, A i * B i_1 * √(π / (w + q)) * (rexp (-p * (x - P i) ^ 2) * rexp (-(w * q / (w + q)) * (x - Q i_1) ^ 2))
  · rw [sum_mul_sum]
    --> ⊢ ∑ i ∈ range n, ∑ j ∈ range m, A i * rexp (-p * (x - P i) ^ 2) * (B j * (√(π / (w + q)) * rexp (-(w * q / (w + q)) * (x - Q j) ^ 2))) = …
    exact sum_congr rfl fun _ _ => sum_congr rfl fun _ _ => by ring
  --> ⊢ … = ∑ i ∈ range n, ∑ i_1 ∈ range m, A i * B i_1 * √(π / (w + q)) * (√(π / (p + w * q / (w + q))) * rexp (-(p * (w * q / (w + q)) / (p + w * q / (w + q))) * (P i - Q i_1) ^ 2))
  · simp only [mul_sum]
    --> ⊢ ∑ x ∈ range n, ∑ i ∈ range m, π / √(p * q + w * (p + q)) * (A x * (B i * rexp (… * (P x - Q i) ^ 2))) = …
    refine sum_congr rfl fun _ _ => sum_congr rfl fun _ _ => ?_
    --> x✝² : x✝³ ∈ range n;  x✝ : x✝¹ ∈ range m
    --> ⊢ π / √(p * q + w * (p + q)) * (A x✝³ * (B x✝¹ * rexp (… * (P x✝³ - Q x✝¹) ^ 2))) = A x✝³ * B x✝¹ * √(π / (w + q)) * (√(π / (p + w * q / (w + q))) * rexp (… * (P x✝³ - Q x✝¹) ^ 2))
    have e : π / √(p * q + w * (p + q)) = √(π / (w + q)) * √(π / (p + w * q / (w + q))) := by
      rw [← sqrt_mul (by positivity), show π / (w + q) * (π / (p + w * q / (w + q))) = π ^ 2 / (p * q + w * (p + q)) by field_simp; /-> ⊢ q * p + w * (p + q) = (w + q) * p + w * q -/ ring,
        sqrt_div (by positivity), sqrt_sq pi_pos.le]
    rw [e, show p * (w * q / (w + q)) / (p + w * q / (w + q)) = p * q * w / (p * q + w * (p + q)) by field_simp; /-> ⊢ w * (p * q + w * (p + q)) = w * (p * (w + q) + w * q) -/ ring]
    --> ⊢ √(π / (w + q)) * √(π / (p + w * q / (w + q))) * … = A x✝³ * B x✝¹ * √(π / (w + q)) * (√(π / (p + w * q / (w + q))) * rexp (-(p * q * w / (p * q + w * (p + q))) * (P x✝³ - Q x✝¹) ^ 2))
    ring

end My
end
end

-- Module Pot
def Pot.Facts : Prop :=
  (∀ «G» : ℕ, «G» < (3 : ℕ) → (∀ «m» : ℕ, «m» < (105 : ℕ) → (∀ «k» : ℕ, «k» < (3 : ℕ) → (((Numerics.«wa» «G» «k» (Numerics.«wi» «G» ((4 : ℕ) + «m») «k»)) = (Numerics.«ka» «G» (Numerics.«uj» «m»))) ∧ (((Numerics.«wc» «G» «k» (Numerics.«wi» «G» ((4 : ℕ) + «m») «k»)) = (Numerics.«oR» «G» (Numerics.«uA» «m») «k»)) ∧ ((Numerics.«wy» «G» «k» (Numerics.«wi» «G» ((4 : ℕ) + «m») «k»)) = (Numerics.«uy» (Numerics.«uA» «m») «k»))))))) ∧
  True
section
noncomputable section
namespace My
open QM Finset Real Numerics
def o7 (A : ℕ) : ℕ := if A < 4 then A else if A = 4 then 3 else 4
def R7 (G A : ℕ) : Space := pt (cn (oR G (o7 A) 0) (if A = 6 then 1 else 0)) (cn (oR G (o7 A) 1) (if A = 4 then 1 else 0)) (oR G (o7 A) 2)
def Z7 (A : ℕ) : ℝ := oZ (o7 A)
def q7 (G A : ℕ) : ℝ := kq G (o7 A)
def og (G : ℕ) (e : ℝ) (A : ℕ) : Space → ℝ := sp fun k x => ∑ s ∈ range (nl (uy A k)), exp (-e*(x-cn (oR G A k) s)^2)
lemma og_sum (G : ℕ) (e : ℝ) (f : ℕ → ℝ) (x : Space) :
    ∑ A ∈ range 7, f (o7 A) * gs e (R7 G A) x = ∑ A ∈ range 5, f A * og G e A x := by
  simp only [R7, gs_pt, og, sp]
  simp [sum_range_succ, o7, uy, nl, cn]
  ring
lemma u_sum (F : ℕ → ℕ → ℝ) : ∑ m ∈ range 105, F (uj m) (uA m) =
    ∑ j ∈ range 5, ∑ A ∈ range 5, F j A + ∑ j ∈ range 20, ∑ A ∈ range 4, F (5+j) A := by
  rw [show 105 = 5*5+20*4 from rfl, sum_range_add, ← sum_range_div_mod 5 5, ← sum_range_div_mod 20 4]
  --> ⊢ ∑ x ∈ range (5 * 5), F (uj x) (uA x) + ∑ x ∈ range (20 * 4), F (uj (5 * 5 + x)) (uA (5 * 5 + x)) = ∑ p ∈ range (5 * 5), F (p / 5) (p % 5) + ∑ p ∈ range (20 * 4), F (5 + p / 4) (p % 4)
  refine congrArg₂ _ ?_ ?_ <;> refine sum_congr rfl fun m hm => ?_
  --> m : ℕ;  hm : m ∈ range (5 * 5)  ⊢ F (uj m) (uA m) = F (m / 5) (m % 5)
  · have : m < 25 := mem_range.1 hm
    simp [uj, uA, this]
  --> m : ℕ;  hm : m ∈ range (20 * 4)  ⊢ F (uj (5 * 5 + m)) (uA (5 * 5 + m)) = F (5 + m / 4) (m % 4)
  · simp [uj, uA]
lemma w3_og (H : Pot.Facts) {G m : ℕ} (hG : G < 3) (hm : m < 105) : w3 G (4+m) = og G (ka G (uj m)) (uA m) := by
  funext x
  --> x : Space  ⊢ w3 G (4 + m) x = og G (ka G (uj m)) (uA m) x
  obtain ⟨a0, b0, c0⟩ := H.1 G hG m hm 0 (by omega)
  --> a0 : wa G 0 (wi G (4 + m) 0) = ka G (uj m);  b0 : wc G 0 (wi G (4 + m) 0) = oR G (uA m) 0
  --> c0 : wy G 0 (wi G (4 + m) 0) = uy (uA m) 0
  obtain ⟨a1, b1, c1⟩ := H.1 G hG m hm 1 (by omega)
  --> a1 : wa G 1 (wi G (4 + m) 1) = ka G (uj m);  b1 : wc G 1 (wi G (4 + m) 1) = oR G (uA m) 1
  --> c1 : wy G 1 (wi G (4 + m) 1) = uy (uA m) 1
  obtain ⟨a2, b2, c2⟩ := H.1 G hG m hm 2 (by omega)
  --> a2 : wa G 2 (wi G (4 + m) 2) = ka G (uj m);  b2 : wc G 2 (wi G (4 + m) 2) = oR G (uA m) 2
  --> c2 : wy G 2 (wi G (4 + m) 2) = uy (uA m) 2
  simp only [w3, og, sp, w1, a0, b0, c0, a1, b1, c1, a2, b2, c2]
lemma ka_pos (H : Pot.Facts) {G : ℕ} (hG : G < 3) : ∀ j < 25, 0 ≤ ka G j := by
  intro j hj
  --> j : ℕ;  hj : j < 25
  obtain ⟨m, hm, rfl⟩ : ∃ m < 105, uj m = j := by
    by_cases h : j < 5
    --> h : j < 5
    · refine ⟨5*j, by omega, ?_⟩
      --> ⊢ uj (5 * j) = j
      unfold uj; /-> ⊢ (if 5 * j < 25 then 5 * j / 5 else 5 + (5 * j - 25) / 4) = j -/ split_ifs <;> omega
    --> h : ¬j < 5
    · refine ⟨25+4*(j-5), by omega, ?_⟩
      --> ⊢ uj (25 + 4 * (j - 5)) = j
      unfold uj; /-> ⊢ (if 25 + 4 * (j - 5) < 25 then (25 + 4 * (j - 5)) / 5 else 5 + (25 + 4 * (j - 5) - 25) / 4) = j -/ split_ifs <;> omega
  --> ⊢ 0 ≤ ka G (uj m)
  rw [← (H.1 G hG m hm 0 (by omega)).1]; /-> ⊢ 0 ≤ wa G 0 (wi G (4 + m) 0) -/ exact wa_pos ..
lemma Uf_eq (H : Pot.Facts) {G : ℕ} (hG : G < 3) (x : Space) :
    Uf Z7 (q7 G) (kc G) (kw G) (ka G) (R7 G) x = lc 109 (uc G) (w3 G) x := by
  set F : ℕ → ℕ → ℝ := fun j A => (oZ A * kc G j - if j < 5 then kq G A * kw G j else 0) * og G (ka G j) A x with hF
  have h1 : lc 109 (uc G) (w3 G) x = ∑ m ∈ range 105, F (uj m) (uA m) := by
    unfold lc
    --> ⊢ ∑ a ∈ range 109, uc G a * w3 G a x = ∑ m ∈ range 105, F (uj m) (uA m)
    rw [show 109 = 4+105 from rfl, sum_range_add, sum_eq_zero, zero_add]
    --> ⊢ ∑ x_1 ∈ range 105, uc G (4 + x_1) * w3 G (4 + x_1) x = ∑ m ∈ range 105, F (uj m) (uA m)
    · refine sum_congr rfl fun m hm => ?_
      --> m : ℕ;  hm : m ∈ range 105  ⊢ uc G (4 + m) * w3 G (4 + m) x = F (uj m) (uA m)
      rw [w3_og H hG (mem_range.1 hm)]; /-> ⊢ uc G (4 + m) * og G (ka G (uj m)) (uA m) x = F (uj m) (uA m) -/ simp [uc, hF]
    --> ⊢ ∀ x_1 ∈ range 4, uc G x_1 * w3 G x_1 x = 0
    · intro m hm; /-> m : ℕ;  hm : m ∈ range 4  ⊢ uc G m * w3 G m x = 0 -/ simp [uc, mem_range.1 hm]
  have h2 : Uf Z7 (q7 G) (kc G) (kw G) (ka G) (R7 G) x = ∑ j ∈ range 25, ∑ A ∈ range 5, F j A := by
    simp only [hF, ← og_sum]
    --> ⊢ … = ∑ x_1 ∈ range 25, ∑ A ∈ range 7, (oZ (o7 A) * kc G x_1 - if x_1 < 5 then kq G (o7 A) * kw G x_1 else 0) * gs (ka G x_1) (R7 G A) x
    rw [sum_comm]
    --> ⊢ … = ∑ y ∈ range 7, ∑ x_1 ∈ range 25, (oZ (o7 y) * kc G x_1 - if x_1 < 5 then kq G (o7 y) * kw G x_1 else 0) * gs (ka G x_1) (R7 G y) x
    refine sum_congr rfl fun A _ => ?_
    --> A : ℕ;  x✝ : A ∈ range 7
    --> ⊢ Z7 A * rg 25 (kc G) (ka G) (‖x - R7 G A‖ ^ 2) - q7 G A * rg 5 (kw G) (ka G) (‖x - R7 G A‖ ^ 2) = ∑ x_1 ∈ range 25, (oZ (o7 A) * kc G x_1 - if x_1 < 5 then kq G (o7 A) * kw G x_1 else 0) * gs (ka G x_1) (R7 G A) x
    simp only [rg, sub_mul, sum_sub_distrib, mul_sum, Z7, q7, gs, mul_assoc]
    --> ⊢ ∑ i ∈ range 25, oZ (o7 A) * (kc G i * rexp (-ka G i * ‖x - R7 G A‖ ^ 2)) - ∑ i ∈ range 5, kq G (o7 A) * (kw G i * rexp (-ka G i * ‖x - R7 G A‖ ^ 2)) = ∑ x_1 ∈ range 25, oZ (o7 A) * (kc G x_1 * rexp (-ka G x_1 * ‖x - R7 G A‖ ^ 2)) - ∑ x_1 ∈ range 25, (if x_1 < 5 then kq G (o7 A) * kw G x_1 else 0) * rexp (-ka G x_1 * ‖x - R7 G A‖ ^ 2)
    congr 1
    --> ⊢ ∑ i ∈ range 5, kq G (o7 A) * (kw G i * rexp (-ka G i * ‖x - R7 G A‖ ^ 2)) = ∑ x_1 ∈ range 25, (if x_1 < 5 then kq G (o7 A) * kw G x_1 else 0) * rexp (-ka G x_1 * ‖x - R7 G A‖ ^ 2)
    rw [show 25 = 5+20 from rfl, sum_range_add, sum_eq_zero (s := range 20) (by simp), add_zero]
    --> ⊢ … = ∑ x_1 ∈ range 5, …
    exact sum_congr rfl fun j hj => by simp [mem_range.1 hj, mul_assoc]
  rw [h1, h2, u_sum, show 25 = 5+20 from rfl, sum_range_add]
  --> ⊢ ∑ x ∈ range 5, ∑ A ∈ range 5, F x A + ∑ x ∈ range 20, ∑ A ∈ range 5, F (5 + x) A = ∑ j ∈ range 5, ∑ A ∈ range 5, F j A + ∑ j ∈ range 20, ∑ A ∈ range 4, F (5 + j) A
  refine congrArg _ (sum_congr rfl fun j _ => ?_)
  --> j : ℕ;  x✝ : j ∈ range 20  ⊢ ∑ A ∈ range 5, F (5 + j) A = ∑ A ∈ range 4, F (5 + j) A
  rw [sum_range_succ _ 4]; /-> ⊢ ∑ x ∈ range 4, F (5 + j) x + F (5 + j) 4 = ∑ A ∈ range 4, F (5 + j) A -/ simp [hF, oZ]
lemma Z7_pos (A : ℕ) : 0 ≤ Z7 A := by unfold Z7 oZ; /-> ⊢ 0 ≤ ↑(if o7 A = 0 then 4 else if o7 A = 1 then 7 else if o7 A < 4 then 1 else 0) -/ split_ifs <;> norm_num
lemma Z7_sum : ∑ A ∈ range 7, Z7 A = 14 := by simp [sum_range_succ, Z7, oZ, o7]; /-> ⊢ 4 + 7 + 1 + 1 + 1 = 14 -/ norm_num
lemma dil_eq (G : ℕ) : dilated (1000*Numerics.gt G) nuclei = [(4, R7 G 0), (7, R7 G 1), (1, R7 G 2), (1, R7 G 4), (1, R7 G 3)] := by
  simp only [dilated, nuclei, List.map, List.cons.injEq, Prod.mk.injEq, true_and, and_true]
  --> ⊢ (1000 * gt G) • !₂[0, 0, -1.811] = R7 G 0 ∧ (1000 * gt G) • !₂[0, 0, 1.036] = R7 G 1 ∧ (1000 * gt G) • !₂[0, 0, -4.321] = R7 G 2 ∧ (1000 * gt G) • !₂[0, -1.559, 2.158] = R7 G 4 ∧ (1000 * gt G) • !₂[0, 1.559, 2.158] = R7 G 3
  refine ⟨?_, ?_, ?_, ?_, ?_⟩ <;> ext k <;> fin_cases k <;> simp [R7, pt, cn, oR, o7] <;> ring
lemma nuc_eq (G : ℕ) (y : Space) : ((dilated (1000*Numerics.gt G) nuclei).map fun n => n.1/‖y-n.2‖).sum = ∑ A ∈ range 7, Z7 A*(1/‖y-R7 G A‖) := by
  rw [dil_eq]; simp [sum_range_succ, Z7, oZ, o7]; /-> ⊢ 4 / ‖y - R7 G 0‖ + (7 / ‖y - R7 G 1‖ + (‖y - R7 G 2‖⁻¹ + (‖y - R7 G 4‖⁻¹ + ‖y - R7 G 3‖⁻¹))) = 4 * ‖y - R7 G 0‖⁻¹ + 7 * ‖y - R7 G 1‖⁻¹ + ‖y - R7 G 2‖⁻¹ + ‖y - R7 G 3‖⁻¹ + ‖y - R7 G 4‖⁻¹ -/ ring
end My
end
end

-- Module Ob
def Ob.Facts : Prop :=
  (∀ «G» : ℕ, «G» < (3 : ℕ) → (((Numerics.«oneErrR» «G»)) ≤ (0 : ℝ))) ∧
  (∀ «G» : ℕ, «G» < (3 : ℕ) → (((Numerics.«oer» «G») ≥ (0 : ℝ)) ∧ (((Numerics.«oe» «G») ≤ (0 : ℝ)) ∧ (((Numerics.«eta» «G») > (0 : ℝ)) ∧ (((Numerics.«oM» «G») ≤ (Numerics.«oN» «G»)) ∧ ((∀ «m» : ℕ, «m» < (20 : ℕ) → ((Numerics.«uc» «G» ((89 : ℕ) + «m»)) ≥ (0 : ℝ))) ∧ (Numerics.psd (Numerics.«oN» «G») fun «i» «j» : ℕ => (((Numerics.«oh» «G» «i» «j») - (((Numerics.«oe» «G») + (Numerics.«oer» «G»)) * (Numerics.«kd» «i» «j»))) - (if ((«i» < (Numerics.«oM» «G»)) ∧ («j» < (Numerics.«oM» «G»))) then (Numerics.«sh» «G» «i» «j») else (0 : ℝ)))))))))) ∧
  True
section
noncomputable section
namespace My
open QM Finset Real Numerics
theorem oneR_eq (G : ℕ) : oneErrR G = oneErr G := rfl
theorem iPar_eq : iPar = iOne := by
  funext G k w i d j e p q
  --> G k w i d j e p q : ℕ  ⊢ iPar G k w i d j e p q = iOne G k w i d j e p q
  unfold iPar
  --> ⊢ (if k < 2 ∧ (bp G k i + bp G k j) % 2 = 1 then 0 else iOne G k w i d j e p q) = iOne G k w i d j e p q
  split_ifs with h
  --> h : k < 2 ∧ (bp G k i + bp G k j) % 2 = 1  ⊢ 0 = iOne G k w i d j e p q
  · exact (iOne_zero h.1 h.2 w d e p q).symm
  --> h : ¬(k < 2 ∧ (bp G k i + bp G k j) % 2 = 1)  ⊢ iOne G k w i d j e p q = iOne G k w i d j e p q
  · rfl
theorem iOne_tri (G k w i j p q : ℕ) : iOne G k w (ta (tri i j)) 0 (tb (tri i j)) 0 (ta (tri p q)) (tb (tri p q)) = iOne G k w i 0 j 0 p q := by
  rcases tri_cases i j with h|h <;> rcases tri_cases p q with g|g <;> rw [h.1,h.2,g.1,g.2]
  --> h : ta (tri i j) = i ∧ tb (tri i j) = j;  g : ta (tri p q) = q ∧ tb (tri p q) = p
  --> ⊢ iOne G k w i 0 j 0 q p = iOne G k w i 0 j 0 p q
  · rw [iOne_s2]
  --> h : ta (tri i j) = j ∧ tb (tri i j) = i;  g : ta (tri p q) = p ∧ tb (tri p q) = q
  --> ⊢ iOne G k w j 0 i 0 p q = iOne G k w i 0 j 0 p q
  · rw [iOne_s1]
  --> h : ta (tri i j) = j ∧ tb (tri i j) = i;  g : ta (tri p q) = q ∧ tb (tri p q) = p
  --> ⊢ iOne G k w j 0 i 0 q p = iOne G k w i 0 j 0 p q
  · rw [iOne_s1,iOne_s2]
theorem oI0_eq (G w i d j e p q : ℕ) : oI0 G w i d j e p q = iOne G 0 w i d j e p q := by
  unfold oI0 oA0 oB0
  --> ⊢ (if d = 0 ∧ e = 0 then iPar G 0 w (ta (tri i j)) 0 (tb (tri i j)) 0 (ta (tri p q)) (tb (tri p q)) else if d = 1 ∧ e = 0 ∧ p = 0 then iPar G 0 w i 1 j 0 0 q else if d = 0 ∧ e = 1 ∧ q = 0 then iPar G 0 w j 1 i 0 0 p else iOne G 0 w i d j e p q) = iOne G 0 w i d j e p q
  rw [iPar_eq]
  --> ⊢ (if d = 0 ∧ e = 0 then iOne G 0 w (ta (tri i j)) 0 (tb (tri i j)) 0 (ta (tri p q)) (tb (tri p q)) else if d = 1 ∧ e = 0 ∧ p = 0 then iOne G 0 w i 1 j 0 0 q else if d = 0 ∧ e = 1 ∧ q = 0 then iOne G 0 w j 1 i 0 0 p else iOne G 0 w i d j e p q) = iOne G 0 w i d j e p q
  split_ifs with h h h
  --> h : d = 0 ∧ e = 0
  --> ⊢ iOne G 0 w (ta (tri i j)) 0 (tb (tri i j)) 0 (ta (tri p q)) (tb (tri p q)) = iOne G 0 w i d j e p q
  · rw [h.1,h.2,iOne_tri]
  --> h✝ : ¬(d = 0 ∧ e = 0);  h : d = 1 ∧ e = 0 ∧ p = 0  ⊢ iOne G 0 w i 1 j 0 0 q = iOne G 0 w i d j e p q
  · rw [h.1,h.2.1,h.2.2]
  --> h✝¹ : ¬(d = 0 ∧ e = 0);  h✝ : ¬(d = 1 ∧ e = 0 ∧ p = 0);  h : d = 0 ∧ e = 1 ∧ q = 0
  --> ⊢ iOne G 0 w j 1 i 0 0 p = iOne G 0 w i d j e p q
  · rw [h.1,h.2.1,h.2.2,iOne_s1,iOne_s2]
  --> h✝¹ : ¬(d = 0 ∧ e = 0);  h✝ : ¬(d = 1 ∧ e = 0 ∧ p = 0);  h : ¬(d = 0 ∧ e = 1 ∧ q = 0)
  --> ⊢ iOne G 0 w i d j e p q = iOne G 0 w i d j e p q
  · rfl
theorem oI1_eq (G w i d j e p q : ℕ) : oI1 G w i d j e p q = iOne G 1 w i d j e p q := …  -- left out, as it's much like another proof
theorem oI2_eq (G w i d j e p q : ℕ) : oI2 G w i d j e p q = iOne G 2 w i d j e p q := …  -- left out, as it's much like another proof
def tm (G s a m : ℕ) : Space → ℝ := fun x => w3 G m x*chd G s a m x
def r3 (G w : ℕ) := sp (r1 G w)
theorem dn_dv : dn = dv := by funext m k; simp [dn,dv]
theorem r3_gs (G w : ℕ) : r3 G w = gs (rA G w) (pt (rc G 0) (rc G 1) (rc G 2)) := by
  funext x; rw [gs_pt]; /-> x : Space  ⊢ r3 G w x = rexp (-rA G w * (x.ofLp 0 - rc G 0) ^ 2) * rexp (-rA G w * (x.ofLp 1 - rc G 1) ^ 2) * rexp (-rA G w * (x.ofLp 2 - rc G 2) ^ 2) -/ rfl
@[fun_prop] theorem slow_r3 (G w : ℕ) : Slow (r3 G w) := by
  rw [r3_gs]; /-> ⊢ Slow (gs (rA G w) (pt (rc G 0) (rc G 1) (rc G 2))) -/ exact slow_gs (by apply rA_pos) _
theorem r3_zero (G : ℕ) : ip (r3 G 0) = dot := by
  rw [dot_ip]; congr 1; funext x; /-> x : Space  ⊢ r3 G 0 x = 1 -/ simp [r3,sp,r1,rA]
theorem w3_one (G : ℕ) {m : ℕ} (h : m<4) (x) : w3 G m x = 1 := by simp [w3,sp,wi,h,w1_zero]
theorem chd_ch (G s a : ℕ) {m : ℕ} (h : 3 ≤ m) : chd G s a m = ch G s a := by
  funext x
  --> x : Space  ⊢ chd G s a m x = ch G s a x
  simp [chd,ch,sp,dv,show m≠0 by omega,show m≠1 by omega,show m≠2 by omega]
theorem tm3 (G s a : ℕ) : tm G s a 3 = ch G s a := by
  funext x; /-> x : Space  ⊢ tm G s a 3 x = ch G s a x -/ simp [tm,w3_one,chd_ch]
def Lch (G s a : ℕ) := lc 89 (lcf G) (tm G s a)
def Vw (G : ℕ) : Space → ℝ := fun x => kap G-lc 89 (uc G) (w3 G) x
def Un (G : ℕ) := lc 20 (fun m => uc G (89+m)) fun m => w3 G (89+m)
def rho (G : ℕ) := lc 2 (rwt G) (r3 G)
theorem slow_Vw (G) : Slow (Vw G) := (Slow.const _).sub (slow_lc (fun m _ => slow_w3 G m) _)
theorem slow_Un (G) : Slow (Un G) := slow_lc (fun m _ => slow_w3 G _) _
theorem slow_rho (G) : Slow (rho G) := slow_lc (fun m _ => slow_r3 G _) _
def Blk (G t : ℕ) (B : (Space→ℝ)→(Space→ℝ)→ℝ) (f g : ℕ→ℕ→Space→ℝ) := ∀ s<4, ∀ s'<4, ∀ a<nA G s, ∀ b<nA G s',
  B (f s a) (g s' b) = if s=s' then oMX G a t s b else 0
theorem tx_eq {G t B f g} (hB : Bil B) (hf : ∀ s<4, ∀ a<nA G s, Rapid (f s a)) (hg : ∀ s<4, ∀ a<nA G s, Rapid (g s a))
    (h : Blk G t B f g) (j k : ℕ) : oTX G j k t =
    B (lc (nA G (osy G j)) (oc1 G t j) (f (osy G j))) (lc (nA G (osy G k)) (oc2 G t k) (g (osy G k))) := by
  rw [hB.both (hf _ (osy_lt G j)) (hg _ (osy_lt G k))]
  --> ⊢ oTX G j k t = ∑ a ∈ range (nA G (osy G j)), oc1 G t j a * ∑ k_1 ∈ range (nA G (osy G k)), oc2 G t k k_1 * B (f (osy G j) a) (g (osy G k) k_1)
  have := h _ (osy_lt G j) _ (osy_lt G k)
  --> this : ∀ a < nA G (osy G j), ∀ b < nA G (osy G k), B (f (osy G j) a) (g (osy G k) b) = if osy G j = osy G k then oMX G a t (osy G j) b else 0
  unfold oTX oHX
  --> ⊢ (if osy G j = osy G k then ∑ a ∈ range (nA G (osy G j)), oc1 G t j a * ∑ b ∈ range (nA G (osy G k)), oc2 G t k b * oMX G a t (osy G k) b else 0) = …
  split_ifs with e
  --> e : osy G j = osy G k
  --> ⊢ ∑ a ∈ range (nA G (osy G j)), oc1 G t j a * ∑ b ∈ range (nA G (osy G k)), oc2 G t k b * oMX G a t (osy G k) b = ∑ a ∈ range (nA G (osy G j)), oc1 G t j a * ∑ k_1 ∈ range (nA G (osy G k)), oc2 G t k k_1 * B (f (osy G j) a) (g (osy G k) k_1)
  · refine sum_congr rfl fun a ha => congrArg _ (sum_congr rfl fun b hb => ?_)
    --> a : ℕ;  ha : a ∈ range (nA G (osy G j));  b : ℕ;  hb : b ∈ range (nA G (osy G k))
    --> ⊢ oc2 G t k b * oMX G a t (osy G k) b = oc2 G t k b * B (f (osy G j) a) (g (osy G k) b)
    rw [this a (mem_range.1 ha) b (mem_range.1 hb),if_pos e,e]
  --> e : ¬osy G j = osy G k
  --> ⊢ 0 = ∑ a ∈ range (nA G (osy G j)), oc1 G t j a * ∑ k_1 ∈ range (nA G (osy G k)), oc2 G t k k_1 * B (f (osy G j) a) (g (osy G k) k_1)
  · refine (sum_eq_zero fun a ha => mul_eq_zero_of_right _ (sum_eq_zero fun b hb => ?_)).symm
    --> a : ℕ;  ha : a ∈ range (nA G (osy G j));  b : ℕ;  hb : b ∈ range (nA G (osy G k))
    --> ⊢ oc2 G t k b * B (f (osy G j) a) (g (osy G k) b) = 0
    rw [this a (mem_range.1 ha) b (mem_range.1 hb),if_neg e,mul_zero]
theorem sum_trunc {M N : ℕ} (h : M≤N) (f : ℕ→ℝ) : ∑ i∈range N, (if i<M then f i else 0) = ∑ i∈range M, f i := by
  rw [← sum_filter]; congr 1; ext i; simp; omega
theorem qd_trunc {M N : ℕ} (h : M≤N) (m : ℕ→ℕ→ℝ) (x : ℕ→ℝ) : qd N (fun i j => if i<M ∧ j<M then m i j else 0) x = qd M m x := by
  unfold qd
  --> ⊢ ∑ i ∈ range N, x i * ∑ j ∈ range N, x j * … i j = ∑ i ∈ range M, x i * ∑ j ∈ range M, x j * m i j
  rw [← sum_trunc h]
  --> ⊢ … = ∑ i ∈ range N, if i < M then x i * ∑ j ∈ range M, x j * m i j else 0
  refine sum_congr rfl fun i _ => ?_
  --> i : ℕ;  x✝ : i ∈ range N
  --> ⊢ x i * ∑ j ∈ range N, x j * (fun i j => if i < M ∧ j < M then m i j else 0) i j = if i < M then x i * ∑ j ∈ range M, x j * m i j else 0
  by_cases g : i<M <;> simp [g,sum_trunc h]
theorem qd_trunc' {M N : ℕ} (h : M≤N) (m : ℕ→ℕ→ℝ) (x : ℕ→ℝ) : qd N m (fun i => if i<M then x i else 0) = qd M m x := by
  simp [qd,sum_trunc h]
theorem psd_qd {n m} (h : ∀ x, 0 ≤ qd n m x) : psd n m := fun x => (h x).trans_eq (by
  --> ⊢ qd n m x = ∑ i ∈ range n, ∑ j ∈ range n, x i * m i j * x j
  simp only [qd,mul_sum]; /-> ⊢ ∑ x_1 ∈ range n, ∑ i ∈ range n, x x_1 * (x i * m x_1 i) = ∑ i ∈ range n, ∑ j ∈ range n, x i * m i j * x j -/ exact sum_congr rfl fun _ _ => sum_congr rfl fun _ _ => by ring)
section
variable (H : Gau.Facts) {G : ℕ} (hG : G<4)
include H hG
theorem ra_tm {s a} (hs : s<4) (ha : a<nA G s) (m) : Rapid (tm G s a m) := by
  have := ra_chd H hG hs ha m
  --> this : Rapid (chd G s a m)
  unfold tm; /-> ⊢ Rapid fun x => w3 G m x * chd G s a m x -/ fun_prop
theorem ra_ch : ∀ s<4, ∀ a<nA G s, Rapid (ch G s a) := fun _ hs _ ha => (sm_ch H hG hs ha).ra
theorem ra_Lch : ∀ s<4, ∀ a<nA G s, Rapid (Lch G s a) := fun _ hs _ ha => ra_lc (fun m _ => ra_tm H hG hs ha m) _
section
variable {s s' a b : ℕ} (hs : s<4) (hs' : s'<4) (ha : a<nA G s) (hb : b<nA G s')
include hs ha
theorem Lch_eq : Lop tau (Vw G) (ch G s a) = Lch G s a := by
  funext x
  --> x : Space  ⊢ Lop tau (Vw G) (ch G s a) x = Lch G s a x
  have e (m : ℕ) : lcf G (4+m)*tm G s a (4+m) x = -(uc G (4+m)*w3 G (4+m) x*ch G s a x) := by
    rw [lcf,if_neg (by omega),if_neg (by omega),tm,chd_ch _ _ _ (by omega)]; /-> ⊢ -uc G (4 + m) * (w3 G (4 + m) x * ch G s a x) = -(uc G (4 + m) * w3 G (4 + m) x * ch G s a x) -/ ring
  simp only [Lop,Vw,Lch,lc,lap_ch H hG hs ha]
  --> ⊢ (kap G - ∑ a ∈ range 89, uc G a * w3 G a x) * ch G s a x + -(tau / 2) * (chd G s a 0 x + chd G s a 1 x + chd G s a 2 x) = ∑ a_1 ∈ range 89, lcf G a_1 * tm G s a a_1 x
  rw [sum_range_add _ 4 85,sum_range_add _ 4 85]
  --> ⊢ (kap G - (∑ x_1 ∈ range 4, uc G x_1 * w3 G x_1 x + ∑ x_1 ∈ range 85, uc G (4 + x_1) * w3 G (4 + x_1) x)) * ch G s a x + … = ∑ x_1 ∈ range 4, lcf G x_1 * tm G s a x_1 x + ∑ x_1 ∈ range 85, lcf G (4 + x_1) * tm G s a (4 + x_1) x
  simp only [e,sum_neg_distrib,← sum_mul]
  --> ⊢ … = … + -((∑ x_1 ∈ range 85, uc G (4 + x_1) * w3 G (4 + x_1) x) * ch G s a x)
  generalize ∑ m∈range 85, uc G (4+m)*w3 G (4+m) x = z
  --> z : ℝ  ⊢ (kap G - (… + z)) * ch G s a x + … = … + -(z * ch G s a x)
  simp [sum_range_succ,lcf,uc,tm,w3_one,chd_ch]
  --> ⊢ (kap G - z) * ch G s a x + -(tau / 2 * …) = -(tau / 2 * chd G s a 0 x) + -(tau / 2 * chd G s a 1 x) + -(tau / 2 * chd G s a 2 x) + kap G * ch G s a x + -(z * ch G s a x)
  ring
include hs' hb
theorem oJ_eq (w m l) : ip (r3 G w) (tm G s a m) (tm G s' b l) = if s=s' then oJ G w s a b m l else 0 := by
  have e : ip (r3 G w) (tm G s a m) (tm G s' b l) = ∫ x, sp (fun k x => f1 G k (bi G s a k) (dv m k) x*(f1 G k (bi G s' b k) (dv l k) x*(w1 G k (wi G m k) x*(w1 G k (wi G l k) x*r1 G w k x)))) x := by
    unfold ip; congr 1; funext x; simp only [r3,tm,w3,chd,sp]; /-> x : Space  ⊢ (long) -/ ring
  rw [e,int_sp]
  simp only [← iOne_eq]
  --> ⊢ iOne G 0 w (bi G s a 0) (dv m 0) (bi G s' b 0) (dv l 0) (wi G m 0) (wi G l 0) * iOne G 1 w (bi G s a 1) (dv m 1) (bi G s' b 1) (dv l 1) (wi G m 1) (wi G l 1) * iOne G 2 w (bi G s a 2) (dv m 2) (bi G s' b 2) (dv l 2) (wi G m 2) (wi G l 2) = …
  split_ifs with h
  --> h : s = s'  ⊢ … = oJ G w s a b m l
  · subst h; simp only [oJ,oI0_eq,oI1_eq,oI2_eq,dn_dv]
  --> h : ¬s = s'
  --> ⊢ iOne G 0 w (bi G s a 0) (dv m 0) (bi G s' b 0) (dv l 0) (wi G m 0) (wi G l 0) * iOne G 1 w (bi G s a 1) (dv m 1) (bi G s' b 1) (dv l 1) (wi G m 1) (wi G l 1) * iOne G 2 w (bi G s a 2) (dv m 2) (bi G s' b 2) (dv l 2) (wi G m 2) (wi G l 2) = 0
  · obtain ⟨a0,a1,-⟩ := H.1 G hG s hs a ha
    --> a0 : bp G 0 (bi G s a 0) = s % 2;  a1 : bp G 1 (bi G s a 1) = s / 2
    obtain ⟨b0,b1,-⟩ := H.1 G hG s' hs' b hb
    --> b0 : bp G 0 (bi G s' b 0) = s' % 2;  b1 : bp G 1 (bi G s' b 1) = s' / 2
    by_cases g : s%2=s'%2
    --> g : s % 2 = s' % 2
    · rw [iOne_zero (k:=1) (by omega) (by omega)]; /-> ⊢ iOne G 0 w (bi G s a 0) (dv m 0) (bi G s' b 0) (dv l 0) (wi G m 0) (wi G l 0) * 0 * iOne G 2 w (bi G s a 2) (dv m 2) (bi G s' b 2) (dv l 2) (wi G m 2) (wi G l 2) = 0 -/ simp
    --> g : ¬s % 2 = s' % 2
    · rw [iOne_zero (k:=0) (by omega) (by omega)]; /-> ⊢ 0 * iOne G 1 w (bi G s a 1) (dv m 1) (bi G s' b 1) (dv l 1) (wi G m 1) (wi G l 1) * iOne G 2 w (bi G s a 2) (dv m 2) (bi G s' b 2) (dv l 2) (wi G m 2) (wi G l 2) = 0 -/ simp
theorem oLS_eq (w) : ip (r3 G w) (Lch G s a) (ch G s' b) = if s=s' then oLS G w s a b else 0 := by
  rw [Lch,(bil_ip (slow_r3 G w)).left (fun m _ => ra_tm H hG hs ha m) (ra_ch H hG _ hs' _ hb),← tm3]
  --> ⊢ ∑ a_1 ∈ range 89, lcf G a_1 * ip (r3 G w) (tm G s a a_1) (tm G s' b 3) = if s = s' then oLS G w s a b else 0
  simp only [oJ_eq H hG hs hs' ha hb]
  --> ⊢ (∑ x ∈ range 89, lcf G x * if s = s' then oJ G w s a b x 3 else 0) = if s = s' then oLS G w s a b else 0
  split_ifs <;> simp [oLS]
theorem oLL_eq0 : ip (rho G) (Lch G s a) (Lch G s' b) = if s=s' then ∑ w∈range 2, rwt G w*∑ m∈range 89, lcf G m*∑ l∈range 89, lcf G l*oJ G w s a b m l else 0 := by
  rw [rho,ip_wlc (fun w _ => slow_r3 G w) (ra_Lch H hG _ hs _ ha) (ra_Lch H hG _ hs' _ hb)]
  --> ⊢ ∑ a_1 ∈ range 2, rwt G a_1 * ip (r3 G a_1) (Lch G s a) (Lch G s' b) = …
  have := fun w => (bil_ip (slow_r3 G w)).both (n:=89) (m:=89) (fun m _ => ra_tm H hG hs ha m) (fun m _ => ra_tm H hG hs' hb m) (lcf G) (lcf G)
  --> this : ∀ (w : ℕ), ip (r3 G w) (lc 89 (lcf G) (tm G s a)) (lc 89 (lcf G) (tm G s' b)) = ∑ a_1 ∈ range 89, lcf G a_1 * ∑ k ∈ range 89, lcf G k * ip (r3 G w) (tm G s a a_1) (tm G s' b k)
  simp only [Lch,this,oJ_eq H hG hs hs' ha hb]
  --> ⊢ (∑ x ∈ range 2, rwt G x * ∑ x_1 ∈ range 89, lcf G x_1 * ∑ x_2 ∈ range 89, lcf G x_2 * if s = s' then oJ G x s a b x_1 x_2 else 0) = …
  split_ifs <;> simp
end
omit H hG in
theorem oLL_eq1 {s a b} (h : b≤a) (ha : a<nA G s) : oLL G a s b = ∑ w∈range 2, rwt G w*∑ m∈range 89, lcf G m*∑ l∈range 89, lcf G l*oJ G w s a b m l := by
  rw [oLL,if_pos ⟨h,ha⟩]
  --> ⊢ ∑ w ∈ range 2, rwt G w * ∑ m ∈ range 89, lcf G m * (lcf G m * oJ G w s a b m m + 2 * ∑ l ∈ range m, lcf G l * if l ≥ 3 then oJ G w s a b m l else (oJ G w s a b m l + oJ G w s a b l m) / 2) = …
  refine sum_congr rfl fun w _ => congrArg _ ?_
  --> w : ℕ;  x✝ : w ∈ range 2
  --> ⊢ ∑ m ∈ range 89, lcf G m * (lcf G m * oJ G w s a b m m + 2 * ∑ l ∈ range m, lcf G l * if l ≥ 3 then oJ G w s a b m l else (oJ G w s a b m l + oJ G w s a b l m) / 2) = ∑ m ∈ range 89, lcf G m * ∑ l ∈ range 89, lcf G l * oJ G w s a b m l
  generalize 89 = n
  --> n : ℕ  ⊢ ∑ m ∈ range n, … = ∑ m ∈ range n, lcf G m * ∑ l ∈ range n, lcf G l * oJ G w s a b m l
  induction n with
  --> ⊢ ∑ m ∈ range 0, … = ∑ m ∈ range 0, lcf G m * ∑ l ∈ range 0, lcf G l * oJ G w s a b m l
  | zero => simp
  | succ n ih =>
    --> ih : ∑ m ∈ range n, lcf G m * (lcf G m * oJ G w s a b m m + 2 * ∑ l ∈ range m, lcf G l * if l ≥ 3 then oJ G w s a b m l else (oJ G w s a b m l + oJ G w s a b l m) / 2) = ∑ m ∈ range n, lcf G m * ∑ l ∈ range n, lcf G l * oJ G w s a b m l
    --> ⊢ ∑ m ∈ range (n + 1), … = ∑ m ∈ range (n + 1), lcf G m * ∑ l ∈ range (n + 1), lcf G l * oJ G w s a b m l
    rw [sum_range_succ,ih]
    --> ⊢ ∑ m ∈ range n, lcf G m * ∑ l ∈ range n, lcf G l * oJ G w s a b m l + lcf G n * (lcf G n * oJ G w s a b n n + 2 * ∑ l ∈ range n, lcf G l * if l ≥ 3 then oJ G w s a b n l else (oJ G w s a b n l + oJ G w s a b l n) / 2) = …
    simp only [sum_range_succ,mul_add,sum_add_distrib]
    --> ⊢ … + (lcf G n * (lcf G n * oJ G w s a b n n) + lcf G n * (2 * …)) = ∑ m ∈ range n, lcf G m * ∑ l ∈ range n, lcf G l * oJ G w s a b m l + lcf G n * ∑ l ∈ range n, lcf G l * oJ G w s a b n l + (∑ x ∈ range n, lcf G x * (lcf G n * oJ G w s a b x n) + lcf G n * (lcf G n * oJ G w s a b n n))
    rw [add_assoc,add_right_inj,add_comm,← add_assoc]
    --> ⊢ … + … = lcf G n * ∑ l ∈ range n, lcf G l * oJ G w s a b n l + ∑ x ∈ range n, lcf G x * (lcf G n * oJ G w s a b x n) + lcf G n * (lcf G n * oJ G w s a b n n)
    congr 1
    --> ⊢ lcf G n * (2 * ∑ l ∈ range n, lcf G l * if l ≥ 3 then oJ G w s a b n l else (oJ G w s a b n l + oJ G w s a b l n) / 2) = lcf G n * ∑ l ∈ range n, lcf G l * oJ G w s a b n l + ∑ x ∈ range n, lcf G x * (lcf G n * oJ G w s a b x n)
    simp only [mul_sum,← sum_add_distrib]
    --> ⊢ ∑ i ∈ range n, lcf G n * (2 * (lcf G i * if i ≥ 3 then oJ G w s a b n i else (oJ G w s a b n i + oJ G w s a b i n) / 2)) = ∑ x ∈ range n, (lcf G n * (lcf G x * oJ G w s a b n x) + …)
    refine sum_congr rfl fun l hl => ?_
    --> l : ℕ;  hl : l ∈ range n
    --> ⊢ lcf G n * (2 * (lcf G l * if l ≥ 3 then oJ G w s a b n l else (oJ G w s a b n l + oJ G w s a b l n) / 2)) = lcf G n * (lcf G l * oJ G w s a b n l) + lcf G l * (lcf G n * oJ G w s a b l n)
    have := mem_range.1 hl
    --> this : l < n
    split_ifs with g
    --> g : l ≥ 3  ⊢ lcf G n * (2 * (lcf G l * oJ G w s a b n l)) = …
    · have e : oJ G w s a b l n = oJ G w s a b n l := by
        simp only [oJ,oI0_eq,oI1_eq,oI2_eq,dn_dv]
        have e (k) (hk : k<3) : dv l k = dv n k := by unfold dv; /-> ⊢ (if l = k then 1 else 0) = if n = k then 1 else 0 -/ split_ifs <;> omega
        rw [e 0 (by omega),e 1 (by omega),e 2 (by omega),iOne_s2 G 0,iOne_s2 G 1,iOne_s2 G 2]
      rw [e]; /-> ⊢ … = … + lcf G l * (lcf G n * oJ G w s a b n l) -/ ring
    --> g : ¬l ≥ 3  ⊢ lcf G n * (2 * (lcf G l * (… / 2))) = …
    · ring
theorem blk01 {t} (ht : t<2) : Blk G t dot (ch G) (ch G) := fun s hs s' hs' a ha b hb => by
  --> ⊢ dot (ch G s a) (ch G s' b) = if s = s' then oMX G a t s b else 0
  rw [← r3_zero G,← tm3,← tm3,oJ_eq H hG hs hs' ha hb]
  --> ⊢ (if s = s' then oJ G 0 s a b 3 3 else 0) = if s = s' then oMX G a t s b else 0
  split_ifs with h
  --> h : s = s'  ⊢ oJ G 0 s a b 3 3 = oMX G a t s b
  · subst h; /-> hs' : s < 4;  hb : b < nA G s -/ rw [oMX,if_pos ⟨ha,hb⟩,if_pos ht]
  --> h : ¬s = s'  ⊢ 0 = 0
  · rfl
theorem blk2 : Blk G 2 dot (Lch G) (ch G) := fun s hs s' hs' a ha b hb => by
  --> ⊢ dot (Lch G s a) (ch G s' b) = if s = s' then oMX G a 2 s b else 0
  rw [← r3_zero G,oLS_eq H hG hs hs' ha hb]
  --> ⊢ (if s = s' then oLS G 0 s a b else 0) = if s = s' then oMX G a 2 s b else 0
  split_ifs with h
  --> h : s = s'  ⊢ oLS G 0 s a b = oMX G a 2 s b
  · subst h; simp [oMX,ha,hb]
  --> h : ¬s = s'  ⊢ 0 = 0
  · rfl
theorem blk3 : Blk G 3 (ip (Un G)) (ch G) (ch G) := fun s hs s' hs' a ha b hb => by
  --> ⊢ ip (Un G) (ch G s a) (ch G s' b) = if s = s' then oMX G a 3 s b else 0
  rw [Un,ip_wlc (fun w _ => slow_w3 G _) (ra_ch H hG _ hs _ ha) (ra_ch H hG _ hs' _ hb)]
  --> ⊢ ∑ a_1 ∈ range 20, uc G (89 + a_1) * ip (w3 G (89 + a_1)) (ch G s a) (ch G s' b) = if s = s' then oMX G a 3 s b else 0
  have e (m) : ip (w3 G (89+m)) (ch G s a) (ch G s' b) = ip (r3 G 0) (tm G s a (89+m)) (tm G s' b 3) := by
    rw [r3_zero,tm3]; /-> ⊢ ip (w3 G (89 + m)) (ch G s a) (ch G s' b) = dot (tm G s a (89 + m)) (ch G s' b) -/ simp only [ip,dot,tm,chd_ch G s a (show 3≤89+m by omega),mul_assoc]
  simp only [e,oJ_eq H hG hs hs' ha hb]
  --> ⊢ (∑ x ∈ range 20, uc G (89 + x) * if s = s' then oJ G 0 s a b (89 + x) 3 else 0) = if s = s' then oMX G a 3 s b else 0
  split_ifs with h
  --> h : s = s'  ⊢ ∑ x ∈ range 20, uc G (89 + x) * oJ G 0 s a b (89 + x) 3 = oMX G a 3 s b
  · subst h
    --> hs' : s < 4;  hb : b < nA G s
    --> e : ∀ (m : ℕ), ip (w3 G (89 + m)) (ch G s a) (ch G s b) = ip (r3 G 0) (tm G s a (89 + m)) (tm G s b 3)
    have e (m k) (hk : k<3) : dv (89+m) k = 0 := if_neg (by omega)
    have e3 (k) (hk : k<3) : dv 3 k = 0 := if_neg (by omega)
    have e4 (k) : wi G 3 k = 0 := by simp [wi]
    simp [oMX,ha,hb,oJ,oI0_eq,oI1_eq,oI2_eq,oN0,oN1,oN2,iPar_eq,dn_dv,e,e3,e4]
  --> h : ¬s = s'  ⊢ ∑ x ∈ range 20, uc G (89 + x) * 0 = 0
  · simp
theorem blk4 : Blk G 4 (ip (rho G)) (Lch G) (Lch G) := fun s hs s' hs' a ha b hb => by
  --> ⊢ ip (rho G) (Lch G s a) (Lch G s' b) = if s = s' then oMX G a 4 s b else 0
  split_ifs with h
  --> h : s = s'  ⊢ ip (rho G) (Lch G s a) (Lch G s' b) = oMX G a 4 s b
  · subst h
    --> hs' : s < 4;  hb : b < nA G s  ⊢ ip (rho G) (Lch G s a) (Lch G s b) = oMX G a 4 s b
    by_cases g : b≤a
    --> g : b ≤ a
    · rw [oLL_eq0 H hG hs hs ha hb,← oLL_eq1 g ha]; /-> ⊢ (if s = s then oLL G a s b else 0) = oMX G a 4 s b -/ simp [oMX,ha,hb,g]
    --> g : ¬b ≤ a
    · rw [(bil_ip (slow_rho G)).sy (ra_Lch H hG _ hs _ ha) (ra_Lch H hG _ hs _ hb),oLL_eq0 H hG hs hs hb ha,← oLL_eq1 (by omega) hb]; /-> ⊢ (if s = s then oLL G b s a else 0) = oMX G a 4 s b -/ simp [oMX,ha,hb,g]
  --> h : ¬s = s'  ⊢ ip (rho G) (Lch G s a) (Lch G s' b) = 0
  · rw [oLL_eq0 H hG hs hs' ha hb,if_neg h]
theorem blk5 : Blk G 5 (ip (rho G)) (Lch G) (ch G) := fun s hs s' hs' a ha b hb => by
  --> ⊢ ip (rho G) (Lch G s a) (ch G s' b) = if s = s' then oMX G a 5 s b else 0
  rw [rho,ip_wlc (fun w _ => slow_r3 G w) (ra_Lch H hG _ hs _ ha) (ra_ch H hG _ hs' _ hb)]
  --> ⊢ ∑ a_1 ∈ range 2, rwt G a_1 * ip (r3 G a_1) (Lch G s a) (ch G s' b) = if s = s' then oMX G a 5 s b else 0
  simp only [oLS_eq H hG hs hs' ha hb]
  --> ⊢ (∑ x ∈ range 2, rwt G x * if s = s' then oLS G x s a b else 0) = if s = s' then oMX G a 5 s b else 0
  split_ifs with h
  --> h : s = s'  ⊢ ∑ x ∈ range 2, rwt G x * oLS G x s a b = oMX G a 5 s b
  · subst h; simp [oMX,ha,hb]
  --> h : ¬s = s'  ⊢ ∑ x ∈ range 2, rwt G x * 0 = 0
  · simp
theorem blk6 : Blk G 6 (ip (rho G)) (ch G) (ch G) := fun s hs s' hs' a ha b hb => by
  --> ⊢ ip (rho G) (ch G s a) (ch G s' b) = if s = s' then oMX G a 6 s b else 0
  rw [rho,ip_wlc (fun w _ => slow_r3 G w) (ra_ch H hG _ hs _ ha) (ra_ch H hG _ hs' _ hb),← tm3,← tm3]
  --> ⊢ ∑ a_1 ∈ range 2, rwt G a_1 * ip (r3 G a_1) (tm G s a 3) (tm G s' b 3) = if s = s' then oMX G a 6 s b else 0
  simp only [oJ_eq H hG hs hs' ha hb]
  --> ⊢ (∑ x ∈ range 2, rwt G x * if s = s' then oJ G x s a b 3 3 else 0) = if s = s' then oMX G a 6 s b else 0
  split_ifs with h
  --> h : s = s'  ⊢ ∑ x ∈ range 2, rwt G x * oJ G x s a b 3 3 = oMX G a 6 s b
  · subst h; simp [oMX,ha,hb]
  --> h : ¬s = s'  ⊢ ∑ x ∈ range 2, rwt G x * 0 = 0
  · simp
theorem tx0 (j k) : oTX G j k 0 = dot (ph G j) (ph G k) :=
  tx_eq bil_dot (ra_ch H hG) (ra_ch H hG) (blk01 H hG (by omega)) j k
end
def uu (G j : ℕ) := lc (nA G (osy G j)) (oU G j) (ch G (osy G j))
theorem oV_eq (G j) : lc (oN G) (oH G j) (ph G) = lc (nA G (osy G j)) (oV G j) (ch G (osy G j)) := by
  refine Eq.trans ?_ (lc_lc (oN G) (nA G (osy G j)) (oH G j) (oC G) (ch G (osy G j)))
  --> ⊢ lc (oN G) (oH G j) (ph G) = lc (oN G) (oH G j) fun j_1 => lc (nA G (osy G j)) (oC G j_1) (ch G (osy G j))
  funext x
  --> x : Space  ⊢ lc (oN G) (oH G j) (ph G) x = lc (oN G) (oH G j) (fun j_1 => …) x
  refine sum_congr rfl fun i _ => ?_
  --> i : ℕ;  x✝ : i ∈ range (oN G)
  --> ⊢ oH G j i * ph G i x = oH G j i * (fun j_1 => lc (nA G (osy G j)) (oC G j_1) (ch G (osy G j))) i x
  unfold oH
  --> ⊢ (if osy G i = osy G j then oH0 G j i else 0) * ph G i x = (if osy G i = osy G j then oH0 G j i else 0) * …
  split_ifs with h
  --> h : osy G i = osy G j
  --> ⊢ oH0 G j i * ph G i x = oH0 G j i * (fun j_1 => lc (nA G (osy G j)) (oC G j_1) (ch G (osy G j))) i x
  · simp only [ph,h]
  --> h : ¬osy G i = osy G j
  --> ⊢ 0 * ph G i x = 0 * (fun j_1 => lc (nA G (osy G j)) (oC G j_1) (ch G (osy G j))) i x
  · simp
section
variable (H : Gau.Facts) (O : Ob.Facts) {G : ℕ} (h3 : G<3)
include H O h3
theorem bessel : psd (oN G) fun p q => dl p q-dot (ph G p) (ph G q) := by
  refine psd_qd fun x => ?_
  --> x : ℕ → ℝ  ⊢ 0 ≤ qd (oN G) (fun p q => dl p q - dot (ph G p) (ph G q)) x
  have h := O.1 G h3
  --> h : oneErrR G ≤ 0
  rw [oneR_eq,oneErr,max_le_iff] at h
  --> h : ∑ j ∈ range (oN G), ∑ k ∈ range (oN G), (ohc G j k - oh G j k) ^ 2 - oer G ^ 2 ≤ 0 ∧ ∑ j ∈ range (oN G), ∑ k ∈ range (oN G), (oTX G j k 0 - (1 - 1 / 5000000) * kd j k) ^ 2 - (1 / 5000000) ^ 2 ≤ 0
  have := (abs_le.1 (qd_frob (by norm_num) (sub_nonpos.1 h.2) x)).2
  --> this : qd (oN G) (fun i j => oTX G i j 0 - (1 - 1 / 5000000) * kd i j) x ≤ 1 / 5000000 * ∑ i ∈ range (oN G), x i ^ 2
  simp only [tx0 H (show G<4 by omega),kd_dl] at this
  --> this : qd (oN G) (fun i j => dot (ph G i) (ph G j) - (1 - 1 / 5000000) * dl i j) x ≤ …
  rw [qd_sub,qd_mul,qd_dl] at this
  --> this : qd (oN G) (fun i j => dot (ph G i) (ph G j)) x - (1 - 1 / 5000000) * ∑ i ∈ range (oN G), x i ^ 2 ≤ …
  rw [qd_sub,qd_dl]
  --> ⊢ 0 ≤ ∑ i ∈ range (oN G), x i ^ 2 - qd (oN G) (fun p q => dot (ph G p) (ph G q)) x
  linarith
theorem besselM : psd (oM G) fun p q => dl p q-dot (ph G p) (ph G q) := psd_qd fun x => by
  --> ⊢ 0 ≤ qd (oM G) (fun p q => dl p q - dot (ph G p) (ph G q)) x
  rw [← qd_trunc' (O.2.1 G h3).2.2.2.1]; /-> ⊢ 0 ≤ qd (oN G) (fun p q => dl p q - dot (ph G p) (ph G q)) fun i => if i < oM G then x i else 0 -/ exact qd_psd (bessel H O h3) _
theorem one_fin {W} (hW : Slow W) (hg : Gap tau (lam G) W (oN G) (ph G))
    (hr : ∀ x, 0≤rho G x ∧ 1≤rho G x*(Vw G x+W x-(1+1/eta G)*Un G x)) (u) (hu : Test u) :
    oe G*(∫ x, u x^2)+qd (oM G) (sh G) (fun i => dot (ph G i) u) ≤ qf tau (fun x => kap G-lc 109 (uc G) (w3 G) x) u := by
  have hG : G<4 := by omega
  obtain ⟨o1,o2,o3,o4,o5,o6⟩ := O.2.1 G h3
  --> o1 : oer G ≥ 0;  o2 : oe G ≤ 0;  o3 : eta G > 0;  o4 : oM G ≤ oN G;  o5 : ∀ m < 20, uc G (89 + m) ≥ 0
  --> o6 : psd (oN G) fun i j => oh G i j - (oe G + oer G) * kd i j - if i < oM G ∧ j < oM G then sh G i j else 0
  have sm (j) := sm_lc' (n:=nA G (osy G j)) (fun a ha => sm_ch H hG (osy_lt G j) ha) (oU G j)
  --> sm : ∀ (j : ℕ), Sm (lc (nA G (osy G j)) (oU G j) fun a => ch G (osy G j) a) ∧ lap (lc (nA G (osy G j)) (oU G j) fun a => ch G (osy G j) a) = lc (nA G (osy G j)) (oU G j) fun a => lap (ch G (osy G j) a)
  have k := one_abs (u:=uu G) (oH G) (slow_Vw G) (slow_Un G) hW (slow_rho G) (fun i _ => ra_ph H hG i) (fun j _ => (sm j).1) o3
    (fun x => sum_nonneg fun m hm => mul_nonneg (o5 m (mem_range.1 hm)) (w3_pos G _ x)) hr hg (sm_test hu)
  have eL (j) : Lop tau (Vw G) (uu G j) = lc (nA G (osy G j)) (oU G j) (Lch G (osy G j)) := by
    funext x
    --> x : Space  ⊢ Lop tau (Vw G) (uu G j) x = lc (nA G (osy G j)) (oU G j) (Lch G (osy G j)) x
    rw [Lop,uu,(sm j).2]
    --> ⊢ Vw G x * lc (nA G (osy G j)) (oU G j) (ch G (osy G j)) x + -(tau / 2) * lc (nA G (osy G j)) (oU G j) (fun a => lap (ch G (osy G j) a)) x = …
    simp only [lc,mul_sum,← sum_add_distrib]
    --> ⊢ ∑ x_1 ∈ range (nA G (osy G j)), (Vw G x * (oU G j x_1 * ch G (osy G j) x_1 x) + -(tau / 2) * (oU G j x_1 * lap (ch G (osy G j) x_1) x)) = ∑ a ∈ range (nA G (osy G j)), oU G j a * Lch G (osy G j) a x
    refine sum_congr rfl fun a ha => ?_
    --> a : ℕ;  ha : a ∈ range (nA G (osy G j))
    --> ⊢ Vw G x * (oU G j a * ch G (osy G j) a x) + -(tau / 2) * (oU G j a * lap (ch G (osy G j) a) x) = oU G j a * Lch G (osy G j) a x
    rw [← Lch_eq H hG (osy_lt G j) (mem_range.1 ha),Lop]; /-> ⊢ … = oU G j a * (Vw G x * ch G (osy G j) a x + -(tau / 2) * lap (ch G (osy G j) a) x) -/ ring
  have rc := ra_ch H hG
  --> rc : ∀ s < 4, ∀ a < nA G s, Rapid (ch G s a)
  have rl := ra_Lch H hG
  --> rl : ∀ s < 4, ∀ a < nA G s, Rapid (Lch G s a)
  have br := bil_ip (slow_rho G)
  --> br : Bil (ip (rho G))
  have t1 (j k) : oTX G j k 1 = dot (ph G j) (uu G k) := tx_eq bil_dot rc rc (blk01 H hG (by omega)) j k
  have t2 (j k) : oTX G j k 2 = dot (Lop tau (Vw G) (uu G j)) (uu G k) := by rw [eL]; /-> ⊢ oTX G j k 2 = dot (lc (nA G (osy G j)) (oU G j) (Lch G (osy G j))) (uu G k) -/ exact tx_eq bil_dot rl rc (blk2 H hG) j k
  have t3 (j k) : oTX G j k 3 = ip (Un G) (uu G j) (uu G k) := tx_eq (bil_ip (slow_Un G)) rc rc (blk3 H hG) j k
  have t4 (j k) : oTX G j k 4-oTX G j k 5-oTX G k j 5+oTX G j k 6 = ip (rho G) (fun x => Lop tau (Vw G) (uu G j) x-lc (oN G) (oH G j) (ph G) x) (fun x => Lop tau (Vw G) (uu G k) x-lc (oN G) (oH G k) (ph G) x) := by
    rw [eL,eL,oV_eq,oV_eq,br.sub (ra_lc (rl _ (osy_lt G j)) _) (ra_lc (rc _ (osy_lt G j)) _) (ra_lc (rl _ (osy_lt G k)) _) (ra_lc (rc _ (osy_lt G k)) _),
      tx_eq br rl rl (blk4 H hG),tx_eq br rl rc (blk5 H hG),tx_eq br rl rc (blk5 H hG),tx_eq br rc rc (blk6 H hG)]
    rfl
  simp only [← t1,← t2,← t3,← t4,← kd_dl] at k
  --> k : (qd (oN G) (fun j k => oTX G j k 2 - (1 + eta G) * oTX G j k 3 + 2 * ∑ x ∈ range (oN G), oH G j x * (kd x k - oTX G x k 1) - lam G * ∑ x ∈ range (oN G), (kd x j - oTX G x j 1) * (kd x k - oTX G x k 1) - (oTX G j k 4 - oTX G j k 5 - oTX G k j 5 + oTX G j k 6)) fun i => dot (ph G i) u) ≤ qf tau (Vw G) u - ip (Un G) u u
  set x := fun i => dot (ph G i) u
  --> ⊢ (oe G * ∫ (x : Space), u x ^ 2) + qd (oM G) (sh G) x ≤ qf tau (fun x => kap G - lc 109 (uc G) (w3 G) x) u
  replace k : qd (oN G) (ohc G) x ≤ _ := k
  --> k : qd (oN G) (ohc G) x ≤ qf tau (Vw G) u - ip (Un G) u u
  have h := O.1 G h3
  --> h : oneErrR G ≤ 0
  rw [oneR_eq,oneErr,max_le_iff] at h
  --> h : ∑ j ∈ range (oN G), ∑ k ∈ range (oN G), (ohc G j k - oh G j k) ^ 2 - oer G ^ 2 ≤ 0 ∧ ∑ j ∈ range (oN G), ∑ k ∈ range (oN G), (oTX G j k 0 - (1 - 1 / 5000000) * kd j k) ^ 2 - (1 / 5000000) ^ 2 ≤ 0
  have f := (abs_le.1 (qd_frob o1 (sub_nonpos.1 h.1) x)).1
  --> f : -(oer G * ∑ i ∈ range (oN G), x i ^ 2) ≤ qd (oN G) (fun i j => ohc G i j - oh G i j) x
  rw [qd_sub] at f
  --> f : -(oer G * ∑ i ∈ range (oN G), x i ^ 2) ≤ qd (oN G) (ohc G) x - qd (oN G) (oh G) x
  have p := qd_psd o6 x
  --> p : 0 ≤ qd (oN G) (fun i j => oh G i j - (oe G + oer G) * kd i j - if i < oM G ∧ j < oM G then sh G i j else 0) x
  rw [qd_sub,qd_sub,qd_mul,qd_trunc o4,kd_dl,qd_dl] at p
  --> p : 0 ≤ qd (oN G) (oh G) x - (oe G + oer G) * ∑ i ∈ range (oN G), x i ^ 2 - qd (oM G) (sh G) x
  have ru := hu.rapid
  --> ru : Rapid u
  have b : ∑ i∈range (oN G), x i^2 ≤ ∫ y, u y^2 := by
    have b := qd_psd (bessel H O h3) x
    --> b : 0 ≤ qd (oN G) (fun p q => dl p q - dot (ph G p) (ph G q)) x
    rw [qd_sub,qd_dl] at b
    --> b : 0 ≤ ∑ i ∈ range (oN G), x i ^ 2 - qd (oN G) (fun p q => dot (ph G p) (ph G q)) x
    have rp : ∀ i<oN G, Rapid (ph G i) := fun i _ => ra_ph H hG i
    have z : 0 ≤ dot (fun y => u y-lc (oN G) x (ph G) y) (fun y => u y-lc (oN G) x (ph G) y) := integral_nonneg fun y => mul_self_nonneg _
    rw [bil_dot.sub ru (ra_lc rp x) ru (ra_lc rp x),bil_dot.both rp rp,bil_dot.sy ru (ra_lc rp x),bil_dot.left rp ru] at z
    --> z : 0 ≤ dot u u - ∑ a ∈ range (oN G), x a * dot (ph G a) u - ∑ a ∈ range (oN G), x a * dot (ph G a) u + ∑ a ∈ range (oN G), x a * ∑ k ∈ range (oN G), x k * dot (ph G a) (ph G k)
    simp only [sq] at b ⊢
    --> b : 0 ≤ ∑ x_1 ∈ range (oN G), x x_1 * x x_1 - qd (oN G) (fun p q => dot (ph G p) (ph G q)) x
    --> ⊢ ∑ x_1 ∈ range (oN G), x x_1 * x x_1 ≤ ∫ (y : Space), u y * u y
    change _ ≤ dot u u
    --> ⊢ ∑ x_1 ∈ range (oN G), x x_1 * x x_1 ≤ dot u u
    unfold qd at b
    --> b : 0 ≤ ∑ x_1 ∈ range (oN G), x x_1 * x x_1 - ∑ i ∈ range (oN G), x i * ∑ j ∈ range (oN G), x j * (fun p q => dot (ph G p) (ph G q)) i j
    linarith
  have e : qf tau (fun x => kap G-lc 109 (uc G) (w3 G) x) u = qf tau (Vw G) u-ip (Un G) u u := by
    simp only [qf,ip]
    --> ⊢ (tau / 2 * ∫ (x : Space), gradSq u x) + ∫ (x : Space), (kap G - lc 109 (uc G) (w3 G) x) * (u x * u x) = ((tau / 2 * ∫ (x : Space), gradSq u x) + ∫ (x : Space), Vw G x * (u x * u x)) - ∫ (x : Space), Un G x * (u x * u x)
    rw [add_sub_assoc,← integral_sub (ip_int (slow_Vw G) ru ru) (ip_int (slow_Un G) ru ru)]
    --> ⊢ … = … + ∫ (a : Space), Vw G a * (u a * u a) - Un G a * (u a * u a)
    congr 2; funext y
    --> y : Space
    --> ⊢ (kap G - lc 109 (uc G) (w3 G) y) * (u y * u y) = Vw G y * (u y * u y) - Un G y * (u y * u y)
    simp only [Vw,Un,lc]
    --> ⊢ (kap G - ∑ a ∈ range 109, uc G a * w3 G a y) * (u y * u y) = (kap G - ∑ a ∈ range 89, uc G a * w3 G a y) * (u y * u y) - (∑ x ∈ range 20, uc G (89 + x) * w3 G (89 + x) y) * (u y * u y)
    rw [sum_range_add _ 89 20]; /-> ⊢ (kap G - (∑ x ∈ range 89, uc G x * w3 G x y + ∑ x ∈ range 20, uc G (89 + x) * w3 G (89 + x) y)) * (u y * u y) = … -/ ring
  rw [e]
  --> ⊢ (oe G * ∫ (x : Space), u x ^ 2) + qd (oM G) (sh G) x ≤ qf tau (Vw G) u - ip (Un G) u u
  have := mul_le_mul_of_nonpos_left b o2
  --> this : oe G * ∫ (y : Space), u y ^ 2 ≤ oe G * ∑ i ∈ range (oN G), x i ^ 2
  linarith
end
end My
end
end

-- Module Eri
def Eri.Facts : Prop :=
  (∀ «G» : ℕ, «G» < (4 : ℕ) → (∀ «s» : ℕ, «s» < (4 : ℕ) → ((Numerics.«nB» «G» «s») ≤ (Numerics.«nA» «G» «s»)))) ∧
  (∀ «G» : ℕ, «G» < (4 : ℕ) → (∀ «g» : ℕ, «g» < (4 : ℕ) → (∀ «i» : ℕ, «i» < (Numerics.«pn» «G» (0 : ℕ) «g») → ((((Numerics.«pia» «G» (0 : ℕ) «g» «i») / (4 : ℕ)) … (the rest restates the numerics in Lean)
section
noncomputable section
namespace My
open QM Finset Real Numerics

def pf (G k i : ℕ) (x : ℝ) : ℝ := f1 G k (ta i) 0 x * f1 G k (tb i) 0 x

theorem ep_pos (G k i : ℕ) : 0 < ep G k i := add_pos (ba_pos _ _ _) (ba_pos _ _ _)
theorem eo_pos (G j : ℕ) : 0 ≤ eo G j := abs_nonneg _

theorem pf_eq (G k i : ℕ) : pf G k i = fun x => ∑ u ∈ range (eL G k i), eK G k i u * exp (-ep G k i * (x - eP G k i u) ^ 2) := by
  ext x
  --> x : ℝ  ⊢ pf G k i x = ∑ u ∈ range (eL G k i), eK G k i u * rexp (-ep G k i * (x - eP G k i u) ^ 2)
  simp only [pf, f1, ob, sum_mul_sum]
  --> ⊢ ∑ i_1 ∈ range (nl (bt G k (ta i))), ∑ j ∈ range (nl (bt G k (tb i))), sn (bt G k (ta i)) i_1 * lb 0 (ba G k (ta i)) (cn (bc G k (ta i)) i_1) x * (sn (bt G k (tb i)) j * lb 0 (ba G k (tb i)) (cn (bc G k (tb i)) j) x) = …
  rw [← sum_range_div_mod]
  --> ⊢ ∑ p ∈ range (nl (bt G k (ta i)) * nl (bt G k (tb i))), sn (bt G k (ta i)) (p / nl (bt G k (tb i))) * lb 0 (ba G k (ta i)) (cn (bc G k (ta i)) (p / nl (bt G k (tb i)))) x * (sn (bt G k (tb i)) (p % nl (bt G k (tb i))) * lb 0 (ba G k (tb i)) (cn (bc G k (tb i)) (p % nl (bt G k (tb i)))) x) = …
  refine sum_congr rfl fun u _ => ?_
  --> u : ℕ;  x✝ : u ∈ range (eL G k i)
  --> ⊢ sn (bt G k (ta i)) (u / nl (bt G k (tb i))) * lb 0 (ba G k (ta i)) (cn (bc G k (ta i)) (u / nl (bt G k (tb i)))) x * (sn (bt G k (tb i)) (u % nl (bt G k (tb i))) * lb 0 (ba G k (tb i)) (cn (bc G k (tb i)) (u % nl (bt G k (tb i)))) x) = …
  rw [mul_mul_mul_comm, lb0, lb0, g_mul (ep_pos G k i)]
  --> ⊢ … * … * (rexp (-(ba G k (ta i) * ba G k (tb i) / (ba G k (ta i) + ba G k (tb i))) * (cn (bc G k (ta i)) (u / nl (bt G k (tb i))) - cn (bc G k (tb i)) (u % nl (bt G k (tb i)))) ^ 2) * rexp (-(ba G k (ta i) + ba G k (tb i)) * (x - (ba G k (ta i) * cn (bc G k (ta i)) (u / nl (bt G k (tb i))) + ba G k (tb i) * cn (bc G k (tb i)) (u % nl (bt G k (tb i)))) / (ba G k (ta i) + ba G k (tb i))) ^ 2)) = …
  simp only [eK, eP, sgl_eq, ep]; ring

theorem eI_eq (G k i j : ℕ) {w : ℝ} (hw : 0 ≤ w) : e1 w (pf G k i) (pf G k j) = eI G k w i j := by
  rw [pf_eq, pf_eq, e1_sum hw (ep_pos _ _ _) (ep_pos _ _ _)]; /-> ⊢ π / √(ep G k i * ep G k j + w * (ep G k i + ep G k j)) * ∑ u ∈ range (eL G k i), eK G k i u * ∑ v ∈ range (eL G k j), eK G k j v * rexp (-(ep G k i * ep G k j * w / (ep G k i * ep G k j + w * (ep G k i + ep G k j))) * (eP G k i u - eP G k j v) ^ 2) = eI G k w i j -/ rfl

theorem eI_sy (G k i j : ℕ) (w : ℝ) : eI G k w i j = eI G k w j i := by
  simp only [eI, mul_sum]
  rw [sum_comm]
  refine sum_congr rfl fun u _ => sum_congr rfl fun v _ => ?_
  --> u : ℕ;  x✝¹ : u ∈ range (eL G k j);  v : ℕ;  x✝ : v ∈ range (eL G k i)
  --> ⊢ π / √(ep G k i * ep G k j + w * (ep G k i + ep G k j)) * (eK G k i v * (eK G k j u * rexp (-(ep G k i * ep G k j * w / (ep G k i * ep G k j + w * (ep G k i + ep G k j))) * (eP G k i v - eP G k j u) ^ 2))) = π / √(ep G k j * ep G k i + w * (ep G k j + ep G k i)) * (eK G k j u * (eK G k i v * rexp (-(ep G k j * ep G k i * w / (ep G k j * ep G k i + w * (ep G k j + ep G k i))) * (eP G k j u - eP G k i v) ^ 2)))
  rw [mul_comm (ep G k i), add_comm (ep G k i), sub_sq_comm]; /-> ⊢ … * (eK G k i v * (eK G k j u * …)) = π / √(ep G k j * ep G k i + w * (ep G k j + ep G k i)) * (eK G k j u * (eK G k i v * rexp (-(ep G k j * ep G k i * w / (ep G k j * ep G k i + w * (ep G k j + ep G k i))) * (eP G k j u - eP G k i v) ^ 2))) -/ ring

theorem eI_tri (G k i j : ℕ) (w : ℝ) : eI G k w (ta (tri i j)) (tb (tri i j)) = eI G k w i j := by
  rcases tri_cases i j with ⟨a, b⟩ | ⟨a, b⟩ <;> rw [a, b]
  --> a : ta (tri i j) = j;  b : tb (tri i j) = i  ⊢ eI G k w j i = eI G k w i j
  exact eI_sy ..

theorem add_tri (f : ℕ → ℕ) (i j : ℕ) : f (ta (tri i j)) + f (tb (tri i j)) = f i + f j := by
  rcases tri_cases i j with ⟨a, b⟩ | ⟨a, b⟩ <;> rw [a, b]
  --> a : ta (tri i j) = j;  b : tb (tri i j) = i  ⊢ f j + f i = f i + f j
  exact add_comm ..

theorem pf_tri (G k i j : ℕ) (x : ℝ) : pf G k (tri i j) x = f1 G k i 0 x * f1 G k j 0 x := by
  unfold pf
  --> ⊢ f1 G k (ta (tri i j)) 0 x * f1 G k (tb (tri i j)) 0 x = f1 G k i 0 x * f1 G k j 0 x
  rcases tri_cases i j with ⟨a, b⟩ | ⟨a, b⟩ <;> rw [a, b]
  --> a : ta (tri i j) = j;  b : tb (tri i j) = i
  --> ⊢ f1 G k j 0 x * f1 G k i 0 x = f1 G k i 0 x * f1 G k j 0 x
  exact mul_comm ..

def ps (G p : ℕ) : Space → ℝ := lc (nB G (osy G p)) (eC G p) (ch G (osy G p))
def Om (G : ℕ) : ℝ → ℝ := rg (enn G) (ed G) (eo G)
theorem sk_Om (G : ℕ) : SK (Om G) := sk_rg (eo_pos G) _
def cx (G x : ℕ) := ch G (x % 4) (x / 4)
def DD (G k g i : ℕ) (x : Space) : ℝ :=
  (if k = 0 then cx else ps) G (pia G k g i) x * (if k = 2 then ps else cx) G (pib G k g i) x

theorem DD0 (G g i : ℕ) : DD G 0 g i = sp fun k => pf G k (pk G k g i) := by
  ext x
  --> x : Space  ⊢ DD G 0 g i x = sp (fun k => pf G k (pk G k g i)) x
  simp [DD, cx, ch, sp, pk, pf_tri]; ring

variable (H : Gau.Facts) (E : Eri.Facts) {G : ℕ} (hG : G < 4)
include E hG

theorem DD_step {k g i : ℕ} (hk : k < 2) (hg : g < 4) (hi : i < pn G (k + 1) g) :
    DD G (k + 1) g i = lc (nB G (osy G (pia G (k + 1) g i))) (eC G (pia G (k + 1) g i)) fun b => DD G k g (psr G k g i b) := by
  ext x
  --> x : Space
  --> ⊢ DD G (k + 1) g i x = lc (nB G (osy G (pia G (k + 1) g i))) (eC G (pia G (k + 1) g i)) (fun b => DD G k g (psr G k g i b)) x
  rw [DD, if_neg k.succ_ne_zero, ps, lc, lc, sum_mul]
  --> ⊢ ∑ i_1 ∈ range (nB G (osy G (pia G (k + 1) g i))), eC G (pia G (k + 1) g i) i_1 * ch G (osy G (pia G (k + 1) g i)) i_1 x * (if k + 1 = 2 then ps else cx) G (pib G (k + 1) g i) x = ∑ a ∈ range (nB G (osy G (pia G (k + 1) g i))), eC G (pia G (k + 1) g i) a * DD G k g (psr G k g i a) x
  refine sum_congr rfl fun b hb => ?_
  --> b : ℕ;  hb : b ∈ range (nB G (osy G (pia G (k + 1) g i)))
  --> ⊢ eC G (pia G (k + 1) g i) b * ch G (osy G (pia G (k + 1) g i)) b x * … = eC G (pia G (k + 1) g i) b * DD G k g (psr G k g i b) x
  have e : ch G (osy G (pia G (k + 1) g i)) b = cx G (pcd G k g i b) := by
    have := osy_lt G (pia G (k + 1) g i)
    --> this : osy G (pia G (k + 1) g i) < 4
    unfold cx pcd; /-> ⊢ ch G (osy G (pia G (k + 1) g i)) b = ch G ((4 * b + osy G (pia G (k + 1) g i)) % 4) ((4 * b + osy G (pia G (k + 1) g i)) / 4) -/ congr 1 <;> omega
  rw [e, DD]
  --> ⊢ eC G (pia G (k + 1) g i) b * cx G (pcd G k g i b) x * … = eC G (pia G (k + 1) g i) b * ((if k = 0 then cx else ps) G (pia G k g (psr G k g i b)) x * (if k = 2 then ps else cx) G (pib G k g (psr G k g i b)) x)
  rcases (E.2.2.1 G hG k hk g hg i hi b (mem_range.1 hb)).2 with ⟨a, b⟩ | ⟨c, a, b⟩ <;> rw [a, b]
  --> hb : b✝ ∈ range (nB G (osy G (pia G (k + 1) g i)))
  --> e : ch G (osy G (pia G (k + 1) g i)) b✝ = cx G (pcd G k g i b✝)
  --> a : pia G k g (psr G k g i b✝) = pib G (k + 1) g i;  b : pib G k g (psr G k g i b✝) = pcd G k g i b✝
  --> ⊢ eC G (pia G (k + 1) g i) b✝ * cx G (pcd G k g i b✝) x * … = eC G (pia G (k + 1) g i) b✝ * ((if k = 0 then cx else ps) G (pib G (k + 1) g i) x * (if k = 2 then ps else cx) G (pcd G k g i b✝) x)
  · interval_cases k <;> simp <;> ring
  --> hb : b✝ ∈ range (nB G (osy G (pia G (k + 1) g i)))
  --> e : ch G (osy G (pia G (k + 1) g i)) b✝ = cx G (pcd G k g i b✝);  c : k = 0
  --> a : pib G k g (psr G k g i b✝) = pib G (k + 1) g i;  b : pia G k g (psr G k g i b✝) = pcd G k g i b✝
  --> ⊢ eC G (pia G (k + 1) g i) b✝ * cx G (pcd G k g i b✝) x * … = eC G (pia G (k + 1) g i) b✝ * ((if k = 0 then cx else ps) G (pcd G k g i b✝) x * (if k = 2 then ps else cx) G (pib G (k + 1) g i) x)
  · subst c; simp; /-> hk : 0 < 2;  hi : i < pn G (0 + 1) g;  hb : b✝ ∈ range (nB G (osy G (pia G (0 + 1) g i)));  e : ch G (osy G (pia G (0 + 1) g i)) b✝ = cx G (pcd G 0 g i b✝);  a : pib G 0 g (psr G 0 g i b✝) = pib G (0 + 1) g i;  b : pia G 0 g (psr G 0 g i b✝) = pcd G 0 g i b✝  ⊢ eC G (pia G 1 g i) b✝ * cx G (pcd G 0 g i b✝) x * cx G (pib G 1 g i) x = eC G (pia G 1 g i) b✝ * (cx G (pcd G 0 g i b✝) x * cx G (pib G 1 g i) x) -/ ring

theorem pairs : Pairs (oM G) (ocl G) (pix G 2) (pia G 2) (pib G 2) (pn G 2) := ⟨E.2.2.2.1 G hG, E.2.2.2.2.1 G hG⟩

include H

theorem ra_B (p : ℕ) : ∀ a < nB G (osy G p), Rapid (ch G (osy G p) a) := fun a ha =>
  ra_ch H hG _ (osy_lt G p) a (ha.trans_le (E.1 G hG _ (osy_lt G p)))

theorem ra_ps (p : ℕ) : Rapid (ps G p) := ra_lc (ra_B H E hG p) _

theorem ra_DD {g : ℕ} (hg : g < 4) : ∀ k < 3, ∀ i < pn G k g, Rapid (DD G k g i)
  | 0, _, i, hi => by
    --> ⊢ Rapid (DD G 0 g i)
    obtain ⟨a, b, _⟩ := E.2.1 G hG g hg i hi
    --> a : pia G 0 g i / 4 < nA G (pia G 0 g i % 4);  b : pib G 0 g i / 4 < nA G (pib G 0 g i % 4)
    --> right✝ : xr (pia G 0 g i % 4) (pib G 0 g i % 4) = g
    have h1 : Rapid (cx G (pia G 0 g i)) := ra_ch H hG _ (Nat.mod_lt _ (by norm_num)) _ a
    have h2 : Rapid (cx G (pib G 0 g i)) := ra_ch H hG _ (Nat.mod_lt _ (by norm_num)) _ b
    show Rapid fun x => cx G (pia G 0 g i) x * cx G (pib G 0 g i) x
    fun_prop
  | k + 1, hk, i, hi => by
    --> ⊢ Rapid (DD G (k + 1) g i)
    rw [DD_step E hG (by omega) hg hi]
    --> ⊢ Rapid (lc (nB G (osy G (pia G (k + 1) g i))) (eC G (pia G (k + 1) g i)) fun b => DD G k g (psr G k g i b))
    exact ra_lc (fun b hb => ra_DD hg k (by omega) _ (E.2.2.1 G hG k (by omega) g hg i hi b hb).1) _

theorem eZ_eq {g : ℕ} (hg : g < 4) {i j : ℕ} (hi : i < pn G 0 g) (hj : j < pn G 0 g) :
    eZ G g (tri i j) = ee (Om G) (DD G 0 g i) (DD G 0 g j) := by
  have R := ra_DD H E hG hg 0 (by norm_num)
  --> R : ∀ i < pn G 0 g, Rapid (DD G 0 g i)
  suffices ∀ n, ta n < pn G 0 g → tb n < pn G 0 g → eZ G g n = ee (Om G) (DD G 0 g (ta n)) (DD G 0 g (tb n)) by
    --> this : ∀ (n : ℕ), ta n < pn G 0 g → tb n < pn G 0 g → eZ G g n = ee (Om G) (DD G 0 g (ta n)) (DD G 0 g (tb n))
    have h := this (tri i j)
    --> h : ta (tri i j) < pn G 0 g → tb (tri i j) < pn G 0 g → eZ G g (tri i j) = ee (Om G) (DD G 0 g (ta (tri i j))) (DD G 0 g (tb (tri i j)))
    rcases tri_cases i j with ⟨a, b⟩ | ⟨a, b⟩ <;> rw [a, b] at h
    --> h : i < pn G 0 g → j < pn G 0 g → eZ G g (tri i j) = ee (Om G) (DD G 0 g i) (DD G 0 g j)
    --> a : ta (tri i j) = i;  b : tb (tri i j) = j
    · exact h hi hj
    --> h : j < pn G 0 g → i < pn G 0 g → eZ G g (tri i j) = ee (Om G) (DD G 0 g j) (DD G 0 g i)
    --> a : ta (tri i j) = j;  b : tb (tri i j) = i
    · exact (h hj hi).trans ((bil_ee (sk_Om G)).sy (R j hj) (R i hi))
  intro n hi hj
  --> n : ℕ;  hi : ta n < pn G 0 g;  hj : tb n < pn G 0 g
  have r1 := R _ hi
  --> r1 : Rapid (DD G 0 g (ta n))
  have r2 := R _ hj
  --> r2 : Rapid (DD G 0 g (tb n))
  simp only [DD0] at r1 r2 ⊢
  --> r1 : Rapid (sp fun k => pf G k (pk G k g (ta n)));  r2 : Rapid (sp fun k => pf G k (pk G k g (tb n)))
  --> ⊢ eZ G g n = ee (Om G) (sp fun k => pf G k (pk G k g (ta n))) (sp fun k => pf G k (pk G k g (tb n)))
  rw [Om, ee_sp (eo_pos G) _ r1 r2]
  --> ⊢ eZ G g n = ∑ j ∈ range (enn G), ed G j * (e1 (eo G j) (pf G 0 (pk G 0 g (ta n))) (pf G 0 (pk G 0 g (tb n))) * e1 (eo G j) (pf G 1 (pk G 1 g (ta n))) (pf G 1 (pk G 1 g (tb n))) * e1 (eo G j) (pf G 2 (pk G 2 g (ta n))) (pf G 2 (pk G 2 g (tb n))))
  simp only [eZ, if_pos hi, eI_eq _ _ _ _ (eo_pos G _)]
  --> ⊢ ∑ j ∈ range (enn G), eE0 G (tri (pk G 0 g (ta n)) (pk G 0 g (tb n))) j * eE1 G (tri (pk G 1 g (ta n)) (pk G 1 g (tb n))) j * eE2 G (tri (pk G 2 g (ta n)) (pk G 2 g (tb n))) j = ∑ x ∈ range (enn G), ed G x * (eI G 0 (eo G x) (pk G 0 g (ta n)) (pk G 0 g (tb n)) * eI G 1 (eo G x) (pk G 1 g (ta n)) (pk G 1 g (tb n)) * eI G 2 (eo G x) (pk G 2 g (ta n)) (pk G 2 g (tb n)))
  refine sum_congr rfl fun l _ => ?_
  --> l : ℕ;  x✝ : l ∈ range (enn G)
  --> ⊢ eE0 G … l * eE1 G … l * eE2 G … l = ed G l * (eI G 0 (eo G l) (pk G 0 g (ta n)) (pk G 0 g (tb n)) * eI G 1 (eo G l) (pk G 1 g (ta n)) (pk G 1 g (tb n)) * eI G 2 (eo G l) (pk G 2 g (ta n)) (pk G 2 g (tb n)))
  have P : ∀ i < pn G 0 g, (bp G 0 (ta (pk G 0 g i)) + bp G 0 (tb (pk G 0 g i))) % 2 = g % 2 ∧
      (bp G 1 (ta (pk G 1 g i)) + bp G 1 (tb (pk G 1 g i))) % 2 = g / 2 := by
    intro i hi
    --> hi✝¹ : i✝ < pn G 0 g;  hi : i < pn G 0 g
    obtain ⟨a, b, c⟩ := E.2.1 G hG g hg i hi
    --> a : pia G 0 g i / 4 < nA G (pia G 0 g i % 4);  b : pib G 0 g i / 4 < nA G (pib G 0 g i % 4)
    --> c : xr (pia G 0 g i % 4) (pib G 0 g i % 4) = g
    have h1 := H.1 G hG _ (Nat.mod_lt _ (by norm_num)) _ a
    --> h1 : bp G 0 (bi G (pia G 0 g i % 4) (pia G 0 g i / 4) 0) = pia G 0 g i % 4 % 2 ∧ bp G 1 (bi G (pia G 0 g i % 4) (pia G 0 g i / 4) 1) = pia G 0 g i % 4 / 2 ∧ ba G 1 (bi G (pia G 0 g i % 4) (pia G 0 g i / 4) 1) = ba G 0 (bi G (pia G 0 g i % 4) (pia G 0 g i / 4) 0) ∧ ba G 2 (bi G (pia G 0 g i % 4) (pia G 0 g i / 4) 2) = ba G 0 (bi G (pia G 0 g i % 4) (pia G 0 g i / 4) 0)
    have h2 := H.1 G hG _ (Nat.mod_lt _ (by norm_num)) _ b
    --> h2 : bp G 0 (bi G (pib G 0 g i % 4) (pib G 0 g i / 4) 0) = pib G 0 g i % 4 % 2 ∧ bp G 1 (bi G (pib G 0 g i % 4) (pib G 0 g i / 4) 1) = pib G 0 g i % 4 / 2 ∧ ba G 1 (bi G (pib G 0 g i % 4) (pib G 0 g i / 4) 1) = ba G 0 (bi G (pib G 0 g i % 4) (pib G 0 g i / 4) 0) ∧ ba G 2 (bi G (pib G 0 g i % 4) (pib G 0 g i / 4) 2) = ba G 0 (bi G (pib G 0 g i % 4) (pib G 0 g i / 4) 0)
    simp only [pk, add_tri (bp G 0), add_tri (bp G 1), h1.1, h1.2.1, h2.1, h2.2.1]
    --> ⊢ (pia G 0 g i % 4 % 2 + pib G 0 g i % 4 % 2) % 2 = g % 2 ∧ (pia G 0 g i % 4 / 2 + pib G 0 g i % 4 / 2) % 2 = g / 2
    unfold xr at c
    --> c : (pia G 0 g i % 4 + pib G 0 g i % 4) % 2 + 2 * ((pia G 0 g i % 4 / 2 + pib G 0 g i % 4 / 2) % 2) = g
    clear h1 h2 a b
    omega
  have p1 := P _ hi
  --> p1 : (bp G 0 (ta (pk G 0 g (ta n))) + bp G 0 (tb (pk G 0 g (ta n)))) % 2 = g % 2 ∧ (bp G 1 (ta (pk G 1 g (ta n))) + bp G 1 (tb (pk G 1 g (ta n)))) % 2 = g / 2
  have p2 := P _ hj
  --> p2 : (bp G 0 (ta (pk G 0 g (tb n))) + bp G 0 (tb (pk G 0 g (tb n)))) % 2 = g % 2 ∧ (bp G 1 (ta (pk G 1 g (tb n))) + bp G 1 (tb (pk G 1 g (tb n)))) % 2 = g / 2
  rw [eE0, eE1, eE2, if_neg, if_neg (c := 1 < 2 ∧ _), if_neg (c := 2 < 2 ∧ _) (by simp)]
  --> ⊢ (if 0 = 0 then ed G l else 1) * eI G 0 (eo G l) (ta …) (tb (tri (pk G 0 g (ta n)) (pk G 0 g (tb n)))) * ((if 1 = 0 then ed G l else 1) * eI G 1 (eo G l) (ta …) (tb (tri (pk G 1 g (ta n)) (pk G 1 g (tb n))))) * ((if 2 = 0 then ed G l else 1) * eI G 2 (eo G l) (ta …) (tb (tri (pk G 2 g (ta n)) (pk G 2 g (tb n))))) = …
  · simp [eI_tri]; /-> ⊢ ed G l * … * … * … = ed G l * (eI G 0 (eo G l) (pk G 0 g (ta n)) (pk G 0 g (tb n)) * eI G 1 (eo G l) (pk G 1 g (ta n)) (pk G 1 g (tb n)) * eI G 2 (eo G l) (pk G 2 g (ta n)) (pk G 2 g (tb n))) -/ ring
  --> ⊢ ¬(1 < 2 ∧ (bp G 1 (ta (ta …)) + bp G 1 (tb (ta (tri (pk G 1 g (ta n)) (pk G 1 g (tb n))))) + (bp G 1 (ta (tb (tri (pk G 1 g (ta n)) (pk G 1 g (tb n))))) + bp G 1 (tb (tb (tri (pk G 1 g (ta n)) (pk G 1 g (tb n))))))) % 2 = 1)
  · rw [add_tri fun i => bp G 1 (ta i) + bp G 1 (tb i)]; /-> ⊢ ¬(1 < 2 ∧ (bp G 1 (ta (pk G 1 g (ta n))) + bp G 1 (tb (pk G 1 g (ta n))) + (bp G 1 (ta (pk G 1 g (tb n))) + bp G 1 (tb (pk G 1 g (tb n))))) % 2 = 1) -/ omega
  --> ⊢ ¬(0 < 2 ∧ (bp G 0 (ta (ta …)) + bp G 0 (tb (ta (tri (pk G 0 g (ta n)) (pk G 0 g (tb n))))) + (bp G 0 (ta (tb (tri (pk G 0 g (ta n)) (pk G 0 g (tb n))))) + bp G 0 (tb (tb (tri (pk G 0 g (ta n)) (pk G 0 g (tb n))))))) % 2 = 1)
  · rw [add_tri fun i => bp G 0 (ta i) + bp G 0 (tb i)]; /-> ⊢ ¬(0 < 2 ∧ (bp G 0 (ta (pk G 0 g (ta n))) + bp G 0 (tb (pk G 0 g (ta n))) + (bp G 0 (ta (pk G 0 g (tb n))) + bp G 0 (tb (pk G 0 g (tb n))))) % 2 = 1) -/ omega

theorem e22_eq {g : ℕ} (hg : g < 4) {i j : ℕ} (hi : i < pn G 2 g) (hj : j < pn G 2 g) :
    e22 G g i j = ee (Om G) (DD G 2 g i) (DD G 2 g j) := by
  have R := ra_DD H E hG hg
  --> R : ∀ k < 3, ∀ i < pn G k g, Rapid (DD G k g i)
  have B := bil_ee (sk_Om G)
  --> B : Bil (ee (Om G))
  have st : ∀ k < 2, ∀ f, Rapid f → ∀ T : ℕ → ℝ, (∀ j < pn G k g, T j = ee (Om G) f (DD G k g j)) → ∀ j < pn G (k + 1) g,
      ∑ b ∈ range (nB G (osy G (pia G (k + 1) g j))), eC G (pia G (k + 1) g j) b * T (psr G k g j b) = ee (Om G) f (DD G (k + 1) g j) := by
    intro k hk f hf T hT j hj
    --> hj✝ : j✝ < pn G 2 g;  k : ℕ;  hk : k < 2;  f : Space → ℝ;  hf : Rapid f;  T : ℕ → ℝ
    --> hT : ∀ j < pn G k g, T j = ee (Om G) f (DD G k g j);  hj : j < pn G (k + 1) g
    have l := fun b hb => (E.2.2.1 G hG k hk g hg j hj b hb).1
    --> l : ∀ b < nB G (osy G (pia G (k + 1) g j)), psr G k g j b < pn G k g
    rw [DD_step E hG hk hg hj, B.right (fun b hb => R k (by omega) _ (l b hb)) hf]
    --> ⊢ … = ∑ a ∈ range (nB G (osy G (pia G (k + 1) g j))), eC G (pia G (k + 1) g j) a * ee (Om G) f (DD G k g (psr G k g j a))
    exact sum_congr rfl fun b hb => by rw [hT _ (l b (mem_range.1 hb))]
  have h1 : ∀ i < pn G 0 g, ∀ j < pn G 1 g, e01 G g i j = ee (Om G) (DD G 0 g i) (DD G 1 g j) := fun i hi j hj =>
    (if_pos ⟨hi, hj⟩).trans (st 0 (by omega) _ (R 0 (by omega) i hi) (fun j => eZ G g (tri i j)) (fun j hj => eZ_eq H E hG hg hi hj) j hj)
  have h2 : ∀ i < pn G 0 g, ∀ j < pn G 2 g, e02 G g i j = ee (Om G) (DD G 0 g i) (DD G 2 g j) := fun i hi j hj =>
    (if_pos ⟨hi, hj⟩).trans (st 1 (by omega) _ (R 0 (by omega) i hi) _ (h1 i hi) j hj)
  have h3 : ∀ j < pn G 1 g, e21 G g i j = ee (Om G) (DD G 2 g i) (DD G 1 g j) := fun j hj =>
    (if_pos ⟨hi, hj⟩).trans (st 0 (by omega) _ (R 2 (by omega) i hi) (fun j => e02 G g j i)
      (fun j hj => (h2 j hj i hi).trans (B.sy (R 0 (by omega) j hj) (R 2 (by omega) i hi))) j hj)
  exact (if_pos ⟨hi, hj⟩).trans (st 1 (by omega) _ (R 2 (by omega) i hi) _ h3 j hj)

theorem ps_flp (p : ℕ) (x : Space) : ps G p (flp 0 x) = (-1) ^ (osy G p % 2) * ps G p x ∧ ps G p (flp 1 x) = (-1) ^ (osy G p / 2) * ps G p x := by
  simp only [ps, lc, mul_sum]
  --> ⊢ ∑ a ∈ range (nB G (osy G p)), eC G p a * ch G (osy G p) a ((flp 0) x) = ∑ i ∈ range (nB G (osy G p)), (-1) ^ (osy G p % 2) * (eC G p i * ch G (osy G p) i x) ∧ ∑ a ∈ range (nB G (osy G p)), eC G p a * ch G (osy G p) a ((flp 1) x) = ∑ i ∈ range (nB G (osy G p)), (-1) ^ (osy G p / 2) * (eC G p i * ch G (osy G p) i x)
  constructor <;> refine sum_congr rfl fun a ha => ?_ <;>
  · have h := H.1 G hG _ (osy_lt G p) a ((mem_range.1 ha).trans_le (E.1 G hG _ (osy_lt G p)))
    simp [ch, sp, flp_ap, f1_neg (k := 0), f1_neg (k := 1), h.1, h.2.1]; ring

theorem eri_eq {p q r s : ℕ} (hp : p < oM G) (hq : q < oM G) (hr : r < oM G) (hs : s < oM G) :
    eri G p q r s = ee (Om G) (fun x => ps G p x * ps G q x) (fun x => ps G r x * ps G s x) := by
  have P := (pairs E hG).b
  --> P : ∀ p < oM G, ∀ q < oM G, ocl G p q < 4 ∧ ocl G p q = ocl G q p ∧ pix G 2 p q = pix G 2 q p ∧ pix G 2 p q < pn G 2 (ocl G p q) ∧ pia G 2 (ocl G p q) (pix G 2 p q) = max p q ∧ pib G 2 (ocl G p q) (pix G 2 p q) = min p q
  have D : ∀ p < oM G, ∀ q < oM G, DD G 2 (ocl G p q) (pix G 2 p q) = fun x => ps G p x * ps G q x := by
    intro p hp q hq
    --> hp✝ : p✝ < oM G;  hq✝ : q✝ < oM G
    ext x
    --> x : Space  ⊢ DD G 2 (ocl G p q) (pix G 2 p q) x = ps G p x * ps G q x
    obtain ⟨_, _, _, _, a, b⟩ := P p hp q hq
    --> left✝³ : ocl G p q < 4;  left✝² : ocl G p q = ocl G q p;  left✝¹ : pix G 2 p q = pix G 2 q p
    --> left✝ : pix G 2 p q < pn G 2 (ocl G p q);  a : pia G 2 (ocl G p q) (pix G 2 p q) = max p q
    --> b : pib G 2 (ocl G p q) (pix G 2 p q) = min p q
    rcases le_total p q with h | h <;> simp [DD, a, b, h, mul_comm]
  unfold eri
  --> ⊢ (if ocl G p q = ocl G r s then e22 G (ocl G p q) (pix G 2 p q) (pix G 2 r s) else 0) = …
  split_ifs with h
  --> h : ocl G p q = ocl G r s
  --> ⊢ e22 G (ocl G p q) (pix G 2 p q) (pix G 2 r s) = ee (Om G) (fun x => ps G p x * ps G q x) fun x => ps G r x * ps G s x
  · rw [e22_eq H E hG (P p hp q hq).1 (P p hp q hq).2.2.2.1 (h ▸ (P r hr s hs).2.2.2.1), D p hp q hq, h, D r hr s hs]
  --> h : ¬ocl G p q = ocl G r s
  --> ⊢ 0 = ee (Om G) (fun x => ps G p x * ps G q x) fun x => ps G r x * ps G s x
  · have R := ra_ps H E hG
    --> R : ∀ (p : ℕ), Rapid (ps G p)
    have k : ∀ (T : Space ≃ₗᵢ[ℝ] Space) (n : ℕ → ℕ), (∀ p x, ps G p (T x) = (-1) ^ n p * ps G p x) → (n p + n q + n r + n s) % 2 = 1 →
        0 = ee (Om G) (fun x => ps G p x * ps G q x) (fun x => ps G r x * ps G s x) := by
      intro T n hT ho
      --> T : Space ≃ₗᵢ[ℝ] Space;  n : ℕ → ℕ;  hT : ∀ (p : ℕ) (x : Space), ps G p (T x) = (-1) ^ n p * ps G p x
      --> ho : (n p + n q + n r + n s) % 2 = 1
      refine (ee_odd (sk_Om G) (by fun_prop) (by fun_prop) T fun x y => ?_).symm
      --> x y : Space
      --> ⊢ ps G p (T x) * ps G q (T x) * (ps G r (T y) * ps G s (T y)) = -(ps G p x * ps G q x * (ps G r y * ps G s y))
      have : (-1 : ℝ) ^ (n p + n q + n r + n s) = -1 := (Nat.odd_iff.2 ho).neg_one_pow
      simp only [hT]
      --> ⊢ (-1) ^ n p * ps G p x * ((-1) ^ n q * ps G q x) * ((-1) ^ n r * ps G r y * ((-1) ^ n s * ps G s y)) = …
      linear_combination ps G p x * ps G q x * ps G r y * ps G s y * this
    by_cases h0 : (osy G p % 2 + osy G q % 2 + osy G r % 2 + osy G s % 2) % 2 = 1
    --> h0 : (osy G p % 2 + osy G q % 2 + osy G r % 2 + osy G s % 2) % 2 = 1
    · exact k _ (fun p => osy G p % 2) (fun p x => (ps_flp H E hG p x).1) h0
    --> h0 : ¬(osy G p % 2 + osy G q % 2 + osy G r % 2 + osy G s % 2) % 2 = 1
    · refine k _ (fun p => osy G p / 2) (fun p x => (ps_flp H E hG p x).2) ?_
      --> ⊢ (osy G p / 2 + osy G q / 2 + osy G r / 2 + osy G s / 2) % 2 = 1
      simp only [ocl, xr] at h
      --> h : ¬(osy G p + osy G q) % 2 + 2 * ((osy G p / 2 + osy G q / 2) % 2) = (osy G r + osy G s) % 2 + 2 * ((osy G r / 2 + osy G s / 2) % 2)
      clear k D P
      omega

end My
end
end

-- Module Rad
def Rad.Facts : Prop :=
  (∀ «G» : ℕ, «G» < (4 : ℕ) → (∀ «j» : ℕ, «j» < (Numerics.«vn» «G» (Numerics.«vf» «G»)) → ((0 : ℝ) ≤ (Numerics.«vc» «G» (Numerics.«vf» «G») «j»)))) ∧
  (∀ «G» : ℕ, «G» < (4 : ℕ) → (((1 : ℝ) / (Numerics.«vg» (125000 : ℕ))) ≤ (Numerics.«kpp» «G»))) ∧
  (∀ «i» : ℕ, «i» < … (the rest restates the numerics in Lean)
section
noncomputable section
namespace My
open QM Finset Real Numerics

theorem grid_cases (g : ℕ → ℝ) {r : ℝ} (h : g 0 ≤ r) (N : ℕ) : g N ≤ r ∨ ∃ i < N, g i ≤ r ∧ r < g (i + 1) := by
  induction N with
  | zero => exact .inl h
  | succ n ih =>
    rcases ih with h | ⟨i, hi, h⟩
    · rcases le_or_gt (g (n + 1)) r with k | k
      exacts [.inl k, .inr ⟨n, by omega, h, k⟩]
    · exact .inr ⟨i, by omega, h⟩

theorem ex_lam {a b x : ℝ} (h : a ≤ x) (k : x < b) : ∃ l, 0 ≤ l ∧ l ≤ 1 ∧ x = (1 - l) * a + l * b := by
  have : 0 < b - a := by linarith
  refine ⟨(x - a) / (b - a), div_nonneg (by linarith) this.le, (div_le_one this).2 (by linarith), ?_⟩
  --> ⊢ x = (1 - (x - a) / (b - a)) * a + (x - a) / (b - a) * b
  field_simp; /-> ⊢ x * (b - a) = a * (b - a - (x - a)) + (x - a) * b -/ ring

theorem exp_cvx {l : ℝ} (h0 : 0 ≤ l) (h1 : l ≤ 1) (a b : ℝ) : exp ((1 - l) * a + l * b) ≤ (1 - l) * exp a + l * exp b :=
  convexOn_exp.2 (Set.mem_univ a) (Set.mem_univ b) (by linarith) h0 (by ring)

theorem exp_tan (a x : ℝ) : exp a * (1 + (x - a)) ≤ exp x := by
  have := mul_le_mul_of_nonneg_left (add_one_le_exp (x - a)) (exp_pos a).le
  rw [← exp_add, add_sub_cancel] at this; linarith

theorem v1_le {l : ℝ} (h0 : 0 ≤ l) (h1 : l ≤ 1) (G f : ℕ) (s t : ℝ) :
    (1 - l) * v0 G f s + l * v1 G f s t ≤ v0 G f ((1 - l) * s + l * t) := by
  simp only [v0, v1, mul_sum, ← sum_add_distrib]
  --> ⊢ ∑ x ∈ range (vn G f), ((1 - l) * (vc G f x * rexp (-va G f x * s)) + l * min (vc G f x * rexp (-va G f x * s) * (1 - va G f x * (t - s))) (vc G f x * rexp (-va G f x * t))) ≤ ∑ j ∈ range (vn G f), vc G f j * rexp (-va G f j * ((1 - l) * s + l * t))
  refine sum_le_sum fun j _ => ?_
  --> j : ℕ;  x✝ : j ∈ range (vn G f)
  --> ⊢ (1 - l) * (vc G f j * rexp (-va G f j * s)) + l * min (vc G f j * rexp (-va G f j * s) * (1 - va G f j * (t - s))) (vc G f j * rexp (-va G f j * t)) ≤ …
  generalize vc G f j = c; generalize va G f j = a
  --> c a : ℝ
  --> ⊢ (1 - l) * (c * rexp (-a * s)) + l * min (c * rexp (-a * s) * (1 - a * (t - s))) (c * rexp (-a * t)) ≤ c * rexp (-a * ((1 - l) * s + l * t))
  rcases le_total 0 c with h | h
  --> h : 0 ≤ c
  · have A := mul_le_mul_of_nonneg_left (exp_tan (-a * s) (-a * ((1 - l) * s + l * t))) h
    --> A : c * (rexp (-a * s) * (1 + (-a * ((1 - l) * s + l * t) - -a * s))) ≤ c * rexp (-a * ((1 - l) * s + l * t))
    have B := mul_le_mul_of_nonneg_left (min_le_left (c * exp (-a * s) * (1 - a * (t - s))) (c * exp (-a * t))) h0
    --> B : l * min (c * rexp (-a * s) * (1 - a * (t - s))) (c * rexp (-a * t)) ≤ l * (c * rexp (-a * s) * (1 - a * (t - s)))
    linarith
  --> h : c ≤ 0
  · have A := mul_le_mul_of_nonpos_left (exp_cvx h0 h1 (-a * s) (-a * t)) h
    --> A : c * ((1 - l) * rexp (-a * s) + l * rexp (-a * t)) ≤ c * rexp ((1 - l) * (-a * s) + l * (-a * t))
    have B := mul_le_mul_of_nonneg_left (min_le_right (c * exp (-a * s) * (1 - a * (t - s))) (c * exp (-a * t))) h0
    --> B : l * min (c * rexp (-a * s) * (1 - a * (t - s))) (c * rexp (-a * t)) ≤ l * (c * rexp (-a * t))
    rw [show (1 - l) * (-a * s) + l * (-a * t) = -a * ((1 - l) * s + l * t) by ring] at A
    --> A : c * ((1 - l) * rexp (-a * s) + l * rexp (-a * t)) ≤ c * rexp (-a * ((1 - l) * s + l * t))
    linarith

theorem v2_le {G f : ℕ} (h : ∀ j < vn G f, 0 ≤ va G f j) {s t : ℝ} (k : s ≤ t) : v2 G f s ≤ v0 G f t := by
  refine sum_le_sum fun j hj => ?_
  --> j : ℕ;  hj : j ∈ range (vn G f)
  --> ⊢ (if va G f j = 0 then vc G f j else min 0 (vc G f j * rexp (-va G f j * s))) ≤ vc G f j * rexp (-va G f j * t)
  have := h j (mem_range.1 hj)
  --> this : 0 ≤ va G f j
  split_ifs with e
  --> e : va G f j = 0  ⊢ vc G f j ≤ vc G f j * rexp (-va G f j * t)
  · simp [e]
  --> e : ¬va G f j = 0  ⊢ min 0 (vc G f j * rexp (-va G f j * s)) ≤ vc G f j * rexp (-va G f j * t)
  rcases le_total 0 (vc G f j) with h | h
  --> h : 0 ≤ vc G f j
  · exact (min_le_left _ _).trans (by positivity)
  --> h : vc G f j ≤ 0
  · exact (min_le_right _ _).trans (mul_le_mul_of_nonpos_left (exp_le_exp.2 (by nlinarith)) h)

theorem rad_up (R : Rad.Facts) {G : ℕ} (hG : G < 4) (r : ℝ) (hr : 0 ≤ r) :
    1 / r ≤ v0 G (vf G) (r ^ 2) + 1 / 5000000 * (1 / r ^ 2) + kpp G := by
  have gp : ∀ i, 0 < vg i := fun i => by unfold vg; /-> i : ℕ  ⊢ 0 < rexp (↑i / 5000) / 5000000 -/ positivity
  have p : 0 ≤ v0 G (vf G) (r ^ 2) := sum_nonneg fun j hj => mul_nonneg (R.1 G hG j (mem_range.1 hj)) (exp_pos _).le
  have k := R.2.1 G hG
  --> k : 1 / vg 125000 ≤ kpp G
  have k0 : 0 ≤ kpp G := le_trans (one_div_pos.2 (gp _)).le k
  have e0 : 0 ≤ 1 / r ^ 2 := by positivity
  rcases hr.eq_or_lt with rfl | hr
  --> hr : 0 ≤ 0;  p : 0 ≤ v0 G (vf G) (0 ^ 2);  e0 : 0 ≤ 1 / 0 ^ 2
  --> ⊢ 1 / 0 ≤ v0 G (vf G) (0 ^ 2) + 1 / 5000000 * (1 / 0 ^ 2) + kpp G
  · rw [div_zero]; /-> ⊢ 0 ≤ v0 G (vf G) (0 ^ 2) + 1 / 5000000 * (1 / 0 ^ 2) + kpp G -/ exact add_nonneg (add_nonneg p (mul_nonneg (by norm_num) e0)) k0
  --> hr : 0 < r
  rcases le_total r (vg 0) with h | h
  --> h : r ≤ vg 0
  · have h : r ≤ 1 / 5000000 := by simpa [vg] using h
    have : 1 / r = r * (1 / r ^ 2) := by field_simp
    nlinarith
  --> h : vg 0 ≤ r
  rcases grid_cases vg h 125000 with h | ⟨i, hi, h, h'⟩
  --> h : vg 125000 ≤ r
  · have := one_div_le_one_div_of_le (gp _) h
    --> this : 1 / r ≤ 1 / vg 125000
    linarith
  --> i : ℕ;  hi : i < 125000;  h : vg i ≤ r;  h' : r < vg (i + 1)
  obtain ⟨A, B⟩ := R.2.2.1 i hi G hG
  --> A : 1 / vg i ≤ v0 G (vf G) (vg i ^ 2) + 1 / 5000000 * (1 / vg (i + 1) ^ 2) + kpp G
  --> B : 1 / vg (i + 1) ≤ v1 G (vf G) (vg i ^ 2) (vg (i + 1) ^ 2) + 1 / 5000000 * (1 / vg (i + 1) ^ 2) + kpp G
  have ha := gp i; have hb := gp (i + 1)
  --> ha : 0 < vg i;  hb : 0 < vg (i + 1)
  generalize vg i = a at *; generalize vg (i + 1) = b at *
  --> a : ℝ;  h : a ≤ r;  ha : 0 < a;  b : ℝ;  h' : r < b;  hb : 0 < b
  --> A : 1 / a ≤ v0 G (vf G) (a ^ 2) + 1 / 5000000 * (1 / b ^ 2) + kpp G
  --> B : 1 / b ≤ v1 G (vf G) (a ^ 2) (b ^ 2) + 1 / 5000000 * (1 / b ^ 2) + kpp G
  obtain ⟨l, l0, l1, e⟩ := ex_lam (a := a ^ 2) (b := b ^ 2) (x := r ^ 2) (by gcongr) (by gcongr)
  --> l : ℝ;  l0 : 0 ≤ l;  l1 : l ≤ 1;  e : r ^ 2 = (1 - l) * a ^ 2 + l * b ^ 2
  have V := v1_le l0 l1 G (vf G) (a ^ 2) (b ^ 2)
  --> V : (1 - l) * v0 G (vf G) (a ^ 2) + l * v1 G (vf G) (a ^ 2) (b ^ 2) ≤ v0 G (vf G) ((1 - l) * a ^ 2 + l * b ^ 2)
  rw [← e] at V
  --> V : (1 - l) * v0 G (vf G) (a ^ 2) + l * v1 G (vf G) (a ^ 2) (b ^ 2) ≤ v0 G (vf G) (r ^ 2)
  have l2 : 0 ≤ 1 - l := by linarith
  have E : 1 / b ^ 2 ≤ 1 / r ^ 2 := by gcongr
  have T : ∀ x, 0 < x → 1 / r + (r ^ 2 - x ^ 2) / (2 * r ^ 3) ≤ 1 / x := fun x hx => by
    --> x : ℝ;  hx : 0 < x  ⊢ 1 / r + (r ^ 2 - x ^ 2) / (2 * r ^ 3) ≤ 1 / x
    rw [← sub_nonneg, show 1 / x - (1 / r + (r ^ 2 - x ^ 2) / (2 * r ^ 3)) = (x - r) ^ 2 * (x + 2 * r) / (2 * r ^ 3 * x) by field_simp; /-> ⊢ r ^ 3 * 2 - x * (r ^ 2 * 2 + (r ^ 2 - x ^ 2)) = (x - r) ^ 2 * (x + r * 2) -/ ring]
    --> ⊢ 0 ≤ (x - r) ^ 2 * (x + 2 * r) / (2 * r ^ 3 * x)
    positivity
  have A := mul_le_mul_of_nonneg_left ((T a ha).trans A) l2
  --> A : (1 - l) * (1 / r + (r ^ 2 - a ^ 2) / (2 * r ^ 3)) ≤ (1 - l) * (… + kpp G)
  have B := mul_le_mul_of_nonneg_left ((T b hb).trans B) l0
  --> B : l * (1 / r + (r ^ 2 - b ^ 2) / (2 * r ^ 3)) ≤ l * (… + kpp G)
  have : (1 - l) * ((r ^ 2 - a ^ 2) / (2 * r ^ 3)) + l * ((r ^ 2 - b ^ 2) / (2 * r ^ 3)) = 0 := by
    linear_combination (1 / (2 * r ^ 3)) * e
  linarith

theorem prod_ge {l a b p q w o : ℝ} (l0 : 0 ≤ l) (l1 : l ≤ 1) (hp : 0 < p) (hq : 0 < q) (ha : 0 < a * p - 1) (hb : 0 < b * q - 1)
    (ho : (1 - l) * p + l * q ≤ o) (hw : (1 - l) * a + l * b ≤ w) : 0 < o ∧ 1 ≤ w * o := by
  have l2 : 0 ≤ 1 - l := by linarith
  have o0 : 0 < o := by rcases le_total p q with h | h <;> nlinarith
  refine ⟨o0, ?_⟩
  --> ⊢ 1 ≤ w * o
  have T : ∀ a p : ℝ, 0 < p → 0 < a * p - 1 → 2 * o ≤ a * o ^ 2 + p := fun a p hp h =>
    le_of_mul_le_mul_right (by nlinarith [sq_nonneg (o - p), mul_nonneg h.le (sq_nonneg o)]) hp
  have A := mul_le_mul_of_nonneg_left (T a p hp ha) l2
  --> A : (1 - l) * (2 * o) ≤ (1 - l) * (a * o ^ 2 + p)
  have B := mul_le_mul_of_nonneg_left (T b q hq hb) l0
  --> B : l * (2 * o) ≤ l * (b * o ^ 2 + q)
  have C := mul_le_mul_of_nonneg_right hw (sq_nonneg o)
  --> C : ((1 - l) * a + l * b) * o ^ 2 ≤ w * o ^ 2
  exact le_of_mul_le_mul_right (by linarith) o0

theorem rad_lo (R : Rad.Facts) {G e : ℕ} (hG : G < 3) (he : e < 2) {r : ℝ} (hr : 0 ≤ r) (h0 : e = 0 → 0 < r) :
    0 < v0 G (2 * e + 1) (r ^ 2) ∧ 1 ≤ (vga e * (1 / r) + v0 G (2 * e + 2) (r ^ 2) + kcc G e) * v0 G (2 * e + 1) (r ^ 2) := by
  obtain ⟨-, -, -, R1, R2, R3, -⟩ := R
  --> R1 : ∀ G < 3, ∀ f < 5, ∀ j < vn G f, 0 ≤ va G f j
  --> R2 : ∀ G < 3, ∀ e < 2, 0 < v2 G (2 * e + 1) (vh 90000 ^ 2) ∧ 1 ≤ (v2 G (2 * e + 2) (vh 90000 ^ 2) + kcc G e) * v2 G (2 * e + 1) (vh 90000 ^ 2)
  --> R3 : ∀ i < 90000, ∀ G < 3, ∀ e < 2, 0 < vq G e (vh i) (vh (i + 1))
  have gp : ∀ i, 0 ≤ vh i := fun i => div_nonneg (sub_nonneg.2 (one_le_exp (by positivity))) (by norm_num)
  have g0 : 0 ≤ vga e := by interval_cases e <;> simp [vga]
  rcases grid_cases vh (r := r) (by simpa [vh] using hr) 90000 with h | ⟨i, hi, h, h'⟩
  --> h : vh 90000 ≤ r
  · have s := pow_le_pow_left₀ (gp _) h 2
    --> s : vh 90000 ^ 2 ≤ r ^ 2
    have A := v2_le (R1 G hG (2 * e + 1) (by omega)) s
    --> A : v2 G (2 * e + 1) (vh 90000 ^ 2) ≤ v0 G (2 * e + 1) (r ^ 2)
    have B := v2_le (R1 G hG (2 * e + 2) (by omega)) s
    --> B : v2 G (2 * e + 2) (vh 90000 ^ 2) ≤ v0 G (2 * e + 2) (r ^ 2)
    obtain ⟨C, D⟩ := R2 G hG e he
    --> C : 0 < v2 G (2 * e + 1) (vh 90000 ^ 2)
    --> D : 1 ≤ (v2 G (2 * e + 2) (vh 90000 ^ 2) + kcc G e) * v2 G (2 * e + 1) (vh 90000 ^ 2)
    have : 0 ≤ vga e * (1 / r) := by positivity
    have P := pos_of_mul_pos_left (one_pos.trans_le D) C.le
    --> P : 0 < v2 G (2 * e + 2) (vh 90000 ^ 2) + kcc G e
    exact ⟨by linarith, D.trans (mul_le_mul (by linarith) A C.le (by linarith))⟩
  --> i : ℕ;  hi : i < 90000;  h : vh i ≤ r;  h' : r < vh (i + 1)
  have Q := R3 i hi G hG e he
  --> Q : 0 < vq G e (vh i) (vh (i + 1))
  have ha := gp i
  --> ha : 0 ≤ vh i
  generalize vh i = a at *; generalize vh (i + 1) = b at *
  --> a : ℝ;  h : a ≤ r;  ha : 0 ≤ a;  b : ℝ;  h' : r < b;  Q : 0 < vq G e a b
  simp only [vq, lt_min_iff] at Q
  --> Q : (0 < v0 G (2 * e + 1) (a ^ 2) ∧ 0 < v1 G (2 * e + 1) (a ^ 2) (b ^ 2)) ∧ 0 < (vga e * (1 / b + (b ^ 2 - a ^ 2) / (2 * b ^ 3)) + v0 G (2 * e + 2) (a ^ 2) + kcc G e) * v0 G (2 * e + 1) (a ^ 2) - 1 ∧ 0 < (vga e * (1 / b) + v1 G (2 * e + 2) (a ^ 2) (b ^ 2) + kcc G e) * v1 G (2 * e + 1) (a ^ 2) (b ^ 2) - 1
  obtain ⟨l, l0, l1, E⟩ := ex_lam (a := a ^ 2) (b := b ^ 2) (x := r ^ 2) (by gcongr) (by gcongr)
  --> l : ℝ;  l0 : 0 ≤ l;  l1 : l ≤ 1;  E : r ^ 2 = (1 - l) * a ^ 2 + l * b ^ 2
  have V := fun f => v1_le l0 l1 G f (a ^ 2) (b ^ 2)
  --> V : ∀ (f : ℕ), (1 - l) * v0 G f (a ^ 2) + l * v1 G f (a ^ 2) (b ^ 2) ≤ v0 G f ((1 - l) * a ^ 2 + l * b ^ 2)
  rw [← E] at V
  --> V : ∀ (f : ℕ), (1 - l) * v0 G f (a ^ 2) + l * v1 G f (a ^ 2) (b ^ 2) ≤ v0 G f (r ^ 2)
  refine prod_ge l0 l1 Q.1.1 Q.1.2 Q.2.1 Q.2.2 (V _) ?_
  --> ⊢ (1 - l) * (vga e * (1 / b + (b ^ 2 - a ^ 2) / (2 * b ^ 3)) + v0 G (2 * e + 2) (a ^ 2) + kcc G e) + l * (vga e * (1 / b) + v1 G (2 * e + 2) (a ^ 2) (b ^ 2) + kcc G e) ≤ … + kcc G e
  have : vga e * (1 / b + (b ^ 2 - r ^ 2) / (2 * b ^ 3)) ≤ vga e * (1 / r) := by
    interval_cases e
    --> he : 0 < 2;  h0 : 0 = 0 → 0 < r;  g0 : 0 ≤ vga 0
    --> Q : (0 < v0 G (2 * 0 + 1) (a ^ 2) ∧ 0 < v1 G (2 * 0 + 1) (a ^ 2) (b ^ 2)) ∧ 0 < (vga 0 * … + v0 G (2 * 0 + 2) (a ^ 2) + kcc G 0) * v0 G (2 * 0 + 1) (a ^ 2) - 1 ∧ 0 < (vga 0 * (1 / b) + v1 G (2 * 0 + 2) (a ^ 2) (b ^ 2) + kcc G 0) * v1 G (2 * 0 + 1) (a ^ 2) (b ^ 2) - 1
    --> ⊢ vga 0 * (1 / b + (b ^ 2 - r ^ 2) / (2 * b ^ 3)) ≤ vga 0 * (1 / r)
    · have r0 := h0 rfl
      --> r0 : 0 < r
      have b0 := r0.trans h'
      --> b0 : 0 < b
      refine mul_le_mul_of_nonneg_left ?_ g0
      --> ⊢ 1 / b + (b ^ 2 - r ^ 2) / (2 * b ^ 3) ≤ 1 / r
      rw [← sub_nonneg, show 1 / r - (1 / b + (b ^ 2 - r ^ 2) / (2 * b ^ 3)) = (r - b) ^ 2 * (r + 2 * b) / (2 * b ^ 3 * r) by field_simp; /-> ⊢ b ^ 3 * 2 - r * (b ^ 2 * 2 + (b ^ 2 - r ^ 2)) = (r - b) ^ 2 * (r + b * 2) -/ ring]
      --> ⊢ 0 ≤ (r - b) ^ 2 * (r + 2 * b) / (2 * b ^ 3 * r)
      positivity
    --> he : 1 < 2;  h0 : 1 = 0 → 0 < r;  g0 : 0 ≤ vga 1
    --> Q : (0 < v0 G (2 * 1 + 1) (a ^ 2) ∧ 0 < v1 G (2 * 1 + 1) (a ^ 2) (b ^ 2)) ∧ 0 < (vga 1 * … + v0 G (2 * 1 + 2) (a ^ 2) + kcc G 1) * v0 G (2 * 1 + 1) (a ^ 2) - 1 ∧ 0 < (vga 1 * (1 / b) + v1 G (2 * 1 + 2) (a ^ 2) (b ^ 2) + kcc G 1) * v1 G (2 * 1 + 1) (a ^ 2) (b ^ 2) - 1
    --> ⊢ vga 1 * (1 / b + (b ^ 2 - r ^ 2) / (2 * b ^ 3)) ≤ vga 1 * (1 / r)
    · simp [vga]
  have K : vga e * ((b ^ 2 - r ^ 2) / (2 * b ^ 3)) = (1 - l) * vga e * ((b ^ 2 - a ^ 2) / (2 * b ^ 3)) := by rw [E]; /-> ⊢ vga e * ((b ^ 2 - ((1 - l) * a ^ 2 + l * b ^ 2)) / (2 * b ^ 3)) = … -/ ring
  linarith [V (2 * e + 2)]

theorem nuc_ker (R : Rad.Facts) {G : ℕ} (hG : G < 3) (r : ℝ) (hr : 0 ≤ r) :
    1 / r ≤ rg 25 (kc G) (ka G) (r ^ 2) + 1 / 5000000 * (1 / r ^ 2) + kpp G := by
  have := rad_up R (G := G) (by omega) r hr
  --> this : 1 / r ≤ v0 G (vf G) (r ^ 2) + 1 / 5000000 * (1 / r ^ 2) + kpp G
  rwa [vf, if_pos hG] at this

theorem up_ker (R : Rad.Facts) (r : ℝ) (hr : 0 ≤ r) : 1 / r ≤ Om 3 (r ^ 2) + 1 / 5000000 * (1 / r ^ 2) + kpp 3 :=
  rad_up R (G := 3) (by omega) r hr

theorem om_ker (R : Rad.Facts) {G : ℕ} (hG : G < 3) (r : ℝ) (hr : 0 < r) :
    0 < Om G (r ^ 2) ∧ 1 ≤ (1 / r - rg 5 (kw G) (ka G) (r ^ 2) + kcc G 0) * Om G (r ^ 2) := by
  have := rad_lo R hG (e := 0) (by omega) hr.le fun _ => hr
  --> this : 0 < v0 G (2 * 0 + 1) (r ^ 2) ∧ 1 ≤ (vga 0 * (1 / r) + v0 G (2 * 0 + 2) (r ^ 2) + kcc G 0) * v0 G (2 * 0 + 1) (r ^ 2)
  have e : vga 0 * (1 / r) + v0 G (2 * 0 + 2) (r ^ 2) = 1 / r - rg 5 (kw G) (ka G) (r ^ 2) := by
    simp [vga, v0, rg, vn, vc, va, sub_eq_add_neg]
  rwa [e] at this

theorem rho_ker (R : Rad.Facts) {G : ℕ} (hG : G < 3) (r : ℝ) (hr : 0 ≤ r) :
    0 < rg 2 (rwt G) (rA G) (r ^ 2) ∧ 1 ≤ (rg 6 (kWc G) (fun j => wa G 0 (wi G (109 + j) 0)) (r ^ 2) + kcc G 1) * rg 2 (rwt G) (rA G) (r ^ 2) := by
  have := rad_lo R hG (e := 1) (by omega) hr (by simp)
  --> this : 0 < v0 G (2 * 1 + 1) (r ^ 2) ∧ 1 ≤ (vga 1 * (1 / r) + v0 G (2 * 1 + 2) (r ^ 2) + kcc G 1) * v0 G (2 * 1 + 1) (r ^ 2)
  rwa [show vga 1 = 0 by simp [vga], zero_mul, zero_add] at this
end My
end
end

-- Module Cov
def Cov.Facts : Prop :=
  (∀ «G» : ℕ, «G» < (3 : ℕ) → (∀ «k» : ℕ, «k» < (4 : ℕ) → (∀ «i» : ℕ, «i» < ((Numerics.«cgn» «G» «k») + (1 : ℕ)) → (∀ «m» : ℕ, «m» < (Numerics.«cM» «G») → ((((Numerics.«cHi» «G» «k» «i» «m») * (134217728 : ℝ)) ≤ ((Nat.cast (Numerics.«cHN» «G» «k» «i» «m») : ℝ))) ∧ … (the rest restates the numerics in Lean)
section
noncomputable section
namespace My
open QM Finset Real Numerics

lemma far_le {a c u d : ℝ} (ha : 0 ≤ a) (h0 : 0 ≤ d) (h : d ≤ |u - c|) : exp (-a*(u-c)^2) ≤ exp (-a*d^2) := by
  apply exp_le_exp.2
  --> ⊢ -a * (u - c) ^ 2 ≤ -a * d ^ 2
  have : d^2 ≤ (u-c)^2 := by rw [← sq_abs (u-c)]; /-> ⊢ d ^ 2 ≤ |u - c| ^ 2 -/ gcongr
  nlinarith

lemma cH_ge {a c x y l : ℝ} (ha : 0 ≤ a) (h0 : 0 ≤ l) (h1 : l ≤ 1) (h : x ≤ y) :
    exp (-a*((1-l)*x+l*y-c)^2) ≤ (1-l)*cH a c x y x + l*cH a c x y y := by
  unfold cH
  --> ⊢ … ≤ ((1 - l) * if a * (y - x) ^ 2 ≤ 1 then rexp (a * (y - x) ^ 2 / 4 - a * (x - c) ^ 2) else rexp (-a * max 0 (max (x - c) (c - y)) ^ 2)) + l * if a * (y - x) ^ 2 ≤ 1 then rexp (a * (y - x) ^ 2 / 4 - a * (y - c) ^ 2) else rexp (-a * max 0 (max (x - c) (c - y)) ^ 2)
  split_ifs
  --> h✝ : a * (y - x) ^ 2 ≤ 1  ⊢ … ≤ (1 - l) * … + l * …
  · refine le_trans (exp_le_exp.2 ?_) (exp_cvx h0 h1 _ _)
    --> ⊢ -a * ((1 - l) * x + l * y - c) ^ 2 ≤ (1 - l) * … + l * …
    have : 0 ≤ a*(y-x)^2*(l-1/2)^2 := by positivity
    linarith
  --> h✝ : ¬a * (y - x) ^ 2 ≤ 1  ⊢ … ≤ (1 - l) * … + l * …
  · rw [← add_mul, sub_add_cancel, one_mul]
    --> ⊢ rexp (-a * ((1 - l) * x + l * y - c) ^ 2) ≤ rexp (-a * max 0 (max (x - c) (c - y)) ^ 2)
    refine far_le ha (le_max_left _ _) (max_le (abs_nonneg _) (max_le ?_ ?_))
    --> ⊢ x - c ≤ |(1 - l) * x + l * y - c|
    · exact le_trans (by nlinarith) (le_abs_self _)
    --> ⊢ c - y ≤ |(1 - l) * x + l * y - c|
    · exact le_trans (by nlinarith) (neg_le_abs _)

lemma cL_le {a c x y l : ℝ} (ha : 0 ≤ a) (h0 : 0 ≤ l) (h1 : l ≤ 1) :
    (1-l)*cL a c x y x + l*cL a c x y y ≤ exp (-a*((1-l)*x+l*y-c)^2) := by
  have : (1-l)*(-a*(x-c)^2)+l*(-a*(y-c)^2) ≤ -a*((1-l)*x+l*y-c)^2 := by
    have : 0 ≤ 1-l := by linarith
    have : 0 ≤ a*(y-x)^2*l*(1-l) := by positivity
    linarith
  refine le_trans ?_ (exp_le_exp.2 this)
  --> ⊢ (1 - l) * cL a c x y x + l * cL a c x y y ≤ rexp ((1 - l) * (-a * (x - c) ^ 2) + l * (-a * (y - c) ^ 2))
  unfold cL
  --> ⊢ (1 - l) * cL0 (-a * (x - c) ^ 2) (-a * (y - c) ^ 2) (-a * (x - c) ^ 2) + l * cL0 (-a * (x - c) ^ 2) (-a * (y - c) ^ 2) (-a * (y - c) ^ 2) ≤ …
  generalize -a*(x-c)^2 = p
  --> p : ℝ
  --> ⊢ (1 - l) * cL0 p (-a * (y - c) ^ 2) p + l * cL0 p (-a * (y - c) ^ 2) (-a * (y - c) ^ 2) ≤ rexp ((1 - l) * p + l * (-a * (y - c) ^ 2))
  generalize -a*(y-c)^2 = q
  --> q : ℝ  ⊢ (1 - l) * cL0 p q p + l * cL0 p q q ≤ rexp ((1 - l) * p + l * q)
  unfold cL0
  --> ⊢ (((1 - l) * if |q - p| ≤ 2 then rexp ((p + q) / 2) * (1 + (p - (p + q) / 2)) else 0) + l * if |q - p| ≤ 2 then rexp ((p + q) / 2) * (1 + (q - (p + q) / 2)) else 0) ≤ rexp ((1 - l) * p + l * q)
  split_ifs
  --> h✝ : |q - p| ≤ 2
  --> ⊢ (1 - l) * (rexp ((p + q) / 2) * (1 + (p - (p + q) / 2))) + l * (rexp ((p + q) / 2) * (1 + (q - (p + q) / 2))) ≤ rexp ((1 - l) * p + l * q)
  · exact le_trans (le_of_eq (by ring)) (exp_tan ((p+q)/2) _)
  --> h✝ : ¬|q - p| ≤ 2  ⊢ (1 - l) * 0 + l * 0 ≤ rexp ((1 - l) * p + l * q)
  · simp [exp_nonneg]

lemma cL_pos (a c x y : ℝ) : 0 ≤ cL a c x y x ∧ 0 ≤ cL a c x y y := by
  unfold cL cL0
  --> ⊢ (0 ≤ if |-a * (y - c) ^ 2 - -a * (x - c) ^ 2| ≤ 2 then rexp ((-a * (x - c) ^ 2 + -a * (y - c) ^ 2) / 2) * (1 + (-a * (x - c) ^ 2 - (-a * (x - c) ^ 2 + -a * (y - c) ^ 2) / 2)) else 0) ∧ 0 ≤ if |-a * (y - c) ^ 2 - -a * (x - c) ^ 2| ≤ 2 then rexp ((-a * (x - c) ^ 2 + -a * (y - c) ^ 2) / 2) * (1 + (-a * (y - c) ^ 2 - (-a * (x - c) ^ 2 + -a * (y - c) ^ 2) / 2)) else 0
  split_ifs with h
  --> h : |-a * (y - c) ^ 2 - -a * (x - c) ^ 2| ≤ 2
  --> ⊢ 0 ≤ rexp ((-a * (x - c) ^ 2 + -a * (y - c) ^ 2) / 2) * (1 + (-a * (x - c) ^ 2 - (-a * (x - c) ^ 2 + -a * (y - c) ^ 2) / 2)) ∧ 0 ≤ rexp ((-a * (x - c) ^ 2 + -a * (y - c) ^ 2) / 2) * (1 + (-a * (y - c) ^ 2 - (-a * (x - c) ^ 2 + -a * (y - c) ^ 2) / 2))
  · rw [abs_le] at h
    --> h : -2 ≤ -a * (y - c) ^ 2 - -a * (x - c) ^ 2 ∧ -a * (y - c) ^ 2 - -a * (x - c) ^ 2 ≤ 2
    constructor <;> exact mul_nonneg (exp_nonneg _) (by linarith [h.1, h.2])
  --> h : ¬|-a * (y - c) ^ 2 - -a * (x - c) ^ 2| ≤ 2  ⊢ 0 ≤ 0 ∧ 0 ≤ 0
  · simp

lemma cLn_pos (G k i a c) : 0 ≤ cLn G k i a c := by
  have : 0 ≤ cLl G k i a c := by unfold cLl; split_ifs; /-> h✝ : i < cgn G k  ⊢ 0 ≤ cL a c (cg G k i) (cg G k (i + 1)) (cg G k i) -/ exacts [(cL_pos ..).1, le_rfl]
  unfold cLn; split_ifs; /-> h✝ : i = 0  ⊢ 0 ≤ cLl G k i a c -/ exacts [this, le_min this (cL_pos ..).2]

lemma node (G k : ℕ) {u : ℝ} (hu : 0 ≤ u) : ∃ i < cgn G k+1, ∃ j < cgn G k+1, ∃ l : ℝ, 0 ≤ l ∧ l ≤ 1 ∧ ∀ a c, 0 ≤ a →
    (1-l)*cLn G k i a c + l*cLn G k j a c ≤ exp (-a*(u-c)^2) ∧ exp (-a*(u-c)^2) ≤ (1-l)*cHn G k i a c + l*cHn G k j a c := by
  have A (i a c) : cLn G k i a c ≤ cLl G k i a c := by unfold cLn; /-> ⊢ (if i = 0 then cLl G k i a c else min (cLl G k i a c) (cL a c (cg G k (i - 1)) (cg G k i) (cg G k i))) ≤ cLl G k i a c -/ split_ifs <;> simp
  have B (i a c) : cHl G k i a c ≤ cHn G k i a c := by unfold cHn; /-> ⊢ cHl G k i a c ≤ if i = 0 then cHl G k i a c else max (cHl G k i a c) (cH a c (cg G k (i - 1)) (cg G k i) (cg G k i)) -/ split_ifs <;> simp
  rcases grid_cases (cg G k) (r := u) (by simpa [cg] using hu) (cgn G k) with h | ⟨i, hi, h, h'⟩
  --> h : cg G k (cgn G k) ≤ u
  · refine ⟨cgn G k, by omega, 0, by omega, 0, le_rfl, zero_le_one, fun a c ha => ?_⟩
    --> a c : ℝ;  ha : 0 ≤ a
    --> ⊢ (1 - 0) * cLn G k (cgn G k) a c + 0 * cLn G k 0 a c ≤ rexp (-a * (u - c) ^ 2) ∧ rexp (-a * (u - c) ^ 2) ≤ (1 - 0) * cHn G k (cgn G k) a c + 0 * cHn G k 0 a c
    simp only [sub_zero, one_mul, zero_mul, add_zero]
    --> ⊢ cLn G k (cgn G k) a c ≤ rexp (-a * (u - c) ^ 2) ∧ rexp (-a * (u - c) ^ 2) ≤ cHn G k (cgn G k) a c
    refine ⟨(A ..).trans (by simp [cLl, exp_nonneg]), le_trans ?_ (B ..)⟩
    --> ⊢ rexp (-a * (u - c) ^ 2) ≤ cHl G k (cgn G k) a c
    rw [cHl, if_neg (lt_irrefl _)]
    --> ⊢ rexp (-a * (u - c) ^ 2) ≤ rexp (-a * max 0 (cg G k (cgn G k) - c) ^ 2)
    exact far_le ha (le_max_left _ _) (max_le (abs_nonneg _) (le_trans (by linarith) (le_abs_self _)))
  --> i : ℕ;  hi : i < cgn G k;  h : cg G k i ≤ u;  h' : u < cg G k (i + 1)
  · obtain ⟨l, h0, h1, e⟩ := ex_lam h h'
    --> l : ℝ;  h0 : 0 ≤ l;  h1 : l ≤ 1;  e : u = (1 - l) * cg G k i + l * cg G k (i + 1)
    have : 0 ≤ 1-l := by linarith
    refine ⟨i, by omega, i+1, by omega, l, h0, h1, fun a c ha => ?_⟩
    --> a c : ℝ;  ha : 0 ≤ a
    --> ⊢ (1 - l) * cLn G k i a c + l * cLn G k (i + 1) a c ≤ rexp (-a * (u - c) ^ 2) ∧ rexp (-a * (u - c) ^ 2) ≤ (1 - l) * cHn G k i a c + l * cHn G k (i + 1) a c
    rw [e]
    --> ⊢ … ≤ rexp (-a * ((1 - l) * cg G k i + l * cg G k (i + 1) - c) ^ 2) ∧ rexp (-a * ((1 - l) * cg G k i + l * cg G k (i + 1) - c) ^ 2) ≤ …
    refine ⟨le_trans ?_ (cL_le ha h0 h1), (cH_ge ha h0 h1 (by linarith)).trans ?_⟩
    --> ⊢ … ≤ (1 - l) * cL a c (cg G k i) (cg G k (i + 1)) (cg G k i) + l * cL a c (cg G k i) (cg G k (i + 1)) (cg G k (i + 1))
    · gcongr
      --> ⊢ cLn G k i a c ≤ cL a c (cg G k i) (cg G k (i + 1)) (cg G k i)
      · exact (A ..).trans (by simp [cLl, hi])
      --> ⊢ cLn G k (i + 1) a c ≤ cL a c (cg G k i) (cg G k (i + 1)) (cg G k (i + 1))
      · simp [cLn]
    --> ⊢ (1 - l) * cH a c (cg G k i) (cg G k (i + 1)) (cg G k i) + l * cH a c (cg G k i) (cg G k (i + 1)) (cg G k (i + 1)) ≤ …
    · gcongr
      --> ⊢ cH a c (cg G k i) (cg G k (i + 1)) (cg G k i) ≤ cHn G k i a c
      · exact le_trans (by simp [cHl, hi]) (B ..)
      --> ⊢ cH a c (cg G k i) (cg G k (i + 1)) (cg G k (i + 1)) ≤ cHn G k (i + 1) a c
      · simp [cHn]

def cw (G k m : ℕ) (u : ℝ) : ℝ := ∑ s ∈ range (nl (wy G (ck k) (wi G m (ck k)))), exp (-wa G (ck k) (wi G m (ck k))*(u-cce G k m s)^2)

lemma cw_pos (G k m u) : 0 ≤ cw G k m u := by unfold cw; /-> ⊢ 0 ≤ ∑ s ∈ range (nl (wy G (ck k) (wi G m (ck k)))), rexp (-wa G (ck k) (wi G m (ck k)) * (u - cce G k m s) ^ 2) -/ positivity

variable (C : Cov.Facts) {G : ℕ} (h3 : G < 3)
include C h3

lemma cstep {k : ℕ} (hk : k < 4) {u : ℝ} (hu : 0 ≤ u) (a b : ℕ → ℝ) (ha : ∀ m, 0 ≤ a m) (hb : ∀ m, 0 ≤ b m) (B : ℝ)
    (h : ∀ i < cgn G k+1, ∑ m ∈ range (cM G), (a m*(cHN G k i m/134217728) - b m*(cLN G k i m/134217728)) ≤ B) :
    ∑ m ∈ range (cM G), (a m*cw G k m u - b m*cw G k m u) ≤ B := by
  have h' : ∀ i < cgn G k+1, ∑ m ∈ range (cM G), (a m*cHi G k i m - b m*cLo G k i m) ≤ B := fun i hi => by
    --> i : ℕ;  hi : i < cgn G k + 1  ⊢ ∑ m ∈ range (cM G), (a m * cHi G k i m - b m * cLo G k i m) ≤ B
    refine le_trans (sum_le_sum fun m hm => ?_) (h i hi)
    --> m : ℕ;  hm : m ∈ range (cM G)
    --> ⊢ a m * cHi G k i m - b m * cLo G k i m ≤ a m * (↑(cHN G k i m) / 134217728) - b m * (↑(cLN G k i m) / 134217728)
    obtain ⟨p, q⟩ := C.1 G h3 k hk i hi m (mem_range.1 hm)
    --> p : cHi G k i m * 134217728 ≤ ↑(cHN G k i m)
    --> q : cLN G k i m = 0 ∨ ↑(cLN G k i m) ≤ cLo G k i m * 134217728
    refine sub_le_sub (mul_le_mul_of_nonneg_left (by linarith) (ha m)) (mul_le_mul_of_nonneg_left ?_ (hb m))
    --> ⊢ ↑(cLN G k i m) / 134217728 ≤ cLo G k i m
    rcases q with q | q
    --> q : cLN G k i m = 0
    · rw [q, Nat.cast_zero, zero_div]; /-> ⊢ 0 ≤ cLo G k i m -/ exact sum_nonneg fun s _ => cLn_pos ..
    --> q : ↑(cLN G k i m) ≤ cLo G k i m * 134217728
    · linarith
  obtain ⟨i, hi, j, hj, l, h0, h1, N⟩ := node G k hu
  --> i : ℕ;  hi : i < cgn G k + 1;  j : ℕ;  hj : j < cgn G k + 1;  l : ℝ;  h0 : 0 ≤ l;  h1 : l ≤ 1
  --> N : ∀ (a c : ℝ), 0 ≤ a → (1 - l) * cLn G k i a c + l * cLn G k j a c ≤ rexp (-a * (u - c) ^ 2) ∧ rexp (-a * (u - c) ^ 2) ≤ (1 - l) * cHn G k i a c + l * cHn G k j a c
  have := add_le_add (mul_le_mul_of_nonneg_left (h' i hi) (sub_nonneg.2 h1)) (mul_le_mul_of_nonneg_left (h' j hj) h0)
  --> this : (1 - l) * ∑ m ∈ range (cM G), (a m * cHi G k i m - b m * cLo G k i m) + l * ∑ m ∈ range (cM G), (a m * cHi G k j m - b m * cLo G k j m) ≤ (1 - l) * B + l * B
  rw [← add_mul, sub_add_cancel, one_mul, mul_sum, mul_sum, ← sum_add_distrib] at this
  --> this : ∑ x ∈ range (cM G), ((1 - l) * (a x * cHi G k i x - b x * cLo G k i x) + l * (a x * cHi G k j x - b x * cLo G k j x)) ≤ B
  refine le_trans (sum_le_sum fun m _ => ?_) this
  --> m : ℕ;  x✝ : m ∈ range (cM G)
  --> ⊢ a m * cw G k m u - b m * cw G k m u ≤ (1 - l) * (a m * cHi G k i m - b m * cLo G k i m) + l * (a m * cHi G k j m - b m * cLo G k j m)
  have p : cw G k m u ≤ (1-l)*cHi G k i m + l*cHi G k j m := by
    simp only [cw, cHi, mul_sum, ← sum_add_distrib]
    --> ⊢ ∑ s ∈ range (nl (wy G (ck k) (wi G m (ck k)))), rexp (-wa G (ck k) (wi G m (ck k)) * (u - cce G k m s) ^ 2) ≤ ∑ x ∈ range (nl (wy G (ck k) (wi G m (ck k)))), ((1 - l) * cHn G k i (wa G (ck k) (wi G m (ck k))) (cce G k m x) + l * cHn G k j (wa G (ck k) (wi G m (ck k))) (cce G k m x))
    exact sum_le_sum fun s _ => (N _ _ (wa_pos ..)).2
  have q : (1-l)*cLo G k i m + l*cLo G k j m ≤ cw G k m u := by
    simp only [cw, cLo, mul_sum, ← sum_add_distrib]
    --> ⊢ ∑ x ∈ range (nl (wy G (ck k) (wi G m (ck k)))), ((1 - l) * cLn G k i (wa G (ck k) (wi G m (ck k))) (cce G k m x) + l * cLn G k j (wa G (ck k) (wi G m (ck k))) (cce G k m x)) ≤ ∑ s ∈ range (nl (wy G (ck k) (wi G m (ck k)))), rexp (-wa G (ck k) (wi G m (ck k)) * (u - cce G k m s) ^ 2)
    exact sum_le_sum fun s _ => (N _ _ (wa_pos ..)).1
  linarith [mul_le_mul_of_nonneg_left p (ha m), mul_le_mul_of_nonneg_left q (hb m)]

lemma cov0 {e k : ℕ} (he : e < 2) (hk : k < 2) {x y z : ℝ} (hx : 0 ≤ x) (hy : 0 ≤ y) (hz : 0 ≤ z) :
    ∑ m ∈ range (cM G), ((cDP G e m : ℝ)*cw G 0 m x*cw G 1 m y*cw G (2+k) m z - (cDN G e m : ℝ)*cw G 0 m x*cw G 1 m y*cw G (2+k) m z) ≤ (cBN G e : ℝ)/134217728 := by
  have P (n : ℕ) (m) : 0 ≤ (n:ℝ)*cw G 0 m x := mul_nonneg (by positivity) (cw_pos ..)
  refine cstep C h3 (by omega) hz _ _ (fun m => mul_nonneg (P ..) (cw_pos ..)) (fun m => mul_nonneg (P ..) (cw_pos ..)) _ fun l hl => ?_
  --> l : ℕ;  hl : l < cgn G (2 + k) + 1
  --> ⊢ ∑ m ∈ range (cM G), (… * (↑(cHN G (2 + k) l m) / 134217728) - … * (↑(cLN G (2 + k) l m) / 134217728)) ≤ ↑(cBN G e) / 134217728
  simp only [mul_right_comm _ (cw G 1 _ y)]
  --> ⊢ ∑ x_1 ∈ range (cM G), (↑(cDP G e x_1) * cw G 0 x_1 x * (↑(cHN G (2 + k) l x_1) / 134217728) * cw G 1 x_1 y - ↑(cDN G e x_1) * cw G 0 x_1 x * (↑(cLN G (2 + k) l x_1) / 134217728) * cw G 1 x_1 y) ≤ ↑(cBN G e) / 134217728
  refine cstep C h3 (by omega) hy _ _ (fun m => mul_nonneg (P ..) (by positivity)) (fun m => mul_nonneg (P ..) (by positivity)) _ fun j hj => ?_
  --> j : ℕ;  hj : j < cgn G 1 + 1
  --> ⊢ ∑ m ∈ range (cM G), (↑(cDP G e m) * cw G 0 m x * (↑(cHN G (2 + k) l m) / 134217728) * (↑(cHN G 1 j m) / 134217728) - ↑(cDN G e m) * cw G 0 m x * (↑(cLN G (2 + k) l m) / 134217728) * (↑(cLN G 1 j m) / 134217728)) ≤ ↑(cBN G e) / 134217728
  simp only [fun a m b => mul_right_comm a (cw G 0 m x) (b/134217728)]
  --> ⊢ ∑ x_1 ∈ range (cM G), (↑(cDP G e x_1) * (↑(cHN G (2 + k) l x_1) / 134217728) * (↑(cHN G 1 j x_1) / 134217728) * cw G 0 x_1 x - ↑(cDN G e x_1) * (↑(cLN G (2 + k) l x_1) / 134217728) * (↑(cLN G 1 j x_1) / 134217728) * cw G 0 x_1 x) ≤ ↑(cBN G e) / 134217728
  refine cstep C h3 (by omega) hx _ _ (fun m => by positivity) (fun m => by positivity) _ fun i hi => ?_
  --> i : ℕ;  hi : i < cgn G 0 + 1
  --> ⊢ ∑ m ∈ range (cM G), (↑(cDP G e m) * (↑(cHN G (2 + k) l m) / 134217728) * (↑(cHN G 1 j m) / 134217728) * (↑(cHN G 0 i m) / 134217728) - ↑(cDN G e m) * (↑(cLN G (2 + k) l m) / 134217728) * (↑(cLN G 1 j m) / 134217728) * (↑(cLN G 0 i m) / 134217728)) ≤ ↑(cBN G e) / 134217728
  have h := C.2.1 G h3 e he i hi j hj
  --> h : cBad G e i j = 0
  simp only [cBad] at h
  obtain ⟨h, hz0⟩ := Nat.add_eq_zero_iff.1 h
  --> h : ∑ x ∈ range 2, ∑ x_1 ∈ range (cgn G (2 + x) + 1), (∑ x_2 ∈ range (cMA G e), ((cDP G e x_2 * cHN G 0 i x_2 + 134217727) / 134217728 * cHN G 1 j x_2 / 134217728 + 1) * cHN1 (((G * 4 + (2 + x)) * 220 + x_1) * 700 + x_2) - (∑ x_2 ∈ range (cMB G e), cDN G e x_2 * cLN G 0 i x_2 / 134217728 * cLN G 1 j x_2 / 134217728 * cLN1 (((G * 4 + (2 + x)) * 220 + x_1) * 700 + x_2) + cBN G e)) = 0
  --> hz0 : (∑ m ∈ range (cM G), if m < cMA G e then 0 else cDP G e m) = 0
  have h := Nat.le_of_sub_eq_zero (sum_eq_zero_iff.1 (sum_eq_zero_iff.1 h k (mem_range.2 hk)) l (mem_range.2 hl))
  --> h : ∑ x ∈ range (cMA G e), ((cDP G e x * cHN G 0 i x + 134217727) / 134217728 * cHN G 1 j x / 134217728 + 1) * cHN1 (((G * 4 + (2 + k)) * 220 + l) * 700 + x) ≤ ∑ x ∈ range (cMB G e), cDN G e x * cLN G 0 i x / 134217728 * cLN G 1 j x / 134217728 * cLN1 (((G * 4 + (2 + k)) * 220 + l) * 700 + x) + cBN G e
  have h := (Nat.cast_le (α := ℝ)).2 h
  --> h : ↑(∑ x ∈ range (cMA G e), …) ≤ ↑(… + cBN G e)
  have R (n : ℕ) (hn : n ≤ cM G) (f : ℕ → ℝ) : ∑ m ∈ range n, f m = ∑ m ∈ range (cM G), if m < n then f m else 0 := by
    rw [← sum_filter]; congr 1; ext m; simp only [Finset.mem_filter, Finset.mem_range]; /-> m : ℕ  ⊢ m < n ↔ m < cM G ∧ m < n -/ omega
  rw [Nat.cast_add, Nat.cast_sum, Nat.cast_sum, R (cMA G e) (by unfold cMA; split_ifs <;> omega), R (cMB G e) (by unfold cMB; split_ifs <;> omega), ← sub_le_iff_le_add', ← sum_sub_distrib] at h
  --> h : ∑ x ∈ range (cM G), ((if x < cMA G e then ↑(… * …) else 0) - if x < cMB G e then ↑(… * …) else 0) ≤ ↑(cBN G e)
  rw [le_div_iff₀ (by norm_num), sum_mul]
  --> ⊢ ∑ i_1 ∈ range (cM G), (↑(cDP G e i_1) * (↑(cHN G (2 + k) l i_1) / 134217728) * (↑(cHN G 1 j i_1) / 134217728) * (↑(cHN G 0 i i_1) / 134217728) - ↑(cDN G e i_1) * (↑(cLN G (2 + k) l i_1) / 134217728) * (↑(cLN G 1 j i_1) / 134217728) * (↑(cLN G 0 i i_1) / 134217728)) * 134217728 ≤ ↑(cBN G e)
  refine le_trans (sum_le_sum fun m hm => ?_) h
  --> m : ℕ;  hm : m ∈ range (cM G)  ⊢ (long)
  have U (a b c d : ℕ) : (a:ℝ)*(d/134217728)*(c/134217728)*(b/134217728)*134217728 ≤ ((((a*b+134217727)/134217728*c/134217728+1)*d : ℕ) : ℝ) := by
    have p : a*b ≤ (a*b+134217727)/134217728*134217728 := by omega
    generalize (a*b+134217727)/134217728 = n at *
    --> n : ℕ;  p : a * b ≤ n * 134217728
    --> ⊢ ↑a * (↑d / 134217728) * (↑c / 134217728) * (↑b / 134217728) * 134217728 ≤ ↑((n * c / 134217728 + 1) * d)
    have q : n*c ≤ (n*c/134217728+1)*134217728 := by omega
    generalize n*c/134217728+1 = o at *
    --> o : ℕ;  q : n * c ≤ o * 134217728
    --> ⊢ ↑a * (↑d / 134217728) * (↑c / 134217728) * (↑b / 134217728) * 134217728 ≤ ↑(o * d)
    have : a*b*c*d ≤ o*d*134217728*134217728 := by nlinarith [Nat.mul_le_mul_right (c*d) p, Nat.mul_le_mul_right d q]
    have := (Nat.cast_le (α := ℝ)).2 this
    --> this : ↑(a * b * c * d) ≤ ↑(o * d * 134217728 * 134217728)
    push_cast at this ⊢; /-> this : ↑a * ↑b * ↑c * ↑d ≤ ↑o * ↑d * 134217728 * 134217728  ⊢ ↑a * (↑d / 134217728) * (↑c / 134217728) * (↑b / 134217728) * 134217728 ≤ ↑o * ↑d -/ linarith
  have L (a b c d : ℕ) : ((a*b/134217728*c/134217728*d : ℕ) : ℝ) ≤ (a:ℝ)*(d/134217728)*(c/134217728)*(b/134217728)*134217728 := by
    have p : a*b/134217728*134217728 ≤ a*b := by omega
    generalize a*b/134217728 = n at *
    --> n : ℕ;  p : n * 134217728 ≤ a * b
    --> ⊢ ↑(n * c / 134217728 * d) ≤ ↑a * (↑d / 134217728) * (↑c / 134217728) * (↑b / 134217728) * 134217728
    have q : n*c/134217728*134217728 ≤ n*c := Nat.div_mul_le_self _ _
    generalize n*c/134217728 = o at *
    --> o : ℕ;  q : o * 134217728 ≤ n * c
    --> ⊢ ↑(o * d) ≤ ↑a * (↑d / 134217728) * (↑c / 134217728) * (↑b / 134217728) * 134217728
    have : o*d*134217728*134217728 ≤ a*b*c*d := by nlinarith [Nat.mul_le_mul_right (c*d) p, Nat.mul_le_mul_right d q]
    have := (Nat.cast_le (α := ℝ)).2 this
    --> this : ↑(o * d * 134217728 * 134217728) ≤ ↑(a * b * c * d)
    push_cast at this ⊢; /-> this : ↑o * ↑d * 134217728 * 134217728 ≤ ↑a * ↑b * ↑c * ↑d  ⊢ ↑o * ↑d ≤ ↑a * (↑d / 134217728) * (↑c / 134217728) * (↑b / 134217728) * 134217728 -/ linarith
  rw [sub_mul]
  refine sub_le_sub ?_ ?_
  --> ⊢ ↑(cDP G e m) * (↑(cHN G (2 + k) l m) / 134217728) * (↑(cHN G 1 j m) / 134217728) * (↑(cHN G 0 i m) / 134217728) * 134217728 ≤ if m < cMA G e then ↑(((cDP G e m * cHN G 0 i m + 134217727) / 134217728 * cHN G 1 j m / 134217728 + 1) * cHN1 (((G * 4 + (2 + k)) * 220 + l) * 700 + m)) else 0
  · by_cases c : m < cMA G e
    --> c : m < cMA G e
    · rw [if_pos c]; /-> ⊢ ↑(cDP G e m) * (↑(cHN G (2 + k) l m) / 134217728) * (↑(cHN G 1 j m) / 134217728) * (↑(cHN G 0 i m) / 134217728) * 134217728 ≤ ↑(((cDP G e m * cHN G 0 i m + 134217727) / 134217728 * cHN G 1 j m / 134217728 + 1) * cHN1 (((G * 4 + (2 + k)) * 220 + l) * 700 + m)) -/ exact U ..
    --> c : ¬m < cMA G e
    · have z := sum_eq_zero_iff.1 hz0 m hm
      --> hz : 0 ≤ z✝;  z : (if m < cMA G e then 0 else cDP G e m) = 0
      rw [if_neg c] at z ⊢; /-> z : cDP G e m = 0  ⊢ ↑(cDP G e m) * (↑(cHN G (2 + k) l m) / 134217728) * (↑(cHN G 1 j m) / 134217728) * (↑(cHN G 0 i m) / 134217728) * 134217728 ≤ 0 -/ simp [z]
  --> ⊢ (if m < cMB G e then ↑(cDN G e m * cLN G 0 i m / 134217728 * cLN G 1 j m / 134217728 * cLN1 (((G * 4 + (2 + k)) * 220 + l) * 700 + m)) else 0) ≤ ↑(cDN G e m) * (↑(cLN G (2 + k) l m) / 134217728) * (↑(cLN G 1 j m) / 134217728) * (↑(cLN G 0 i m) / 134217728) * 134217728
  · by_cases c : m < cMB G e
    --> c : m < cMB G e
    · rw [if_pos c]; /-> ⊢ ↑(cDN G e m * cLN G 0 i m / 134217728 * cLN G 1 j m / 134217728 * cLN1 (((G * 4 + (2 + k)) * 220 + l) * 700 + m)) ≤ ↑(cDN G e m) * (↑(cLN G (2 + k) l m) / 134217728) * (↑(cLN G 1 j m) / 134217728) * (↑(cLN G 0 i m) / 134217728) * 134217728 -/ exact L ..
    --> c : ¬m < cMB G e
    · rw [if_neg c]; /-> ⊢ 0 ≤ ↑(cDN G e m) * (↑(cLN G (2 + k) l m) / 134217728) * (↑(cLN G 1 j m) / 134217728) * (↑(cLN G 0 i m) / 134217728) * 134217728 -/ positivity

lemma cov1 {e : ℕ} (he : e < 2) (x : Space) : lc (cM G) (cdd G e) (w3 G) x ≤ cbd G e := by
  have A (k) (hk : k < 2) (m u) : cw G k m |u| = w1 G k (wi G m k) u := by
    have k3 : k < 3 := by omega
    have Z (u : ℝ) : cw G k m u = w1 G k (wi G m k) u := by simp only [cw, w1, ck, cce, k3, if_true]
    rw [Z]; rcases abs_choice u with h | h <;> rw [h]; /-> h : |u| = -u  ⊢ w1 G k (wi G m k) (-u) = w1 G k (wi G m k) u -/ exact w1_neg hk ..
  obtain ⟨k, hk, B⟩ : ∃ k < 2, ∀ m, cw G (2+k) m |x 2| = w1 G 2 (wi G m 2) (x 2) := by
    rcases abs_choice (x 2) with h | h <;> rw [h]
    --> h : |x.ofLp 2| = x.ofLp 2
    --> ⊢ ∃ k < 2, ∀ (m : ℕ), cw G (2 + k) m (x.ofLp 2) = w1 G 2 (wi G m 2) (x.ofLp 2)
    · exact ⟨0, by omega, fun m => by simp [cw, w1, ck, cce]⟩
    --> h : |x.ofLp 2| = -x.ofLp 2
    --> ⊢ ∃ k < 2, ∀ (m : ℕ), cw G (2 + k) m (-x.ofLp 2) = w1 G 2 (wi G m 2) (x.ofLp 2)
    · refine ⟨1, by omega, fun m => ?_⟩
      --> m : ℕ  ⊢ cw G (2 + 1) m (-x.ofLp 2) = w1 G 2 (wi G m 2) (x.ofLp 2)
      simp only [cw, w1, ck, cce, lt_irrefl, Nat.reduceAdd, if_false]
      --> ⊢ ∑ x_1 ∈ range (nl (wy G 2 (wi G m 2))), rexp (-wa G 2 (wi G m 2) * (-x.ofLp 2 - -cn (wc G 2 (wi G m 2)) x_1) ^ 2) = ∑ x_1 ∈ range (nl (wy G 2 (wi G m 2))), rexp (-wa G 2 (wi G m 2) * (x.ofLp 2 - cn (wc G 2 (wi G m 2)) x_1) ^ 2)
      exact sum_congr rfl fun s _ => by congr 1; /-> s : ℕ;  x✝ : s ∈ range (nl (wy G 2 (wi G m 2)))  ⊢ -wa G 2 (wi G m 2) * (-x.ofLp 2 - -cn (wc G 2 (wi G m 2)) s) ^ 2 = -wa G 2 (wi G m 2) * (x.ofLp 2 - cn (wc G 2 (wi G m 2)) s) ^ 2 -/ ring
  have h := cov0 C h3 he hk (abs_nonneg (x 0)) (abs_nonneg (x 1)) (abs_nonneg (x 2))
  --> h : ∑ m ∈ range (cM G), (↑(cDP G e m) * cw G 0 m |x.ofLp 0| * cw G 1 m |x.ofLp 1| * cw G (2 + k) m |x.ofLp 2| - ↑(cDN G e m) * cw G 0 m |x.ofLp 0| * cw G 1 m |x.ofLp 1| * cw G (2 + k) m |x.ofLp 2|) ≤ ↑(cBN G e) / 134217728
  simp only [A 0 (by omega), A 1 (by omega), B] at h
  --> h : ∑ x_1 ∈ range (cM G), (↑(cDP G e x_1) * w1 G 0 (wi G x_1 0) (x.ofLp 0) * w1 G 1 (wi G x_1 1) (x.ofLp 1) * w1 G 2 (wi G x_1 2) (x.ofLp 2) - ↑(cDN G e x_1) * w1 G 0 (wi G x_1 0) (x.ofLp 0) * w1 G 1 (wi G x_1 1) (x.ofLp 1) * w1 G 2 (wi G x_1 2) (x.ofLp 2)) ≤ ↑(cBN G e) / 134217728
  obtain ⟨p, q, r⟩ := C.2.2.1 G h3 e he
  --> p : 0 < csc G e;  q : ↑(cBN G e) ≤ cbd G e * csc G e * 134217728
  --> r : ∀ m < cM G, cdd G e m * csc G e ≤ ↑(cDP G e m) - ↑(cDN G e m)
  refine le_of_mul_le_mul_right (le_trans (le_trans ?_ h) (by linarith)) p
  --> ⊢ lc (cM G) (cdd G e) (w3 G) x * csc G e ≤ ∑ x_1 ∈ range (cM G), (↑(cDP G e x_1) * w1 G 0 (wi G x_1 0) (x.ofLp 0) * w1 G 1 (wi G x_1 1) (x.ofLp 1) * w1 G 2 (wi G x_1 2) (x.ofLp 2) - ↑(cDN G e x_1) * w1 G 0 (wi G x_1 0) (x.ofLp 0) * w1 G 1 (wi G x_1 1) (x.ofLp 1) * w1 G 2 (wi G x_1 2) (x.ofLp 2))
  rw [lc, sum_mul]
  --> ⊢ ∑ i ∈ range (cM G), cdd G e i * w3 G i x * csc G e ≤ …
  refine sum_le_sum fun m hm => ?_
  --> m : ℕ;  hm : m ∈ range (cM G)
  --> ⊢ cdd G e m * w3 G m x * csc G e ≤ ↑(cDP G e m) * w1 G 0 (wi G m 0) (x.ofLp 0) * w1 G 1 (wi G m 1) (x.ofLp 1) * w1 G 2 (wi G m 2) (x.ofLp 2) - ↑(cDN G e m) * w1 G 0 (wi G m 0) (x.ofLp 0) * w1 G 1 (wi G m 1) (x.ofLp 1) * w1 G 2 (wi G m 2) (x.ofLp 2)
  have := mul_le_mul_of_nonneg_right (r m (mem_range.1 hm)) (w3_pos G m x)
  --> this : cdd G e m * csc G e * w3 G m x ≤ (↑(cDP G e m) - ↑(cDN G e m)) * w3 G m x
  simp only [w3, sp] at this ⊢
  --> this : cdd G e m * csc G e * (w1 G 0 (wi G m 0) (x.ofLp 0) * w1 G 1 (wi G m 1) (x.ofLp 1) * w1 G 2 (wi G m 2) (x.ofLp 2)) ≤ (↑(cDP G e m) - ↑(cDN G e m)) * (w1 G 0 (wi G m 0) (x.ofLp 0) * w1 G 1 (wi G m 1) (x.ofLp 1) * w1 G 2 (wi G m 2) (x.ofLp 2))
  --> ⊢ cdd G e m * (w1 G 0 (wi G m 0) (x.ofLp 0) * w1 G 1 (wi G m 1) (x.ofLp 1) * w1 G 2 (wi G m 2) (x.ofLp 2)) * csc G e ≤ …
  linarith

lemma cov_rho (R : Rad.Facts) (x : Space) : 0 ≤ rho G x ∧ 1 ≤ rho G x*(Vw G x + lc (cM G) (ccf G) (w3 G) x - (1+1/Numerics.eta G)*Un G x) := by
  obtain ⟨p, q⟩ := rho_ker R h3 ‖x - pt (rc G 0) (rc G 1) (rc G 2)‖ (norm_nonneg _)
  --> p : 0 < rg 2 (rwt G) (rA G) (‖x - pt (rc G 0) (rc G 1) (rc G 2)‖ ^ 2)
  --> q : 1 ≤ (rg 6 (kWc G) (fun j => wa G 0 (wi G (109 + j) 0)) (‖x - pt (rc G 0) (rc G 1) (rc G 2)‖ ^ 2) + kcc G 1) * rg 2 (rwt G) (rA G) (‖x - pt (rc G 0) (rc G 1) (rc G 2)‖ ^ 2)
  have e : rg 2 (rwt G) (rA G) (‖x - pt (rc G 0) (rc G 1) (rc G 2)‖^2) = rho G x := by
    simp only [rg, rho, lc, r3_gs, gs]
  rw [e] at p q
  --> p : 0 < rho G x;  q : 1 ≤ … * rho G x
  refine ⟨p.le, q.trans ?_⟩
  --> ⊢ (rg 6 (kWc G) (fun j => wa G 0 (wi G (109 + j) 0)) (‖x - pt (rc G 0) (rc G 1) (rc G 2)‖ ^ 2) + kcc G 1) * rho G x ≤ …
  rw [mul_comm]
  --> ⊢ rho G x * … ≤ …
  refine mul_le_mul_of_nonneg_left ?_ p.le
  --> ⊢ … + kcc G 1 ≤ Vw G x + lc (cM G) (ccf G) (w3 G) x - (1 + 1 / eta G) * Un G x
  obtain ⟨hM, hw⟩ := C.2.2.2.1 G h3
  --> hM : 115 ≤ cM G
  --> hw : ∀ j < 6, ∀ k < 3, wa G k (wi G (109 + j) k) = cex G (109 + j) ∧ wy G k (wi G (109 + j) k) = 2 ∧ wc G k (wi G (109 + j) k) = rc G k
  have e : rg 6 (kWc G) (fun j => wa G 0 (wi G (109+j) 0)) (‖x - pt (rc G 0) (rc G 1) (rc G 2)‖^2) = ∑ j ∈ range 6, kWc G j*w3 G (109+j) x := by
    refine sum_congr rfl fun j hj => ?_
    --> j : ℕ;  hj : j ∈ range 6
    --> ⊢ kWc G j * rexp (-… j * ‖x - pt (rc G 0) (rc G 1) (rc G 2)‖ ^ 2) = kWc G j * w3 G (109 + j) x
    have h := hw j (mem_range.1 hj)
    --> h : ∀ k < 3, wa G k (wi G (109 + j) k) = cex G (109 + j) ∧ wy G k (wi G (109 + j) k) = 2 ∧ wc G k (wi G (109 + j) k) = rc G k
    congr 1
    --> ⊢ rexp (-(fun j => wa G 0 (wi G (109 + j) 0)) j * ‖x - pt (rc G 0) (rc G 1) (rc G 2)‖ ^ 2) = w3 G (109 + j) x
    refine (gs_pt _ _ _ _ x).trans ?_
    --> ⊢ rexp (… * (x.ofLp 0 - rc G 0) ^ 2) * rexp (-(fun j => wa G 0 (wi G (109 + j) 0)) j * (x.ofLp 1 - rc G 1) ^ 2) * rexp (-(fun j => wa G 0 (wi G (109 + j) 0)) j * (x.ofLp 2 - rc G 2) ^ 2) = w3 G (109 + j) x
    simp [w3, sp, w1, h 0 (by omega), h 1 (by omega), h 2 (by omega), nl, cn]
  have h := cov1 C h3 (e := 0) (by omega) x
  --> h : lc (cM G) (cdd G 0) (w3 G) x ≤ cbd G 0
  simp only [lc, cdd, cbd, if_true, sub_mul, sum_sub_distrib] at h
  --> h : ∑ x_1 ∈ range (cM G), cu G x_1 * w3 G x_1 x - ∑ x_1 ∈ range (cM G), ccf G x_1 * w3 G x_1 x ≤ kap G - kcc G 1
  have f : ∑ m ∈ range (cM G), cu G m*w3 G m x = lc 89 (uc G) (w3 G) x + (1+1/Numerics.eta G)*Un G x + ∑ j ∈ range 6, kWc G j*w3 G (109+j) x + 0 := by
    rw [show cM G = 89+20+6+(cM G-115) by omega, sum_range_add, sum_range_add, sum_range_add]
    --> ⊢ ∑ x_1 ∈ range 89, cu G x_1 * w3 G x_1 x + ∑ x_1 ∈ range 20, cu G (89 + x_1) * w3 G (89 + x_1) x + ∑ x_1 ∈ range 6, cu G (89 + 20 + x_1) * w3 G (89 + 20 + x_1) x + ∑ x_1 ∈ range (cM G - 115), cu G (89 + 20 + 6 + x_1) * w3 G (89 + 20 + 6 + x_1) x = …
    refine congrArg₂ _ (congrArg₂ _ (congrArg₂ _ ?_ ?_) ?_) ?_
    --> ⊢ ∑ x_1 ∈ range 89, cu G x_1 * w3 G x_1 x = lc 89 (uc G) (w3 G) x
    · exact sum_congr rfl fun m hm => by rw [cu, if_pos (mem_range.1 hm)]
    --> ⊢ ∑ x_1 ∈ range 20, cu G (89 + x_1) * w3 G (89 + x_1) x = (1 + 1 / eta G) * Un G x
    · rw [Un, lc, mul_sum]
      --> ⊢ … = ∑ i ∈ range 20, (1 + 1 / eta G) * (uc G (89 + i) * w3 G (89 + i) x)
      refine sum_congr rfl fun m hm => ?_
      --> m : ℕ;  hm : m ∈ range 20
      --> ⊢ cu G (89 + m) * w3 G (89 + m) x = (1 + 1 / eta G) * (uc G (89 + m) * w3 G (89 + m) x)
      have := mem_range.1 hm
      --> this : m < 20
      rw [cu, if_neg (by omega), if_pos (by omega), mul_assoc]
    --> ⊢ ∑ x_1 ∈ range 6, cu G (89 + 20 + x_1) * w3 G (89 + 20 + x_1) x = ∑ j ∈ range 6, kWc G j * w3 G (109 + j) x
    · refine sum_congr rfl fun m hm => ?_
      --> m : ℕ;  hm : m ∈ range 6  ⊢ cu G (89 + 20 + m) * w3 G (89 + 20 + m) x = kWc G m * w3 G (109 + m) x
      have := mem_range.1 hm
      --> this : m < 6
      rw [cu, if_neg (by omega), if_neg (by omega), if_pos (by omega)]; /-> ⊢ kWc G (89 + 20 + m - 109) * w3 G (89 + 20 + m) x = kWc G m * w3 G (109 + m) x -/ simp
    --> ⊢ ∑ x_1 ∈ range (cM G - 115), cu G (89 + 20 + 6 + x_1) * w3 G (89 + 20 + 6 + x_1) x = 0
    · refine sum_eq_zero fun m _ => ?_
      --> m : ℕ;  x✝ : m ∈ range (cM G - 115)  ⊢ cu G (89 + 20 + 6 + m) * w3 G (89 + 20 + 6 + m) x = 0
      rw [cu, if_neg (by omega), if_neg (by omega), if_neg (by omega), zero_mul]
  rw [e]; rw [f] at h
  --> h : lc 89 (uc G) (w3 G) x + (1 + 1 / eta G) * Un G x + ∑ j ∈ range 6, kWc G j * w3 G (109 + j) x + 0 - … ≤ kap G - kcc G 1
  --> ⊢ ∑ j ∈ range 6, kWc G j * w3 G (109 + j) x + kcc G 1 ≤ …
  simp only [Vw, lc] at h ⊢
  --> h : ∑ a ∈ range 89, uc G a * w3 G a x + (1 + 1 / eta G) * Un G x + … + 0 - … ≤ kap G - kcc G 1
  --> ⊢ … ≤ kap G - ∑ a ∈ range 89, uc G a * w3 G a x + ∑ a ∈ range (cM G), ccf G a * w3 G a x - (1 + 1 / eta G) * Un G x
  linarith

end My
end
end

-- Module Lo
def Lo.Facts : Prop :=
  (∀ «G» : ℕ, «G» < (3 : ℕ) → (((0 : ℝ) ≤ (Numerics.«fde» «G»)) ∧ (((Numerics.«fErrR» «G»)) ≤ ((Numerics.«fde» «G») ^ (2 : ℕ))))) ∧
  (∀ «G» : ℕ, «G» < (3 : ℕ) → (∀ «y» : ℕ, «y» < (4 : ℕ) → (∀ «p» : ℕ, «p» < (Numerics.«oM» «G») → (∀ «q» : ℕ, «q» < (Numerics.«oM» «G») → … (the rest restates the numerics in Lean)
section
noncomputable section
namespace My
open QM Finset Real Numerics

theorem d7_eq (G A B : ℕ) : ‖R7 G A - R7 G B‖ ^ 2 = d7 G A B := by
  rw [nsq]; /-> ⊢ ((R7 G A).ofLp 0 - (R7 G B).ofLp 0) ^ 2 + ((R7 G A).ofLp 1 - (R7 G B).ofLp 1) ^ 2 + ((R7 G A).ofLp 2 - (R7 G B).ofLp 2) ^ 2 = d7 G A B -/ rfl

theorem enuc_eq (G : ℕ) : nuclearRepulsion (dilated (1000 * Numerics.gt G) nuclei) = enuc G := by
  simp only [dil_eq, enuc, ← d7_eq, sqrt_sq (norm_nonneg _)]
  --> ⊢ nuclearRepulsion [(4, R7 G 0), (7, R7 G 1), (1, R7 G 2), (1, R7 G 4), (1, R7 G 3)] = ∑ x ∈ range 5, ∑ x_1 ∈ range x, oZ (n7 x_1) * oZ (n7 x) / ‖R7 G x_1 - R7 G x‖
  simp [nuclearRepulsion, sum_range_succ, n7, oZ]
  rw [norm_sub_rev (R7 G 4) (R7 G 3)]
  ring

theorem fsg_eq {s : ℕ} (h : s < 2) : fsg s = if s = 0 then 1 else -1 := by
  interval_cases s <;> norm_num [fsg]

theorem fErr_R (G : ℕ) : fErrR G = fErr G := rfl

variable (H : Gau.Facts) (E : Eri.Facts) (R : Rad.Facts) (L : Lo.Facts) {G : ℕ} (h3 : G < 3)
include L h3
theorem lo_Y (g : ℕ) (hg : g < 4) (s : ℕ) (hs : s < 2) (t : ℕ → ℝ) :
    qd (frk G g s) (fun a b => ∑ i ∈ range (pn G 2 g), fF G g s a i * fFK G g s b i) t ≤ ∑ a ∈ range (frk G g s), t a ^ 2 := by
  obtain ⟨d0, d⟩ := L.1 G h3
  --> d0 : 0 ≤ fde G;  d : fErrR G ≤ fde G ^ 2
  rw [fErr_R, fErr] at d
  --> d : ∑ g ∈ range 4, ∑ s ∈ range 2, ∑ a ∈ range (frk G g s), fY G g s a ≤ fde G ^ 2
  have p : ∀ g s a, 0 ≤ fY G g s a := fun g s a => by unfold fY; /-> hg : g✝ < 4;  hs : s✝ < 2;  a : ℕ  ⊢ 0 ≤ if a < frk G g s then ∑ b ∈ range (frk G g s), (… - (1 - fde G) * kd a b) ^ 2 else 0 -/ split_ifs <;> positivity
  have d1 := (single_le_sum (fun g _ => sum_nonneg fun s _ => sum_nonneg fun a _ => p g s a) (mem_range.2 hg)).trans d
  --> d1 : ∑ i ∈ range 2, ∑ i_1 ∈ range (frk G g i), fY G g i i_1 ≤ fde G ^ 2
  have d2 := (single_le_sum (fun s _ => sum_nonneg fun a _ => p g s a) (mem_range.2 hs)).trans d1
  --> d2 : ∑ i ∈ range (frk G g s), fY G g s i ≤ fde G ^ 2
  unfold fY at d2
  --> d2 : (∑ i ∈ range (frk G g s), if i < frk G g s then ∑ b ∈ range (frk G g s), (∑ i_1 ∈ range (pn G 2 g), fF G g s i i_1 * fFK G g s b i_1 - (1 - fde G) * kd i b) ^ 2 else 0) ≤ fde G ^ 2
  rw [sum_congr rfl fun a ha => if_pos (mem_range.1 ha)] at d2
  --> d2 : ∑ i ∈ range (frk G g s), … ≤ fde G ^ 2
  have := (le_abs_self _).trans (qd_frob d0 d2 t)
  --> this : qd (frk G g s) (fun i j => ∑ i_1 ∈ range (pn G 2 g), fF G g s i i_1 * fFK G g s j i_1 - (1 - fde G) * kd i j) t ≤ fde G * ∑ i ∈ range (frk G g s), t i ^ 2
  rw [qd_sub, qd_mul, kd_dl, qd_dl] at this
  --> this : qd (frk G g s) (fun i j => …) t - (1 - fde G) * ∑ i ∈ range (frk G g s), t i ^ 2 ≤ …
  linarith

theorem lo_cert (m : SO) : sE G ≤ s2 (oM G) (fun p q => sh G p q * g1 m p q) + s4 (oM G) fun a b c d => sX G a b c d * g2 m a b c d := by
  obtain ⟨-, B, P, -⟩ := L
  --> B : ∀ G < 3, ∀ y < 4, ∀ p < oM G, ∀ q < oM G, sb G y p q < 5
  --> P : ∀ G < 3, (psd (oM G) fun a b => sZc G a b) ∧ (psd (oM G) fun a b => sZh G a b) ∧ psd (oM G) fun a b => sH G a b
  obtain ⟨P1, P2, P3⟩ := P G h3
  --> P1 : psd (oM G) fun a b => sZc G a b;  P2 : psd (oM G) fun a b => sZh G a b
  --> P3 : psd (oM G) fun a b => sH G a b
  have K := fun y hy => gr_blk (Z := sZ G y) (B G h3 y hy) (srk G y) (sR G y) (sc G) (by intros; /-> y : ℕ;  hy : y < 4;  a✝³ : p✝ < oM G;  a✝² : q✝ < oM G;  a✝¹ : r✝ < oM G;  a✝ : s✝ < oM G  ⊢ sZ G y p✝ q✝ r✝ s✝ = if sb G y p✝ q✝ = sb G y r✝ s✝ then ∑ k ∈ range (srk G y (sb G y p✝ q✝)), sR G y p✝ q✝ k * sR G y r✝ s✝ k else 0 -/ rfl)
  --> K : ∀ y < 4, Gr (oM G) (sZ G y) (fun p q => ∑ k ∈ range (srk G y (sb G y p q)), sc G (sb G y p q) k * sR G y p q k) (∑ g ∈ range 5, ∑ k ∈ range (srk G y g), sc G g k ^ 2)
  simp only [sE, sX, kd_dl]
  --> ⊢ -(∑ g ∈ range 5, ∑ k ∈ range (srk G 0 g), sc G g k ^ 2 + ∑ x ∈ range (oM G), ∑ x_1 ∈ range (oM G), (4 * sZQ G x x_1 x x_1 - 2 * sZQ G x x_1 x_1 x + 2 * dl x x_1 * sZh G x x_1)) ≤ … + s4 (oM G) fun a b c d => (sZ G 0 c a b d - sZ G 1 c a b d / 2 - sZ G 1 d a b c + sZQ G a b c d - dl b d * sZc G a c) * g2 m a b c d
  exact cert m (h := sh G) (K 0 (by omega)) (K 1 (by omega)) (K 2 (by omega)) (K 3 (by omega)) P1 P2 (sZQ G) (by intros; rfl) P3

include H E R
theorem lo_two (ha : ∀ j < 25, 0 ≤ ka G j) : Two (oM G) (ps G) (fun a b c d => sX G a b c d + sX G b a d c) fun r => 1 / r - rg 5 (kw G) (ka G) (r ^ 2) + kcc G 0 := by
  have hG : G < 4 := by omega
  have P := pairs E hG
  --> P : Pairs (oM G) (ocl G) (pix G 2) (pia G 2) (pib G 2) (pn G 2)
  have rp := ra_ps H E hG
  --> rp : ∀ (p : ℕ), Rapid (ps G p)
  have cs : ∀ a b c d, ocl G a b ≠ ocl G c d → ocl G a c ≠ ocl G b d := fun a b c d => by
    --> a b c d : ℕ  ⊢ ocl G a b ≠ ocl G c d → ocl G a c ≠ ocl G b d
    have : ∀ a < 4, ∀ b < 4, ∀ c < 4, ∀ d < 4, xr a b ≠ xr c d → xr a c ≠ xr b d := by decide
    exact this _ (osy_lt G a) _ (osy_lt G b) _ (osy_lt G c) _ (osy_lt G d)
  refine two_abs (Om := Om G) (fun i _ => rp i) (sk_Om G) ?_ (om_ker R h3) fun U => ?_
  --> ⊢ Weight fun y => 1 / ‖y 0 - y 1‖ - rg 5 (kw G) (ka G) (‖y 0 - y 1‖ ^ 2) + kcc G 0
  · have A : Slow fun y : Config 2 => rg 5 (kw G) (ka G) (‖y 0 - y 1‖ ^ 2) :=
      Slow.sum _ fun j hj => (Slow.const _).mul (sk_exp (ha j (by have := mem_range.1 hj; /-> j : ℕ;  hj : j ∈ range 5;  this : j < 5  ⊢ j < 25 -/ omega)))
    have B : Weight fun y : Config 2 => 1 / ‖y 0 - y 1‖ := by fun_prop (disch := decide)
    exact (B.sub A.weight).add (Weight.const _)
  --> U : ℕ → ℕ → ℝ
  --> ⊢ ∃ y, (s4 (oM G) fun a b c d => (sX G a b c d + sX G b a d c) * (U a b * U c d)) ≤ (2 * s2 (oM G) fun a b => y a b * U a b) - s4 (oM G) fun a b c d => (ee (Om G) (fun x => ps G a x * ps G c x) fun x => ps G b x * ps G d x) * (y a b * y c d)
  obtain ⟨y, hy⟩ := baz_fin (I := fun a b c d => eri G a c b d) P (frk G) (fF G)
    (fun a ha b hb c hc d hd => by
      --> a : ℕ;  ha : a < oM G;  b : ℕ;  hb : b < oM G;  c : ℕ;  hc : c < oM G;  d : ℕ;  hd : d < oM G
      --> ⊢ eri G a c b d = eri G b d a c
      rw [eri_eq H E hG ha hc hb hd, eri_eq H E hG hb hd ha hc]
      --> ⊢ (ee (Om G) (fun x => ps G a x * ps G c x) fun x => ps G b x * ps G d x) = ee (Om G) (fun x => ps G b x * ps G d x) fun x => ps G a x * ps G c x
      have := rp a; have := rp b; have := rp c; have := rp d
      --> this✝² : Rapid (ps G a);  this✝¹ : Rapid (ps G b);  this✝ : Rapid (ps G c);  this : Rapid (ps G d)
      exact (bil_ee (sk_Om G)).sy (by fun_prop) (by fun_prop))
    (fun a _ b _ c _ d _ h => if_neg (cs a b c d h))
    (fun g hg s hs t => by
      --> g : ℕ;  hg : g < 4;  s : ℕ;  hs : s < 2;  t : ℕ → ℝ
      --> ⊢ qd (frk G g s) (fun a b => ∑ i ∈ range (pn G 2 g), fF G g s a i * ∑ j ∈ range (pn G 2 g), fF G g s b j * (2 * (eri G (pia G 2 g i) (pia G 2 g j) (pib G 2 g i) (pib G 2 g j) + (if s = 0 then 1 else -1) * eri G (pia G 2 g i) (pib G 2 g j) (pib G 2 g i) (pia G 2 g j)))) t ≤ ∑ a ∈ range (frk G g s), t a ^ 2
      refine le_trans (le_of_eq (qd_congr _ fun a ha b hb => sum_congr rfl fun i hi => ?_)) (lo_Y L h3 g hg s hs t)
      --> a : ℕ;  ha : a < frk G g s;  b : ℕ;  hb : b < frk G g s;  i : ℕ;  hi : i ∈ range (pn G 2 g)
      --> ⊢ … = fF G g s a i * fFK G g s b i
      rw [fFK, if_pos (And.intro hb (mem_range.1 hi))]
      --> ⊢ … = fF G g s a i * ∑ j ∈ range (pn G 2 g), fF G g s b j * fK G g s i j
      congr 1
      --> ⊢ ∑ j ∈ range (pn G 2 g), fF G g s b j * (2 * (eri G (pia G 2 g i) (pia G 2 g j) (pib G 2 g i) (pib G 2 g j) + (if s = 0 then 1 else -1) * eri G (pia G 2 g i) (pib G 2 g j) (pib G 2 g i) (pia G 2 g j))) = ∑ j ∈ range (pn G 2 g), fF G g s b j * fK G g s i j
      refine sum_congr rfl fun j hj => ?_
      --> j : ℕ;  hj : j ∈ range (pn G 2 g)  ⊢ … = fF G g s b j * fK G g s i j
      rw [fK, if_pos (And.intro (mem_range.1 hi) (mem_range.1 hj)), fsg_eq hs]) U
  --> y : ℕ → ℕ → ℝ
  --> hy : (s4 (oM G) fun a b c d => (if ocl G a b = ocl G c d then ∑ s ∈ range 2, wt s a b * wt s c d * ∑ k ∈ range (frk G (ocl G a b) s), fF G (ocl G a b) s k (pix G 2 a b) * fF G (ocl G a b) s k (pix G 2 c d) else 0) * (U a b * U c d)) ≤ (2 * s2 (oM G) fun a b => y a b * U a b) - s4 (oM G) fun a b c d => eri G a c b d * (y a b * y c d)
  refine ⟨y, le_trans ?_ (hy.trans_eq ?_)⟩
  swap
  --> ⊢ (… - s4 (oM G) fun a b c d => eri G a c b d * (y a b * y c d)) = (2 * s2 (oM G) fun a b => y a b * U a b) - …
  · congr 1
    --> ⊢ (s4 (oM G) …) = …
    exact s4_congr fun a ha b hb c hc d hd => by rw [eri_eq H E hG ha hc hb hd]
  --> ⊢ … ≤ s4 (oM G) fun a b c d => (if ocl G a b = ocl G c d then ∑ s ∈ range 2, wt s a b * wt s c d * ∑ k ∈ range (frk G (ocl G a b) s), fF G (ocl G a b) s k (pix G 2 a b) * fF G (ocl G a b) s k (pix G 2 c d) else 0) * (U a b * U c d)
  obtain ⟨-, -, -, O, Z, D, -⟩ := L
  --> O : ∀ G < 3, ∀ a < oM G, ∀ b < oM G, sox G a b < sno G (ocl G a b) ∧ soa G (ocl G a b) (sox G a b) = a ∧ sob G (ocl G a b) (sox G a b) = b
  --> Z : ∀ G < 3, ∀ a < oM G, ∀ b < oM G, ∀ c < oM G, ∀ d < oM G, ocl G a b = ocl G c d ∨ sX G a b c d = 0
  --> D : ∀ G < 3, ∀ g < 4, psd (sno G g) fun i j => sA G (soa G g i) (sob G g i) (soa G g j) (sob G g j)
  have B := blk_pos (M := oM G) (cl := ocl G) (ox := sox G) (fun p hp q hq => ⟨(P.b p hp q hq).1, (O G h3 p hp q hq).1⟩) (D G h3) U
  --> B : 0 ≤ s4 (oM G) fun a b c d => (if ocl G a b = ocl G c d then sA G (soa G (ocl G a b) (sox G a b)) (sob G (ocl G a b) (sox G a b)) (soa G (ocl G a b) (sox G c d)) (sob G (ocl G a b) (sox G c d)) else 0) * (U a b * U c d)
  refine (le_add_of_nonneg_right B).trans_eq ?_
  --> ⊢ (… + s4 (oM G) fun a b c d => (if ocl G a b = ocl G c d then sA G (soa G (ocl G a b) (sox G a b)) (sob G (ocl G a b) (sox G a b)) (soa G (ocl G a b) (sox G c d)) (sob G (ocl G a b) (sox G c d)) else 0) * (U a b * U c d)) = …
  rw [s4_add]
  --> ⊢ (s4 (oM G) fun p q r s => (sX G p q r s + sX G q p s r) * (U p q * U r s) + (if ocl G p q = ocl G r s then sA G (soa G (ocl G p q) (sox G p q)) (sob G (ocl G p q) (sox G p q)) (soa G (ocl G p q) (sox G r s)) (sob G (ocl G p q) (sox G r s)) else 0) * (U p q * U r s)) = …
  refine s4_congr fun a ha b hb c hc d hd => ?_
  --> a : ℕ;  ha : a < oM G;  b : ℕ;  hb : b < oM G;  c : ℕ;  hc : c < oM G;  d : ℕ;  hd : d < oM G
  --> ⊢ (sX G a b c d + sX G b a d c) * (U a b * U c d) + (if ocl G a b = ocl G c d then sA G (soa G (ocl G a b) (sox G a b)) (sob G (ocl G a b) (sox G a b)) (soa G (ocl G a b) (sox G c d)) (sob G (ocl G a b) (sox G c d)) else 0) * (U a b * U c d) = …
  rw [← add_mul]; congr 1
  --> ⊢ (sX G a b c d + sX G b a d c + if ocl G a b = ocl G c d then … else 0) = if ocl G a b = ocl G c d then … else 0
  split_ifs with e
  --> e : ocl G a b = ocl G c d  ⊢ sX G a b c d + sX G b a d c + … = …
  · obtain ⟨-, o1, o2⟩ := O G h3 a ha b hb
    --> o1 : soa G (ocl G a b) (sox G a b) = a;  o2 : sob G (ocl G a b) (sox G a b) = b
    obtain ⟨-, o3, o4⟩ := O G h3 c hc d hd
    --> o3 : soa G (ocl G c d) (sox G c d) = c;  o4 : sob G (ocl G c d) (sox G c d) = d
    have n1 := (P.b a ha b hb).2.2.2.1
    --> n1 : pix G 2 a b < pn G 2 (ocl G a b)
    have n2 := (P.b c hc d hd).2.2.2.1
    --> n2 : pix G 2 c d < pn G 2 (ocl G c d)
    rw [← e] at o3 o4 n2
    --> o3 : soa G (ocl G a b) (sox G c d) = c;  o4 : sob G (ocl G a b) (sox G c d) = d
    --> n2 : pix G 2 c d < pn G 2 (ocl G a b)
    rw [o1, o2, o3, o4, sA, add_sub_cancel]
    --> ⊢ ∑ s ∈ range 2, fwt s a b * fwt s c d * fFF G (ocl G a b) s (tri (pix G 2 a b) (pix G 2 c d)) = …
    refine sum_congr rfl fun s hs => ?_
    --> s : ℕ;  hs : s ∈ range 2
    --> ⊢ fwt s a b * fwt s c d * fFF G (ocl G a b) s (tri (pix G 2 a b) (pix G 2 c d)) = wt s a b * wt s c d * ∑ k ∈ range (frk G (ocl G a b) s), fF G (ocl G a b) s k (pix G 2 a b) * fF G (ocl G a b) s k (pix G 2 c d)
    have w : ∀ p q, fwt s p q = wt s p q := fun p q => by rw [fwt, wt, fsg_eq (mem_range.1 hs), fsg_eq two_pos, if_pos rfl]
    rw [w, w]; congr 1
    --> ⊢ fFF G (ocl G a b) s (tri (pix G 2 a b) (pix G 2 c d)) = ∑ k ∈ range (frk G (ocl G a b) s), fF G (ocl G a b) s k (pix G 2 a b) * fF G (ocl G a b) s k (pix G 2 c d)
    rcases tri_cases (pix G 2 a b) (pix G 2 c d) with ⟨u, v⟩ | ⟨u, v⟩
    --> u : ta (tri (pix G 2 a b) (pix G 2 c d)) = pix G 2 a b
    --> v : tb (tri (pix G 2 a b) (pix G 2 c d)) = pix G 2 c d
    · simp only [fFF, u, v, if_pos n1]
    --> u : ta (tri (pix G 2 a b) (pix G 2 c d)) = pix G 2 c d
    --> v : tb (tri (pix G 2 a b) (pix G 2 c d)) = pix G 2 a b
    · simp only [fFF, u, v, if_pos n2, mul_comm]
  --> e : ¬ocl G a b = ocl G c d  ⊢ sX G a b c d + sX G b a d c + 0 = 0
  · rw [(Z G h3 a ha b hb c hc d hd).resolve_left e, (Z G h3 b hb a ha d hd c hc).resolve_left (by rwa [(P.b b hb a ha).2.1, (P.b d hd c hc).2.1]), add_zero, add_zero]
end My
end
end

-- Module Gp
def Gp.Facts : Prop :=
  (∀ «G» : ℕ, «G» < (3 : ℕ) → (∀ «n» : ℕ, «n» < (Numerics.«cN» «G») → (((Numerics.«gco» «G» «n») < ((Numerics.«cM» «G») * (4 : ℕ))) ∧ (((0 : ℝ) < (Numerics.«ccf» «G» ((Numerics.«gco» «G» «n») / (4 : ℕ)))) ∧ ((0 : ℝ) < (Numerics.«cex» «G» ((Numerics.«gco» «G» «n») / (4 : … (the rest restates the numerics in Lean)
section
noncomputable section
namespace My
open QM Finset Real Numerics
theorem hs0 (a b : ℝ) (A B : Space) (F : (Fin 3 → ℕ) → ℝ) :
    hermiteSum a A 0 b B 0 F = exp (-(a*b/(a+b))*‖A-B‖^2)*F ![0,0,0] := by
  have h (x y : ℝ) : qm_product a x 0 b y 0 0 = exp (-(a*b/(a+b))*(x-y)^2) := by
    simp [qm_product, qm_expansion]
  simp only [hermiteSum, Pi.zero_apply, zero_add, sum_range_one, h, nsq, mul_add, exp_add]; ring
theorem cou_gs {a b : ℝ} (ha : 0 < a) (hb : 0 < b) (x y z u v w : ℝ) :
    cou (gs a (pt x y z)) (gs b (pt u v w)) = cgg a b ((x-u)^2+(y-v)^2+(z-w)^2) := by
  have e (a : ℝ) (A x : Space) : gs a A x = gto a A 0 x*gto 0 A 0 x := by simp [gs, gto]
  have p {a : ℝ} (h : 0 < a) (A : Space) : productCentre a A 0 A = A := by
    ext k; /-> k : Fin 3  ⊢ (productCentre a A 0 A).ofLp k = A.ofLp k -/ simp [productCentre, h.ne']
  simp only [cou, e]
  --> ⊢ ∫ (x_1 : Space) (y_1 : Space), gto a (pt x y z) 0 x_1 * gto 0 (pt x y z) 0 x_1 * (gto b (pt u v w) 0 y_1 * gto 0 (pt u v w) 0 y_1) / ‖x_1 - y_1‖ = …
  rw [gto_repulsion (hp := by simpa) (hq := by simpa)]
  --> ⊢ (2 * π ^ 2 * √(π / (a + 0 + (b + 0))) / ((a + 0) * (b + 0)) * hermiteSum a (pt x y z) 0 0 (pt x y z) 0 fun t => hermiteSum b (pt u v w) 0 0 (pt u v w) 0 fun s => (-1) ^ (s 0 + s 1 + s 2) * hermiteCoulomb 0 ((a + 0) * (b + 0) / (a + 0 + (b + 0))) (t + s) (productCentre a (pt x y z) 0 (pt x y z) - productCentre b (pt u v w) 0 (pt u v w))) = …
  have z0 : (![0,0,0] : Fin 3 → ℕ)+![0,0,0] = ![0,0,0] := by simp
  simp only [hs0, z0, hermiteCoulomb_zero, p ha, p hb]
  --> ⊢ … * (rexp (-(a * 0 / (a + 0)) * ‖pt x y z - pt x y z‖ ^ 2) * (rexp (-(b * 0 / (b + 0)) * ‖pt u v w - pt u v w‖ ^ 2) * ((-1) ^ (![0, 0, 0] 0 + ![0, 0, 0] 1 + ![0, 0, 0] 2) * ((-2 * …) ^ 0 * boys 0 ((a + 0) * (b + 0) / (a + 0 + (b + 0)) * ((pt x y z - pt u v w).ofLp 0 ^ 2 + (pt x y z - pt u v w).ofLp 1 ^ 2 + (pt x y z - pt u v w).ofLp 2 ^ 2)))))) = …
  simp [cgg]
theorem ra_l3 {f : Space → Space → ℝ} (hf : ∀ R, Rapid (f R)) (G s a : ℕ) : Rapid (l3 G s a f) :=
  ra_lc (fun _ _ => ra_lc (fun _ _ => ra_lc (fun _ _ => hf _) _) _) _
theorem Bil.l3 {b} (B : Bil b) {f : Space → Space → ℝ} (hf : ∀ R, Rapid (f R)) {g : Space → ℝ} (hg : Rapid g) (G s a : ℕ) :
    b (l3 G s a f) g = ∑ i ∈ range (nl (bt G 0 (bi G s a 0))), sgl (bt G 0 (bi G s a 0)) i (∑ j ∈ range (nl (bt G 1 (bi G s a 1))), sgl (bt G 1 (bi G s a 1)) j
      (∑ k ∈ range (nl (bt G 2 (bi G s a 2))), sgl (bt G 2 (bi G s a 2)) k (b (f (bR G s a i j k)) g))) := by
  simp only [sgl_eq, My.l3]
  rw [B.left (fun _ _ => ra_lc (fun _ _ => ra_lc (fun _ _ => hf _) _) _) hg]
  refine sum_congr rfl fun i _ => congrArg _ ?_
  --> i : ℕ;  x✝ : i ∈ range (nl (bt G 0 (bi G s a 0)))
  --> ⊢ b (lc (nl (bt G 1 (bi G s a 1))) (sn (bt G 1 (bi G s a 1))) fun x => lc (nl (bt G 2 (bi G s a 2))) (sn (bt G 2 (bi G s a 2))) fun x_1 => f (bR G s a i x x_1)) g = ∑ x ∈ range (nl (bt G 1 (bi G s a 1))), sn (bt G 1 (bi G s a 1)) x * ∑ x_1 ∈ range (nl (bt G 2 (bi G s a 2))), sn (bt G 2 (bi G s a 2)) x_1 * b (f (bR G s a i x x_1)) g
  rw [B.left (fun _ _ => ra_lc (fun _ _ => hf _) _) hg]
  --> ⊢ ∑ a_1 ∈ range (nl (bt G 1 (bi G s a 1))), sn (bt G 1 (bi G s a 1)) a_1 * b (lc (nl (bt G 2 (bi G s a 2))) (sn (bt G 2 (bi G s a 2))) fun x => f (bR G s a i a_1 x)) g = …
  refine sum_congr rfl fun i _ => congrArg _ ?_
  --> x✝¹ : i✝ ∈ range (nl (bt G 0 (bi G s a 0)));  x✝ : i ∈ range (nl (bt G 1 (bi G s a 1)))
  --> ⊢ b (lc (nl (bt G 2 (bi G s a 2))) (sn (bt G 2 (bi G s a 2))) fun x => f (bR G s a i✝ i x)) g = ∑ x ∈ range (nl (bt G 2 (bi G s a 2))), sn (bt G 2 (bi G s a 2)) x * b (f (bR G s a i✝ i x)) g
  rw [B.left (fun _ _ => hf _) hg]
theorem lc_trunc {n N : ℕ} {c : ℕ → ℝ} (h : n ≤ N) (z : ∀ a < N, a < n ∨ c a = 0) (f : ℕ → Space → ℝ) : lc N c f = lc n c f := by
  funext x
  --> x : Space  ⊢ lc N c f x = lc n c f x
  refine (sum_subset (range_mono h) fun a ha hn => ?_).symm
  --> a : ℕ;  ha : a ∈ range N;  hn : a ∉ range n  ⊢ c a * f a x = 0
  rw [(z a (mem_range.1 ha)).resolve_left (by simpa using hn), zero_mul]
theorem gL_eq (H : Gau.Facts) {G s a : ℕ} (hG : G < 4) (hs : s < 4) (ha : a < nA G s) {e : ℝ} (he : 0 < e) (x y z : ℝ) :
    cou (ch G s a) (gs e (pt x y z)) = gL G s a e x y z := by
  rw [ch_eq H hG hs ha, bil_cou.l3 (fun R => (sm_gs (ba_pos ..) R).ra) (sm_gs he _).ra]
  --> ⊢ ∑ i ∈ range (nl (bt G 0 (bi G s a 0))), sgl (bt G 0 (bi G s a 0)) i (∑ j ∈ range (nl (bt G 1 (bi G s a 1))), sgl (bt G 1 (bi G s a 1)) j (∑ k ∈ range (nl (bt G 2 (bi G s a 2))), sgl (bt G 2 (bi G s a 2)) k (cou (gs (ba G 0 (bi G s a 0)) (bR G s a i j k)) (gs e (pt x y z))))) = gL G s a e x y z
  simp only [bR, cou_gs (ba_pos ..) he]; /-> ⊢ ∑ x_1 ∈ range (nl (bt G 0 (bi G s a 0))), sgl (bt G 0 (bi G s a 0)) x_1 (∑ x_2 ∈ range (nl (bt G 1 (bi G s a 1))), sgl (bt G 1 (bi G s a 1)) x_2 (∑ x_3 ∈ range (nl (bt G 2 (bi G s a 2))), sgl (bt G 2 (bi G s a 2)) x_3 (cgg (ba G 0 (bi G s a 0)) e ((cn (bc G 0 (bi G s a 0)) x_1 - x) ^ 2 + (cn (bc G 1 (bi G s a 1)) x_2 - y) ^ 2 + (cn (bc G 2 (bi G s a 2)) x_3 - z) ^ 2)))) = gL G s a e x y z -/ rfl
def lob (G c : ℕ) : Space → ℝ := gs (cex G (c/4)) (pt (cn (mX G (c/4) 0) (c%2)) (cn (mX G (c/4) 1) (c/2%2)) (mX G (c/4) 2))
theorem lob_sum (P : Gp.Facts) {G : ℕ} (h3 : G < 3) (f : ℕ → ℝ) (hf : ∀ m, ccf G m = 0 → f m = 0) :
    lc (cN G) (fun n => f (gco G n/4)) (fun n => lob G (gco G n)) = lc (cM G) f (w3 G) := by
  funext x
  --> x : Space  ⊢ lc (cN G) (fun n => f (gco G n / 4)) (fun n => lob G (gco G n)) x = lc (cM G) f (w3 G) x
  have A := sum_range_div_mod (cM G) 4 fun m s => ((∑ n ∈ range (cN G), if gco G n = 4*m+s then 1 else 0 : ℕ) : ℝ)*(f m*lob G (4*m+s) x)
  --> A : ∑ p ∈ range (cM G * 4), ↑(∑ n ∈ range (cN G), if gco G n = 4 * (p / 4) + p % 4 then 1 else 0) * (f (p / 4) * lob G (4 * (p / 4) + p % 4) x) = ∑ i ∈ range (cM G), ∑ j ∈ range 4, ↑(∑ n ∈ range (cN G), if gco G n = 4 * i + j then 1 else 0) * (f i * lob G (4 * i + j) x)
  simp only [Nat.div_add_mod] at A
  --> A : ∑ x_1 ∈ range (cM G * 4), ↑(∑ x ∈ range (cN G), if gco G x = x_1 then 1 else 0) * (f (x_1 / 4) * lob G x_1 x) = …
  refine Eq.trans ?_ (A.trans ?_)
  --> ⊢ … = ∑ x_1 ∈ range (cM G * 4), ↑(∑ x ∈ range (cN G), if gco G x = x_1 then 1 else 0) * (f (x_1 / 4) * lob G x_1 x)
  · simp only [Nat.cast_sum, sum_mul]
    --> ⊢ … = ∑ x_1 ∈ range (cM G * 4), ∑ i ∈ range (cN G), ↑(if gco G i = x_1 then 1 else 0) * (f (x_1 / 4) * lob G x_1 x)
    rw [sum_comm]
    --> ⊢ … = ∑ y ∈ range (cN G), ∑ x_1 ∈ range (cM G * 4), ↑(if gco G y = x_1 then 1 else 0) * (f (x_1 / 4) * lob G x_1 x)
    refine sum_congr rfl fun n hn => ?_
    --> n : ℕ;  hn : n ∈ range (cN G)
    --> ⊢ (fun n => f (gco G n / 4)) n * (fun n => lob G (gco G n)) n x = ∑ x_1 ∈ range (cM G * 4), ↑(if gco G n = x_1 then 1 else 0) * (f (x_1 / 4) * lob G x_1 x)
    simp [(P.1 G h3 n (mem_range.1 hn)).1]
  --> ⊢ ∑ i ∈ range (cM G), ∑ j ∈ range 4, ↑(∑ n ∈ range (cN G), if gco G n = 4 * i + j then 1 else 0) * (f i * lob G (4 * i + j) x) = lc (cM G) f (w3 G) x
  refine sum_congr rfl fun m hm => ?_
  --> m : ℕ;  hm : m ∈ range (cM G)
  --> ⊢ ∑ j ∈ range 4, ↑(∑ n ∈ range (cN G), if gco G n = 4 * m + j then 1 else 0) * (f m * lob G (4 * m + j) x) = f m * w3 G m x
  rcases P.2.1 G h3 m (mem_range.1 hm) with z | ⟨e1, e2, c⟩
  --> z : ccf G m = 0
  · simp [hf m z]
  --> e1 : wa G 1 (wi G m 1) = cex G m;  e2 : wa G 2 (wi G m 2) = cex G m
  --> c : ∀ s < 4, (∑ n ∈ range (cN G), if gco G n = 4 * m + s then 1 else 0) = (if s % 2 < nl (wy G 0 (wi G m 0)) ∧ s / 2 < nl (wy G 1 (wi G m 1)) then 1 else 0) + 0 * s
  have Z : ∀ s ∈ range 4, ((∑ n ∈ range (cN G), if gco G n = 4*m+s then 1 else 0 : ℕ) : ℝ)*(f m*lob G (4*m+s) x) =
      f m*((if s%2 < nl (wy G 0 (wi G m 0)) ∧ s/2 < nl (wy G 1 (wi G m 1)) then 1 else 0)*gs (cex G m) (pt (cn (mX G m 0) (s%2)) (cn (mX G m 1) (s/2)) (mX G m 2)) x) := by
    intro s hs
    --> s : ℕ;  hs : s ∈ range 4
    have hs := mem_range.1 hs
    --> hs : s < 4
    rw [c s hs, lob, show (4*m+s)/4 = m by omega, show (4*m+s)%2 = s%2 by omega, show (4*m+s)/2%2 = s/2 by omega]
    --> ⊢ ↑(… + 0 * s) * (f m * …) = f m * ((if s % 2 < nl (wy G 0 (wi G m 0)) ∧ s / 2 < nl (wy G 1 (wi G m 1)) then 1 else 0) * gs (cex G m) (pt (cn (mX G m 0) (s % 2)) (cn (mX G m 1) (s / 2)) (mX G m 2)) x)
    push_cast; /-> ⊢ (… + 0 * ↑s) * … = … -/ ring
  rw [sum_congr rfl Z, ← mul_sum]
  --> ⊢ f m * ∑ i ∈ range 4, (if i % 2 < nl (wy G 0 (wi G m 0)) ∧ i / 2 < nl (wy G 1 (wi G m 1)) then 1 else 0) * gs (cex G m) (pt (cn (mX G m 0) (i % 2)) (cn (mX G m 1) (i / 2)) (mX G m 2)) x = f m * w3 G m x
  congr 1
  --> ⊢ … = w3 G m x
  have n2 : nl (wy G 2 (wi G m 2)) = 1 := by simp [wy, nl]
  have nn (y : ℕ) : nl y = 1 ∨ nl y = 2 := by unfold nl; /-> ⊢ (if y = 2 then 1 else 2) = 1 ∨ (if y = 2 then 1 else 2) = 2 -/ split_ifs <;> simp
  have c0 (c : ℝ) : cn c 0 = c := by simp [cn]
  simp only [w3, sp, w1, e1, e2, n2, gs_pt, show wa G 0 (wi G m 0) = cex G m from rfl, mX]
  rcases nn (wy G 0 (wi G m 0)) with a | a <;> rcases nn (wy G 1 (wi G m 1)) with b | b <;>
    simp [a, b, sum_range_succ, c0, -sum_ite, -ite_mul] <;> ring
theorem cou_lob {G c d : ℕ} (a : 0 < ccf G (c/4) ∧ 0 < cex G (c/4)) (b : 0 < ccf G (d/4) ∧ 0 < cex G (d/4)) :
    cou (lob G c) (lob G d) = gGT G (tri (c/4) (d/4)) ((c%2+d%2)%2) ((c/2%2+d/2%2)%2) := by
  have k (x y : ℝ) (s t : ℕ) : (cn x (s%2)-cn y (t%2))^2 = (x-cn y ((s%2+t%2)%2))^2 := by
    rcases Nat.mod_two_eq_zero_or_one s with h | h <;> rcases Nat.mod_two_eq_zero_or_one t with g | g <;> rw [h, g] <;> simp [cn] <;> ring
  have k2 (x y : ℝ) (s : ℕ) : (x-cn y s)^2 = (y-cn x s)^2 := by unfold cn; /-> ⊢ (x - if s = 0 then y else -y) ^ 2 = (y - if s = 0 then x else -x) ^ 2 -/ split_ifs <;> ring
  rw [lob, lob, cou_gs a.2 b.2, k, k, gGT]
  rcases tri_cases (c/4) (d/4) with ⟨h, g⟩ | ⟨h, g⟩ <;> rw [h, g]
  --> h : ta (tri (c / 4) (d / 4)) = c / 4;  g : tb (tri (c / 4) (d / 4)) = d / 4
  --> ⊢ cgg (cex G (c / 4)) (cex G (d / 4)) ((mX G (c / 4) 0 - cn (mX G (d / 4) 0) ((c % 2 + d % 2) % 2)) ^ 2 + (mX G (c / 4) 1 - cn (mX G (d / 4) 1) ((c / 2 % 2 + d / 2 % 2) % 2)) ^ 2 + (mX G (c / 4) 2 - mX G (d / 4) 2) ^ 2) = if 0 < ccf G (c / 4) ∧ 0 < ccf G (d / 4) then gG0 G (c / 4) (d / 4) ((c % 2 + d % 2) % 2) ((c / 2 % 2 + d / 2 % 2) % 2) else 0
  · rw [if_pos ⟨a.1, b.1⟩]; /-> ⊢ cgg (cex G (c / 4)) (cex G (d / 4)) ((mX G (c / 4) 0 - cn (mX G (d / 4) 0) ((c % 2 + d % 2) % 2)) ^ 2 + (mX G (c / 4) 1 - cn (mX G (d / 4) 1) ((c / 2 % 2 + d / 2 % 2) % 2)) ^ 2 + (mX G (c / 4) 2 - mX G (d / 4) 2) ^ 2) = gG0 G (c / 4) (d / 4) ((c % 2 + d % 2) % 2) ((c / 2 % 2 + d / 2 % 2) % 2) -/ rfl
  --> h : ta (tri (c / 4) (d / 4)) = d / 4;  g : tb (tri (c / 4) (d / 4)) = c / 4
  --> ⊢ cgg (cex G (c / 4)) (cex G (d / 4)) ((mX G (c / 4) 0 - cn (mX G (d / 4) 0) ((c % 2 + d % 2) % 2)) ^ 2 + (mX G (c / 4) 1 - cn (mX G (d / 4) 1) ((c / 2 % 2 + d / 2 % 2) % 2)) ^ 2 + (mX G (c / 4) 2 - mX G (d / 4) 2) ^ 2) = if 0 < ccf G (d / 4) ∧ 0 < ccf G (c / 4) then gG0 G (d / 4) (c / 4) ((c % 2 + d % 2) % 2) ((c / 2 % 2 + d / 2 % 2) % 2) else 0
  rw [if_pos ⟨b.1, a.1⟩, gG0, k2 (mX G (d/4) 0), k2 (mX G (d/4) 1), sub_sq_comm (mX G (d/4) 2)]
  --> ⊢ … = cgg (cex G (d / 4)) (cex G (c / 4)) ((mX G (c / 4) 0 - cn (mX G (d / 4) 0) ((c % 2 + d % 2) % 2)) ^ 2 + (mX G (c / 4) 1 - cn (mX G (d / 4) 1) ((c / 2 % 2 + d / 2 % 2) % 2)) ^ 2 + (mX G (c / 4) 2 - mX G (d / 4) 2) ^ 2)
  simp only [cgg, add_comm (cex G (d/4)), mul_comm (cex G (d/4))]
theorem gap_fin (H : Gau.Facts) (C : Cov.Facts) (P : Gp.Facts) {G : ℕ} (h3 : G < 3) :
    Gap tau (lam G) (lc (cM G) (ccf G) (w3 G)) (oN G) (ph G) := by
  have hG : G < 4 := by omega
  have ⟨p1, _, p3, p4, _, p6, p7, _⟩ := P
  --> p1 : ∀ G < 3, ∀ n < cN G, gco G n < cM G * 4 ∧ 0 < ccf G (gco G n / 4) ∧ 0 < cex G (gco G n / 4)
  --> left✝¹ : ∀ G < 3, ∀ m < cM G, ccf G m = 0 ∨ wa G 1 (wi G m 1) = cex G m ∧ wa G 2 (wi G m 2) = cex G m ∧ ∀ s < 4, (∑ n ∈ range (cN G), if gco G n = 4 * m + s then 1 else 0) = (if s % 2 < nl (wy G 0 (wi G m 0)) ∧ s / 2 < nl (wy G 1 (wi G m 1)) then 1 else 0) + 0 * s
  --> p3 : ∀ G < 3, ∀ s < 4, gn2 G s ≤ nA G s
  --> p4 : ∀ G < 3, ∀ p < oN G, ∀ a < nA G (osy G p), a < gn2 G (osy G p) ∨ oC G p a = 0
  --> left✝ : ∀ G < 3, ∀ p < oM G, ∀ a < nA G (osy G p), a < nB G (osy G p) ∨ oC G p a = 0
  --> p6 : ∀ G < 3, cth G < tau ∧ 0 < lam G ∧ ∀ j < 5, 0 ≤ kw G j
  --> p7 : ∀ G < 3, psd (cN G) fun n m => kd n m - gf G * (gk G n * gk G m * gGT G (tri (gco G n / 4) (gco G m / 4)) ((gco G n % 2 + gco G m % 2) % 2) ((gco G n / 2 % 2 + gco G m / 2 % 2) % 2)) + ∑ i ∈ range (oN G), gB G n i * gY G m i
  --> right✝ : True
  have lt {i a} (h : a < gn2 G (osy G i)) : a < nA G (osy G i) := h.trans_le (p3 G h3 _ (osy_lt ..))
  have rc (i) : ∀ a < gn2 G (osy G i), Rapid (ch G (osy G i) a) := fun a ha => ra_ch H hG _ (osy_lt ..) a (lt ha)
  have pe {i} (hi : i ∈ range (oN G)) : ph G i = lc (gn2 G (osy G i)) (oC G i) (ch G (osy G i)) :=
    lc_trunc (p3 G h3 _ (osy_lt ..)) (p4 G h3 i (mem_range.1 hi)) _
  have J {i j} (hi : i ∈ range (oN G)) (hj : j ∈ range (oN G)) : cou (ph G i) (ph G j) = gJ G i j := by
    rw [pe hi, pe hj, bil_cou.both (rc i) (rc j), gJ]
    --> ⊢ ∑ a ∈ range (gn2 G (osy G i)), oC G i a * ∑ k ∈ range (gn2 G (osy G j)), oC G j k * cou (ch G (osy G i) a) (ch G (osy G j) k) = ∑ a ∈ range (gn2 G (osy G i)), oC G i a * ∑ b ∈ range (gn2 G (osy G j)), oC G j b * gLL G (osy G i) a (osy G j) b
    refine sum_congr rfl fun a ha => congrArg _ <| sum_congr rfl fun b hb => congrArg _ ?_
    --> a : ℕ;  ha : a ∈ range (gn2 G (osy G i));  b : ℕ;  hb : b ∈ range (gn2 G (osy G j))
    --> ⊢ cou (ch G (osy G i) a) (ch G (osy G j) b) = gLL G (osy G i) a (osy G j) b
    rw [mem_range] at ha hb
    --> ha : a < gn2 G (osy G i);  hb : b < gn2 G (osy G j)
    have r (R) := (sm_gs (ba_pos G 0 (bi G (osy G i) a 0)) R).ra
    --> r : ∀ (R : Space), Rapid (gs (ba G 0 (bi G (osy G i) a 0)) R)
    rw [gLL, if_pos ⟨ha, hb⟩, ch_eq H hG (osy_lt ..) (lt ha), bil_cou.l3 r (rc j b hb)]
    simp only [bil_cou.sy (r _) (rc j b hb), bR, gL_eq H hG (osy_lt ..) (lt hb) (ba_pos ..)]
  have K {i m} (hi : i ∈ range (oN G)) (hm : m < cN G) : cou (ph G i) (lob G (gco G m)) = ∑ a ∈ range (gn2 G (osy G i)), oC G i a*gLG G m (osy G i) a := by
    rw [pe hi, lob, bil_cou.left (rc i) (sm_gs (p1 G h3 m hm).2.2 _).ra]
    --> ⊢ ∑ a ∈ range (gn2 G (osy G i)), oC G i a * cou (ch G (osy G i) a) (gs (cex G (gco G m / 4)) (pt (cn (mX G (gco G m / 4) 0) (gco G m % 2)) (cn (mX G (gco G m / 4) 1) (gco G m / 2 % 2)) (mX G (gco G m / 4) 2))) = …
    refine sum_congr rfl fun a ha => congrArg _ ?_
    --> a : ℕ;  ha : a ∈ range (gn2 G (osy G i))  ⊢ … = gLG G m (osy G i) a
    rw [mem_range] at ha
    --> ha : a < gn2 G (osy G i)
    rw [gLG, if_pos ⟨ha, hm⟩, gL_eq H hG (osy_lt ..) (lt ha) (p1 G h3 m hm).2.2]
  rw [← lob_sum P h3 (ccf G) fun _ h => h]
  --> ⊢ Gap tau (lam G) (lc (cN G) (fun n => ccf G (gco G n / 4)) fun n => lob G (gco G n)) (oN G) (ph G)
  refine gap_abs (θ := cth G) (gk G) (gB G) (fun i _ => ra_ph H hG i) (fun n hn => ⟨(p1 G h3 n hn).2.2, (p1 G h3 n hn).2.1.le, by rw [gk, if_pos hn]⟩)
    (p6 G h3).1 (p6 G h3).2.1 (fun x => ?_) (fun z => ?_)
  --> x : Space
  --> ⊢ lc (cN G) (fun n => ccf G (gco G n / 4) / cex G (gco G n / 4)) (fun n => gs (cex G (gco G n / 4)) (pt (cn (mX G (gco G n / 4) 0) (gco G n % 2)) (cn (mX G (gco G n / 4) 1) (gco G n / 2 % 2)) (mX G (gco G n / 4) 2))) x ≤ cth G
  · have A := cov1 C h3 (e := 1) (by omega) x
    --> A : lc (cM G) (cdd G 1) (w3 G) x ≤ cbd G 1
    have e : cdd G 1 = fun m => ccf G m/cex G m := by
      funext m; /-> m : ℕ  ⊢ cdd G 1 m = ccf G m / cex G m -/ by_cases h : ccf G m = 0 <;> simp [cdd, h]
    rw [e, ← lob_sum P h3 _ (by intro m h; simp [h])] at A
    --> A : lc (cN G) (fun n => ccf G (gco G n / 4) / cex G (gco G n / 4)) (fun n => lob G (gco G n)) x ≤ cbd G 1
    exact A.trans (by simp [cbd])
  --> z : ℕ → ℝ  ⊢ (long)
  refine (qd_psd (p7 G h3) z).trans_eq (qd_congr z fun n hn m hm => ?_)
  --> n : ℕ;  hn : n < cN G;  m : ℕ;  hm : m < cN G  ⊢ (long)
  rw [← cou_lob (p1 G h3 n hn).2 (p1 G h3 m hm).2, kd_dl]
  refine congrArg₂ (·+·) rfl (sum_congr rfl fun i hi => congrArg _ ?_)
  --> i : ℕ;  hi : i ∈ range (oN G)
  --> ⊢ gY G m i = 1 / (2 * π * (tau - cth G)) * (2 * (gk G m * cou (ph G i) (gs (cex G (gco G m / 4)) (pt (cn (mX G (gco G m / 4) 0) (gco G m % 2)) (cn (mX G (gco G m / 4) 1) (gco G m / 2 % 2)) (mX G (gco G m / 4) 2)))) - ∑ j ∈ range (oN G), gB G m j * cou (ph G i) (ph G j)) - gB G m i / lam G
  rw [gY, ← K hi hm, ← sum_congr rfl fun j hj => congrArg (gB G m j*·) (J hi hj)]
  --> ⊢ gf G * (2 * (gk G m * cou (ph G i) (lob G (gco G m))) - …) - gB G m i / lam G = 1 / (2 * π * (tau - cth G)) * (2 * (gk G m * cou (ph G i) (gs (cex G (gco G m / 4)) (pt (cn (mX G (gco G m / 4) 0) (gco G m % 2)) (cn (mX G (gco G m / 4) 1) (gco G m / 2 % 2)) (mX G (gco G m / 4) 2)))) - ∑ j ∈ range (oN G), gB G m j * cou (ph G i) (ph G j)) - gB G m i / lam G
  rfl
theorem low_fin (H : Gau.Facts) (T : Pot.Facts) (O : Ob.Facts) (E : Eri.Facts) (R : Rad.Facts) (L : Lo.Facts) (C : Cov.Facts) (P : Gp.Facts)
    {G : ℕ} (h3 : G < 3) : lowE G ≤ curve (1000*Numerics.gt G) := by
  have hG : G < 4 := by omega
  have ⟨_, _, _, _, p5, p6, _⟩ := P
  --> left✝³ : ∀ G < 3, ∀ n < cN G, gco G n < cM G * 4 ∧ 0 < ccf G (gco G n / 4) ∧ 0 < cex G (gco G n / 4)
  --> left✝² : ∀ G < 3, ∀ m < cM G, ccf G m = 0 ∨ wa G 1 (wi G m 1) = cex G m ∧ wa G 2 (wi G m 2) = cex G m ∧ ∀ s < 4, (∑ n ∈ range (cN G), if gco G n = 4 * m + s then 1 else 0) = (if s % 2 < nl (wy G 0 (wi G m 0)) ∧ s / 2 < nl (wy G 1 (wi G m 1)) then 1 else 0) + 0 * s
  --> left✝¹ : ∀ G < 3, ∀ s < 4, gn2 G s ≤ nA G s
  --> left✝ : ∀ G < 3, ∀ p < oN G, ∀ a < nA G (osy G p), a < gn2 G (osy G p) ∨ oC G p a = 0
  --> p5 : ∀ G < 3, ∀ p < oM G, ∀ a < nA G (osy G p), a < nB G (osy G p) ∨ oC G p a = 0
  --> p6 : ∀ G < 3, cth G < tau ∧ 0 < lam G ∧ ∀ j < 5, 0 ≤ kw G j
  --> right✝ : (∀ G < 3, psd (cN G) fun n m => kd n m - gf G * (gk G n * gk G m * gGT G (tri (gco G n / 4) (gco G m / 4)) ((gco G n % 2 + gco G m % 2) % 2) ((gco G n / 2 % 2 + gco G m / 2 % 2) % 2)) + ∑ i ∈ range (oN G), gB G n i * gY G m i) ∧ True
  have pe {p} (hp : p < oM G) : ph G p = ps G p := by
    have : eC G p = oC G p := by funext a; /-> a : ℕ  ⊢ eC G p a = oC G p a -/ simp [eC, h3.ne]
    rw [ps, this]
    --> ⊢ ph G p = lc (nB G (osy G p)) (oC G p) (ch G (osy G p))
    exact lc_trunc (E.1 G hG _ (osy_lt ..)) (p5 G h3 p hp) _
  have B : Numerics.psd (oM G) fun p q => dl p q-dot (ps G p) (ps G q) := psd_qd fun x =>
    (qd_psd (besselM H O h3) x).trans_eq (qd_congr x fun p hp q hq => by rw [pe hp, pe hq])
  have one (u) (hu : Test u) : oe G*(∫ x, u x^2)+qd (oM G) (sh G) (fun i => dot (ps G i) u) ≤
      qf (1-112*(1/5000000)) (fun x => kap G-Uf Z7 (q7 G) (kc G) (kw G) (ka G) (R7 G) x) u := by
    have A := one_fin H O h3 (slow_lc (fun m _ => slow_w3 G m) _) (gap_fin H C P h3) (cov_rho C h3 R) u hu
    --> A : ((oe G * ∫ (x : Space), u x ^ 2) + qd (oM G) (sh G) fun i => dot (ph G i) u) ≤ qf tau (fun x => kap G - lc 109 (uc G) (w3 G) x) u
    have e : qd (oM G) (sh G) (fun i => dot (ph G i) u) = qd (oM G) (sh G) (fun i => dot (ps G i) u) :=
      sum_congr rfl fun i hi => by
        --> i : ℕ;  hi : i ∈ range (oM G)
        --> ⊢ (fun i => dot (ph G i) u) i * ∑ j ∈ range (oM G), (fun i => dot (ph G i) u) j * sh G i j = (fun i => dot (ps G i) u) i * ∑ j ∈ range (oM G), (fun i => dot (ps G i) u) j * sh G i j
        simp only [pe (mem_range.1 hi)]
        --> ⊢ dot (ps G i) u * ∑ x ∈ range (oM G), dot (ph G x) u * sh G i x = dot (ps G i) u * ∑ x ∈ range (oM G), dot (ps G x) u * sh G i x
        exact congrArg _ (sum_congr rfl fun j hj => by rw [pe (mem_range.1 hj)])
    simp only [Uf_eq T h3, ← e]; /-> ⊢ ((oe G * ∫ (x : Space), u x ^ 2) + qd (oM G) (sh G) fun i => dot (ph G i) u) ≤ qf (1 - 112 * (1 / 5000000)) (fun x => kap G - lc 109 (uc G) (w3 G) x) u -/ exact A
  have A := reduce (dilated (1000*Numerics.gt G) nuclei) (fun i _ => ra_ps H E hG i) B (nuc_eq G) Z7_pos Z7_sum (ka_pos T h3) (p6 G h3).2.2
    (by norm_num) (nuc_ker R h3) one (lo_two H E R L h3 (ka_pos T h3)) (lo_cert L h3)
  --> A : nuclearRepulsion (dilated (1000 * gt G) nuclei) - 91 * kcc G 0 - 7 * rg 5 (kw G) (ka G) 0 - (∑ A ∈ range 7, ∑ B ∈ range 7, q7 G A * rg 5 (kw G) (ka G) (‖R7 G A - R7 G B‖ ^ 2) * q7 G B) / 2 + 14 * (oe G - kap G - 14 * kpp G) + sE G ≤ (molecule 14 7 (dilated (1000 * gt G) nuclei)).groundEnergy
  refine le_trans (le_of_eq ?_) A
  --> ⊢ lowE G = nuclearRepulsion (dilated (1000 * gt G) nuclei) - 91 * kcc G 0 - 7 * rg 5 (kw G) (ka G) 0 - (∑ A ∈ range 7, ∑ B ∈ range 7, q7 G A * rg 5 (kw G) (ka G) (‖R7 G A - R7 G B‖ ^ 2) * q7 G B) / 2 + 14 * (oe G - kap G - 14 * kpp G) + sE G
  have n : n7 = o7 := rfl
  simp only [lowE, enuc_eq, d7_eq, rg, q7, n, mul_zero, exp_zero, mul_one]
end My
end
end

-- Module Cid
section
noncomputable section
namespace My
open Finset Sum
section
variable {I A V : Type} [Fintype I] [Fintype A] [DecidableEq I] [DecidableEq A] [AddCommGroup V] [Module ℝ V]

def HL (E : I ⊕ A → I ⊕ A → V →ₗ[ℝ] V) (h : I ⊕ A → I ⊕ A → ℝ) (g : I ⊕ A → I ⊕ A → I ⊕ A → I ⊕ A → ℝ)
    (v : V) (L : V → ℝ) : ℝ :=
  ∑ p, ∑ q, h p q * L (E p q v) +
    (∑ p, ∑ q, ∑ r, ∑ s, g p q r s * (L (E p q (E r s v)) - if q = r then L (E p s v) else 0)) / 2

structure Alg (E : I ⊕ A → I ⊕ A → V →ₗ[ℝ] V) (om : V →ₗ[ℝ] ℝ) : Prop where
  cm : ∀ p q r s v, E p q (E r s v) = E r s (E p q v) + (if q = r then (1:ℝ) else 0) • E p s v
    - (if p = s then (1:ℝ) else 0) • E r q v
  w0 : ∀ a q v, om (E (inr a) q v) = 0
  w1 : ∀ i j v, om (E (inl i) (inl j) v) = if i = j then 2 * om v else 0

variable (h : I ⊕ A → I ⊕ A → ℝ) (g : I ⊕ A → I ⊕ A → I ⊕ A → I ⊕ A → ℝ) (w : I → A → I → A → ℝ)
def fockA (p q : I ⊕ A) : ℝ := h p q + ∑ k, (2 * g p q (inl k) (inl k) - g p (inl k) (inl k) q)
def e0A : ℝ := ∑ i, (h (inl i) (inl i) + fockA h g (inl i) (inl i))
def r0A (i : I) (a : A) (j : I) (b : A) : ℝ :=
  ∑ c, fockA h g (inr a) (inr c) * w i c j b - ∑ k, fockA h g (inl i) (inl k) * w k a j b +
  ∑ k, ∑ c, ((2 * g (inl j) (inr b) (inl k) (inr c) - g (inl j) (inl k) (inr b) (inr c)) * w i a k c
    - g (inl j) (inr a) (inl k) (inr c) * w i b k c - g (inl i) (inl k) (inr b) (inr c) * w k a j c)
def sgA (i : I) (a : A) (j : I) (b : A) : ℝ :=
  4 * g (inl i) (inr a) (inl j) (inr b) - 2 * g (inl i) (inr b) (inl j) (inr a) + r0A h g w i a j b + r0A h g w j b i a
   + ∑ c, ∑ d, g (inr a) (inr c) (inr b) (inr d) * w i c j d + ∑ k, ∑ l, g (inl i) (inl k) (inl j) (inl l) * w k a l b

variable {h g w} {E : I ⊕ A → I ⊕ A → V →ₗ[ℝ] V} {om : V →ₗ[ℝ] ℝ} {v : V}

structure Amp (E : I ⊕ A → I ⊕ A → V →ₗ[ℝ] V) (om : V →ₗ[ℝ] ℝ) (v : V) (w : I → A → I → A → ℝ) : Prop where
  a0 : om v = 1
  a1 : ∀ i a, om (E (inl i) (inr a) v) = 0
  a2 : ∀ i a j b, om (E (inl i) (inr a) (E (inl j) (inr b) v)) = w i a j b
  a3 : ∀ i a j b k c, om (E (inl i) (inr a) (E (inl j) (inr b) (E (inl k) (inr c) v))) = 0
  a4 : ∀ i a j b k c l d, om (E (inl i) (inr a) (E (inl j) (inr b) (E (inl k) (inr c) (E (inl l) (inr d) v)))) = 0

theorem ite_sub0 (p : Prop) [Decidable p] (a b : ℝ) : (if p then a - b else 0) = (if p then a else 0) - if p then b else 0 := by
  split_ifs <;> simp
theorem ite_neg0 (p : Prop) [Decidable p] (a : ℝ) : (if p then -a else 0) = -(if p then a else 0) := by
  split_ifs <;> simp
theorem mul_two_l (a b : ℝ) : a * (2 * b) = 2 * (a * b) := by ring

set_option maxHeartbeats 4000000 in
theorem sig_eq (H : Alg E om) (P : Amp E om v w) (hs : ∀ p q, h p q = h q p)
    (g1 : ∀ p q r s, g p q r s = g q p r s) (g2 : ∀ p q r s, g p q r s = g r s p q)
    (ws : ∀ i a j b, w i a j b = w j b i a) (i a j b) :
    HL E h g v (fun u => om (E (inl i) (inr a) (E (inl j) (inr b) u))) = e0A h g * w i a j b + sgA h g w i a j b := by
  have c1 := fun i a b q u => H.cm (inl i) (inr a) (inr b) q u
  --> c1 : ∀ (i : I) (a b : A) (q : I ⊕ A) (u : V), (E (inl i) (inr a)) ((E (inr b) q) u) = (E (inr b) q) ((E (inl i) (inr a)) u) + (if inr a = inr b then 1 else 0) • (E (inl i) q) u - (if inl i = q then 1 else 0) • (E (inr b) (inr a)) u
  have c2 := fun i a j k u => H.cm (inl i) (inr a) (inl j) (inl k) u
  --> c2 : ∀ (i : I) (a : A) (j k : I) (u : V), (E (inl i) (inr a)) ((E (inl j) (inl k)) u) = (E (inl j) (inl k)) ((E (inl i) (inr a)) u) + (if inr a = inl j then 1 else 0) • (E (inl i) (inl k)) u - (if inl i = inl k then 1 else 0) • (E (inl j) (inr a)) u
  have g3 : ∀ p q r s, g p q r s = g p q s r := fun p q r s => by rw [g2, g1, g2]
  have sw : ∀ f : A → I → ℝ, ∑ c, ∑ k, f c k = ∑ k, ∑ c, f c k := fun f => sum_comm
  unfold HL
  --> ⊢ ∑ p, ∑ q, h p q * (fun u => …) ((E p q) v) + (∑ p, ∑ q, ∑ r, ∑ s, g p q r s * ((fun u => om ((E (inl i) (inr a)) ((E (inl j) (inr b)) u))) ((E p q) ((E r s) v)) - if q = r then (fun u => om ((E (inl i) (inr a)) ((E (inl j) (inr b)) u))) ((E p s) v) else 0)) / 2 = …
  simp only [Fintype.sum_sum_type, sum_add_distrib]
  simp (maxSteps := 10000000) only [c1, c2, map_add, map_sub, map_smul, H.w0, H.w1, P.a0, P.a1, P.a2, P.a3, P.a4, inl.injEq, inr.injEq,
    reduceCtorEq, if_false, zero_smul, add_zero, sub_zero, smul_eq_mul, mul_zero, ite_self, zero_add, sum_const_zero]
  simp (maxSteps := 10000000) only [mul_add, mul_sub, zero_sub, mul_neg, sum_add_distrib, sum_sub_distrib, sum_neg_distrib,
    ite_add_zero, ite_sub0, ite_neg0]
  simp (maxSteps := 10000000) only [ite_mul, mul_ite, one_mul, zero_mul, mul_zero, sum_ite_irrel, sum_const_zero, sum_ite_eq, sum_ite_eq', mem_univ, if_true]
  simp only [sgA, r0A, e0A, fockA, add_mul, sub_mul, sum_mul, sum_add_distrib, sum_sub_distrib, mul_two_l, mul_assoc, sw]
  have tw : ∀ f : I → ℝ, ∑ k, 2 * f k = 2 * ∑ k, f k := fun f => (mul_sum _ _ _).symm
  have tw' : ∀ f : A → ℝ, ∑ k, 2 * f k = 2 * ∑ k, f k := fun f => (mul_sum _ _ _).symm
  simp only [tw, tw', mul_one]
  have sy : ∀ f : I → I → ℝ, ∑ k, ∑ l, f k l = (∑ x : I × I, f x.1 x.2 + ∑ x : I × I, f x.2 x.1) / 2 := fun f => by
    --> f : I → I → ℝ  ⊢ ∑ k, ∑ l, f k l = (∑ x, f x.1 x.2 + ∑ x, f x.2 x.1) / 2
    rw [Fintype.sum_prod_type, Fintype.sum_prod_type_right]; /-> ⊢ ∑ k, ∑ l, f k l = (∑ x, ∑ y, f (x, y).1 (x, y).2 + ∑ y, ∑ x, f (x, y).2 (x, y).1) / 2 -/ ring
  have sy' : ∀ f : A → A → ℝ, ∑ k, ∑ l, f k l = (∑ x : A × A, f x.1 x.2 + ∑ x : A × A, f x.2 x.1) / 2 := fun f => by
    --> f : A → A → ℝ  ⊢ ∑ k, ∑ l, f k l = (∑ x, f x.1 x.2 + ∑ x, f x.2 x.1) / 2
    rw [Fintype.sum_prod_type, Fintype.sum_prod_type_right]; ring
  simp only [sy, sy']
  simp only [Fintype.sum_prod_type]
  simp only [hs, g1, g2, g3, ws]
  ring1

theorem sig0_eq (H : Alg E om) (P : Amp E om v w) :
    HL E h g v om = e0A h g + (∑ i, ∑ a, ∑ j, ∑ b, g (inl i) (inr a) (inl j) (inr b) * w i a j b) / 2 := by
  have c1 := fun i a b q u => H.cm (inl i) (inr a) (inr b) q u
  --> c1 : ∀ (i : I) (a b : A) (q : I ⊕ A) (u : V), (E (inl i) (inr a)) ((E (inr b) q) u) = (E (inr b) q) ((E (inl i) (inr a)) u) + (if inr a = inr b then 1 else 0) • (E (inl i) q) u - (if inl i = q then 1 else 0) • (E (inr b) (inr a)) u
  have c2 := fun i a j k u => H.cm (inl i) (inr a) (inl j) (inl k) u
  --> c2 : ∀ (i : I) (a : A) (j k : I) (u : V), (E (inl i) (inr a)) ((E (inl j) (inl k)) u) = (E (inl j) (inl k)) ((E (inl i) (inr a)) u) + (if inr a = inl j then 1 else 0) • (E (inl i) (inl k)) u - (if inl i = inl k then 1 else 0) • (E (inl j) (inr a)) u
  unfold HL
  --> ⊢ ∑ p, ∑ q, h p q * om ((E p q) v) + (∑ p, ∑ q, ∑ r, ∑ s, g p q r s * (om ((E p q) ((E r s) v)) - if q = r then om ((E p s) v) else 0)) / 2 = …
  simp only [Fintype.sum_sum_type, sum_add_distrib]
  simp only [c1, c2, map_add, map_sub, map_smul, H.w0, H.w1, P.a0, P.a1, P.a2, P.a3, P.a4, inl.injEq, inr.injEq,
    reduceCtorEq, if_false, zero_smul, add_zero, sub_zero, smul_eq_mul, mul_zero, ite_self, zero_add, sum_const_zero]
  simp only [mul_add, mul_sub, zero_sub, mul_neg, sum_add_distrib, sum_sub_distrib, sum_neg_distrib,
    ite_add_zero, ite_sub0, ite_neg0]
  simp only [ite_mul, mul_ite, one_mul, zero_mul, mul_zero, sum_ite_irrel, sum_const_zero, sum_ite_eq, sum_ite_eq', mem_univ, if_true]
  simp only [e0A, fockA, sum_add_distrib, sum_sub_distrib, mul_two_l]
  simp only [← mul_sum, mul_one]
  ring1

def wA (t : I → A → I → A → ℝ) (i : I) (a : A) (j : I) (b : A) : ℝ :=
  4 * (t i a j b + t j b i a) - 2 * (t i b j a + t j a i b)
def psiA (E : I ⊕ A → I ⊕ A → V →ₗ[ℝ] V) (o : V) (t : I → A → I → A → ℝ) : V :=
  o + ∑ i, ∑ a, ∑ j, ∑ b, t i a j b • E (inr b) (inl j) (E (inr a) (inl i) o)

set_option maxHeartbeats 4000000 in
theorem amp_psi (H : Alg E om) {o : V} (o1 : om o = 1) (o2 : ∀ i a, E (inl i) (inr a) o = 0) (t : I → A → I → A → ℝ) :
    Amp E om (psiA E o t) (wA t) := by
  have c1 := fun i a b q u => H.cm (inl i) (inr a) (inr b) q u
  --> c1 : ∀ (i : I) (a b : A) (q : I ⊕ A) (u : V), (E (inl i) (inr a)) ((E (inr b) q) u) = (E (inr b) q) ((E (inl i) (inr a)) u) + (if inr a = inr b then 1 else 0) • (E (inl i) q) u - (if inl i = q then 1 else 0) • (E (inr b) (inr a)) u
  have c2 := fun i a j k u => H.cm (inl i) (inr a) (inl j) (inl k) u
  --> c2 : ∀ (i : I) (a : A) (j k : I) (u : V), (E (inl i) (inr a)) ((E (inl j) (inl k)) u) = (E (inl j) (inl k)) ((E (inl i) (inr a)) u) + (if inr a = inl j then 1 else 0) • (E (inl i) (inl k)) u - (if inl i = inl k then 1 else 0) • (E (inl j) (inr a)) u
  constructor <;> intros <;> simp only [psiA, map_add, map_sum, map_smul] <;>
  simp (maxSteps := 10000000) only [c1, c2, map_add, map_sub, map_smul, H.w0, H.w1, o1, o2, map_zero, smul_zero, inl.injEq, inr.injEq,
    reduceCtorEq, if_false, zero_smul, add_zero, sub_zero, smul_eq_mul, mul_zero, ite_self, zero_add, sum_const_zero]
  --> i✝ : I;  a✝ : A;  j✝ : I;  b✝ : A  ⊢ (long)
  simp only [mul_add, mul_sub, zero_sub, mul_neg, sum_add_distrib, sum_sub_distrib, sum_neg_distrib,
    ite_add_zero, ite_sub0, ite_neg0]
  simp only [ite_mul, mul_ite, one_mul, zero_mul, mul_zero, sum_ite_irrel, sum_const_zero, sum_ite_eq, sum_ite_eq', mem_univ, if_true, wA]
  --> ⊢ t j✝ b✝ i✝ a✝ * (2 * (2 * 1)) + (t i✝ a✝ j✝ b✝ * (2 * (2 * 1)) - t j✝ a✝ i✝ b✝ * (2 * 1)) - t i✝ b✝ j✝ a✝ * (2 * 1) = 4 * (t i✝ a✝ j✝ b✝ + t j✝ b✝ i✝ a✝) - 2 * (t i✝ b✝ j✝ a✝ + t j✝ a✝ i✝ b✝)
  ring1

theorem cid_abs (D : V →ₗ[ℝ] V →ₗ[ℝ] ℝ) {o : V} (H : Alg E (D o)) (o1 : D o o = 1) (o2 : ∀ i a, E (inl i) (inr a) o = 0)
    (ad : ∀ p q u v, D (E p q u) v = D u (E q p v)) (hs : ∀ p q, h p q = h q p)
    (g1 : ∀ p q r s, g p q r s = g q p r s) (g2 : ∀ p q r s, g p q r s = g r s p q) (t : I → A → I → A → ℝ) :
    D (psiA E o t) (psiA E o t) = 1 + ∑ i, ∑ a, ∑ j, ∑ b, t i a j b * wA t i a j b ∧
    HL E h g (psiA E o t) (D (psiA E o t)) = e0A h g * (1 + ∑ i, ∑ a, ∑ j, ∑ b, t i a j b * wA t i a j b) +
      ∑ i, ∑ a, ∑ j, ∑ b, (g (inl i) (inr a) (inl j) (inr b) * wA t i a j b / 2 + t i a j b * sgA h g (wA t) i a j b) := by
  have P := amp_psi H o1 o2 t
  --> P : Amp E (D o) (psiA E o t) (wA t)
  have e : ⇑(D (psiA E o t)) = fun u => D o u + ∑ i, ∑ a, ∑ j, ∑ b, t i a j b * D o (E (inl i) (inr a) (E (inl j) (inr b) u)) := by
    ext u; /-> u : V  ⊢ (D (psiA E o t)) u = … -/ simp only [psiA, map_add, map_sum, map_smul, LinearMap.add_apply, LinearMap.sum_apply, LinearMap.smul_apply, ad, smul_eq_mul]
  rw [e]
  --> ⊢ (fun u => (D o) u + ∑ i, ∑ a, ∑ j, ∑ b, t i a j b * (D o) ((E (inl i) (inr a)) ((E (inl j) (inr b)) u))) (psiA E o t) = … ∧ (HL E h g (psiA E o t) fun u => (D o) u + ∑ i, ∑ a, ∑ j, ∑ b, t i a j b * (D o) ((E (inl i) (inr a)) ((E (inl j) (inr b)) u))) = …
  generalize psiA E o t = v at P
  --> v : V;  P : Amp E (D o) v (wA t)  ⊢ … v = … ∧ (HL E h g v …) = …
  refine ⟨by simp only [P.a0, P.a2], ?_⟩
  --> ⊢ (HL E h g v fun u => (D o) u + ∑ i, ∑ a, ∑ j, ∑ b, t i a j b * (D o) ((E (inl i) (inr a)) ((E (inl j) (inr b)) u))) = e0A h g * (1 + ∑ i, ∑ a, ∑ j, ∑ b, t i a j b * wA t i a j b) + ∑ i, ∑ a, ∑ j, ∑ b, (g (inl i) (inr a) (inl j) (inr b) * wA t i a j b / 2 + t i a j b * sgA h g (wA t) i a j b)
  have l1 : ∀ L L' : V → ℝ, HL E h g v (fun u => L u + L' u) = HL E h g v L + HL E h g v L' := fun L L' => by
    --> L L' : V → ℝ  ⊢ (HL E h g v fun u => L u + L' u) = HL E h g v L + HL E h g v L'
    simp only [HL, ite_add_zero, mul_add, mul_sub, sum_add_distrib, sum_sub_distrib]; ring1
  have l2 : ∀ (c : ℝ) (L : V → ℝ), HL E h g v (fun u => c * L u) = c * HL E h g v L := fun c L => by
    --> c : ℝ;  L : V → ℝ  ⊢ (HL E h g v fun u => c * L u) = c * HL E h g v L
    simp only [HL, ← mul_ite_zero, ← mul_sub, mul_left_comm _ c, ← mul_sum]; /-> ⊢ c * ∑ i, ∑ i_1, h i i_1 * L ((E i i_1) v) + (c * ∑ i, ∑ i_1, ∑ i_2, ∑ i_3, g i i_1 i_2 i_3 * (L ((E i i_1) ((E i_2 i_3) v)) - if i_1 = i_2 then L ((E i i_3) v) else 0)) / 2 = c * (∑ p, ∑ q, h p q * L ((E p q) v) + (∑ p, ∑ q, ∑ r, ∑ s, g p q r s * (L ((E p q) ((E r s) v)) - if q = r then L ((E p s) v) else 0)) / 2) -/ ring1
  have l3 : ∀ {J : Type} (s : Finset J) (L : J → V → ℝ), HL E h g v (fun u => ∑ j ∈ s, L j u) = ∑ j ∈ s, HL E h g v (L j) := by
    intro J s L
    --> J : Type;  s : Finset J;  L : J → V → ℝ
    classical
    induction s using Finset.induction_on with
    --> ⊢ (HL E h g v fun u => ∑ j ∈ ∅, L j u) = ∑ j ∈ ∅, HL E h g v (L j)
    | empty => simp [HL]
    --> a : J;  ha : a ∉ s;  ih : (HL E h g v fun u => ∑ j ∈ s, L j u) = ∑ j ∈ s, HL E h g v (L j)
    --> ⊢ (HL E h g v fun u => ∑ j ∈ insert a s, L j u) = ∑ j ∈ insert a s, HL E h g v (L j)
    | insert a s ha ih => simp only [sum_insert ha, l1, ih]
  rw [l1]
  --> ⊢ (HL E h g v ⇑(D o) + HL E h g v fun u => …) = …
  simp only [l3, l2]
  --> ⊢ (HL E h g v ⇑(D o) + ∑ x, ∑ x_1, ∑ x_2, ∑ x_3, t x x_1 x_2 x_3 * HL E h g v fun u => (D o) ((E (inl x) (inr x_1)) ((E (inl x_2) (inr x_3)) u))) = …
  rw [sig0_eq H P]
  --> ⊢ (e0A h g + (∑ i, ∑ a, ∑ j, ∑ b, …) / 2 + ∑ x, ∑ x_1, ∑ x_2, ∑ x_3, t x x_1 x_2 x_3 * HL E h g v fun u => (D o) ((E (inl x) (inr x_1)) ((E (inl x_2) (inr x_3)) u))) = e0A h g * (1 + ∑ i, ∑ a, ∑ j, ∑ b, t i a j b * wA t i a j b) + ∑ i, ∑ a, ∑ j, ∑ b, (g (inl i) (inr a) (inl j) (inr b) * wA t i a j b / 2 + t i a j b * sgA h g (wA t) i a j b)
  simp only [sig_eq H P hs g1 g2 (fun i a j b => by unfold wA; ring), mul_add, sum_add_distrib, mul_left_comm _ (e0A h g), ← mul_sum, ← sum_div]
  --> ⊢ … + (e0A h g * ∑ i, ∑ i_1, ∑ i_2, ∑ i_3, t i i_1 i_2 i_3 * wA t i i_1 i_2 i_3 + ∑ x, ∑ x_1, ∑ x_2, ∑ x_3, t x x_1 x_2 x_3 * sgA h g (wA t) x x_1 x_2 x_3) = e0A h g * 1 + e0A h g * … + ((∑ i, ∑ i_1, ∑ i_2, ∑ i_3, g (inl i) (inr i_1) (inl i_2) (inr i_3) * wA t i i_1 i_2 i_3) / 2 + ∑ x, ∑ x_1, ∑ x_2, ∑ x_3, t x x_1 x_2 x_3 * sgA h g (wA t) x x_1 x_2 x_3)
  ring1
end
end My
end
end

-- Module Ci2
section
noncomputable section
namespace My
open QM Finset Sum

def ex1 (p q : ℕ) : CI.Vec →ₗ[ℝ] CI.Vec := (CI.cre p).comp (CI.ann q)

lemma ex1_cm (p q r s : ℕ) (v : CI.Vec) : ex1 p q (ex1 r s v) = ex1 r s (ex1 p q v) + (if q = r then (1:ℝ) else 0) • ex1 p s v - (if p = s then (1:ℝ) else 0) • ex1 r q v := by
  simp only [ex1, LinearMap.comp_apply]
  --> ⊢ (CI.cre p) ((CI.ann q) ((CI.cre r) ((CI.ann s) v))) = (CI.cre r) ((CI.ann s) ((CI.cre p) ((CI.ann q) v))) + (if q = r then 1 else 0) • (CI.cre p) ((CI.ann s) v) - (if p = s then 1 else 0) • (CI.cre r) ((CI.ann q) v)
  rw [CI.ann_cre q r, CI.ann_cre s p, map_sub, map_sub, CI.cre_cre p r, CI.ann_ann q s]
  --> ⊢ (CI.cre p) (if q = r then (CI.ann s) v else 0) - -(CI.cre r) ((CI.cre p) (-(CI.ann s) ((CI.ann q) v))) = (CI.cre r) (if s = p then (CI.ann q) v else 0) - (CI.cre r) ((CI.cre p) ((CI.ann s) ((CI.ann q) v))) + … - …
  by_cases a : q = r <;> by_cases b : p = s <;> simp only [a, b, eq_comm (a := s) (b := p), if_true, if_false, map_zero, map_neg] <;> module

def ex2 (p q : ℕ) : CI.Vec →ₗ[ℝ] CI.Vec := ex1 (2*p) (2*q) + ex1 (2*p+1) (2*q+1)

lemma ex2_cm (p q r s : ℕ) (v : CI.Vec) : ex2 p q (ex2 r s v) = ex2 r s (ex2 p q v) + (if q = r then (1:ℝ) else 0) • ex2 p s v - (if p = s then (1:ℝ) else 0) • ex2 r q v := by
  simp only [ex2, LinearMap.add_apply, map_add]
  rw [ex1_cm (2*p) (2*q) (2*r), ex1_cm (2*p) (2*q) (2*r+1), ex1_cm (2*p+1) (2*q+1) (2*r), ex1_cm (2*p+1) (2*q+1) (2*r+1)]
  have a : ∀ x y : ℕ, (2*x = 2*y) = (x = y) := fun x y => propext (by omega)
  have b : ∀ x y : ℕ, (2*x+1 = 2*y+1) = (x = y) := fun x y => propext (by omega)
  have c : ∀ x y : ℕ, (2*x = 2*y+1) = False := fun x y => eq_false (by omega)
  have d : ∀ x y : ℕ, (2*x+1 = 2*y) = False := fun x y => eq_false (by omega)
  simp only [a, b, c, d, if_false]
  module

lemma ex1_ad {M p q : ℕ} (hp : p < M) (hq : q < M) (u v) : CI.dot M (ex1 p q u) v = CI.dot M u (ex1 q p v) := by
  simp only [ex1, LinearMap.comp_apply]
  --> ⊢ ((CI.dot M) ((CI.cre p) ((CI.ann q) u))) v = ((CI.dot M) u) ((CI.cre q) ((CI.ann p) v))
  rw [CI.dot_cre hp, CI.dot_comm, ← CI.dot_cre hq, CI.dot_comm]

lemma ex2_ad {M p q : ℕ} (hp : p < M) (hq : q < M) (u v) : CI.dot (2*M) (ex2 p q u) v = CI.dot (2*M) u (ex2 q p v) := by
  simp only [ex2, LinearMap.add_apply, map_add]
  --> ⊢ ((CI.dot (2 * M)) ((ex1 (2 * p) (2 * q)) u)) v + ((CI.dot (2 * M)) ((ex1 (2 * p + 1) (2 * q + 1)) u)) v = ((CI.dot (2 * M)) u) ((ex1 (2 * q) (2 * p)) v) + ((CI.dot (2 * M)) u) ((ex1 (2 * q + 1) (2 * p + 1)) v)
  rw [ex1_ad (by omega) (by omega), ex1_ad (by omega) (by omega)]

def o14 : CI.Vec := CI.basis (range 14)

lemma ex1_v (p : ℕ) {q : ℕ} (h : 14 ≤ q) : ex1 p q o14 = 0 := by
  simp only [ex1, LinearMap.comp_apply, o14]
  --> ⊢ (CI.cre p) ((CI.ann q) (CI.basis (range 14))) = 0
  rw [CI.ann_basis, if_neg (by simpa), map_zero]

lemma ex1_o {p : ℕ} (q : ℕ) (h : p < 14) : ex1 p q o14 = if q = p then o14 else 0 := by
  have := CI.ann_cre q p o14
  --> this : (CI.ann q) ((CI.cre p) o14) = (if q = p then o14 else 0) - (CI.cre p) ((CI.ann q) o14)
  rw [show CI.cre p o14 = 0 by rw [o14, CI.cre_basis, if_pos (by simpa)], map_zero] at this
  --> this : 0 = (if q = p then o14 else 0) - (CI.cre p) ((CI.ann q) o14)
  exact (sub_eq_zero.1 this.symm).symm

lemma ex2_v (p : ℕ) {q : ℕ} (h : 7 ≤ q) : ex2 p q o14 = 0 := by
  rw [ex2, LinearMap.add_apply, ex1_v _ (by omega), ex1_v _ (by omega), add_zero]

lemma ex2_o {p : ℕ} (q : ℕ) (h : p < 7) : ex2 p q o14 = if q = p then (2:ℝ) • o14 else 0 := by
  rw [ex2, LinearMap.add_apply, ex1_o _ (by omega), ex1_o _ (by omega)]
  --> ⊢ ((if 2 * q = 2 * p then o14 else 0) + if 2 * q + 1 = 2 * p + 1 then o14 else 0) = if q = p then 2 • o14 else 0
  by_cases a : q = p <;> simp [a, two_smul]

def ixx {n : ℕ} : Fin 7 ⊕ Fin n → ℕ := Sum.elim (fun i => i.1) fun a => 7 + a.1
lemma ixx_l {n : ℕ} (i : Fin 7) : ixx (inl i : Fin 7 ⊕ Fin n) = i.1 := rfl
lemma ixx_r {n : ℕ} (a : Fin n) : ixx (inr a : Fin 7 ⊕ Fin n) = 7 + a.1 := rfl
lemma ixx_lt {n : ℕ} (p : Fin 7 ⊕ Fin n) : ixx p < 7 + n := by
  rcases p with p | p <;> simp only [ixx_l, ixx_r] <;> omega
lemma ixx_inj {n : ℕ} (p q : Fin 7 ⊕ Fin n) : ixx p = ixx q ↔ p = q := by
  rcases p with p | p <;> rcases q with q | q <;> simp only [ixx_l, ixx_r, inl.injEq, inr.injEq, reduceCtorEq, iff_false] <;> omega
lemma ixx_sum {n : ℕ} (f : ℕ → ℝ) : ∑ p ∈ range (7 + n), f p = ∑ p : Fin 7 ⊕ Fin n, f (ixx p) := by
  rw [sum_range_add, Fintype.sum_sum_type, sum_range, sum_range]; /-> ⊢ ∑ i, f ↑i + ∑ i, f (7 + ↑i) = ∑ a₁, f (ixx (inl a₁)) + ∑ a₂, f (ixx (inr a₂)) -/ rfl

lemma sum_dbl (M : ℕ) (f : ℕ → ℝ) : ∑ p ∈ range (2*M), f p = ∑ p ∈ range M, (f (2*p) + f (2*p+1)) := …  -- left out, as it's much like another proof

lemma dt1 {M p : ℕ} (hp : p < M) (q : ℕ) (u v) : CI.dot M (CI.ann p u) (CI.ann q v) = CI.dot M u (ex1 p q v) := by
  simp only [ex1, LinearMap.comp_apply]
  --> ⊢ ((CI.dot M) ((CI.ann p) u)) ((CI.ann q) v) = ((CI.dot M) u) ((CI.cre p) ((CI.ann q) v))
  rw [CI.dot_comm, ← CI.dot_cre hp, CI.dot_comm]

lemma dt2 {M p r : ℕ} (hp : p < M) (hr : r < M) (q s : ℕ) (u v) : CI.dot M (CI.ann r (CI.ann p u)) (CI.ann s (CI.ann q v)) = CI.dot M u (ex1 p q (ex1 r s v)) - if q = r then CI.dot M u (ex1 p s v) else 0 := by
  simp only [ex1, LinearMap.comp_apply]
  --> ⊢ … = ((CI.dot M) u) ((CI.cre p) ((CI.ann q) ((CI.cre r) ((CI.ann s) v)))) - if q = r then ((CI.dot M) u) ((CI.cre p) ((CI.ann s) v)) else 0
  rw [CI.dot_comm, ← CI.dot_cre hr, ← CI.dot_cre hp, CI.dot_comm, CI.ann_cre q r, CI.ann_ann q s]
  --> ⊢ ((CI.dot M) u) ((CI.cre p) ((CI.cre r) ((CI.ann s) ((CI.ann q) v)))) = ((CI.dot M) u) ((CI.cre p) ((if q = r then (CI.ann s) v else 0) - (CI.cre r) (-(CI.ann s) ((CI.ann q) v)))) - …
  split_ifs <;> simp

lemma el_HL (n : ℕ) (c : ℝ) (h : ℕ → ℕ → ℝ) (g : ℕ → ℕ → ℕ → ℕ → ℝ) (v : CI.Vec) :
    CI.element (2*(7+n)) (· % 2) c (fun p q => h (p/2) (q/2)) (fun p q r s => g (p/2) (q/2) (r/2) (s/2)) v v = c * CI.dot (2*(7+n)) v v +
    HL (fun p q : Fin 7 ⊕ Fin n => ex2 (ixx p) (ixx q)) (fun p q => h (ixx p) (ixx q)) (fun p q r s => g (ixx p) (ixx q) (ixx r) (ixx s)) v (CI.dot (2*(7+n)) v) := by
  have l0 : ∀ p : Fin 7 ⊕ Fin n, 2 * ixx p < 2*(7+n) := fun p => by have := ixx_lt p; /-> p : Fin 7 ⊕ Fin n;  this : ixx p < 7 + n  ⊢ 2 * ixx p < 2 * (7 + n) -/ omega
  have l1 : ∀ p : Fin 7 ⊕ Fin n, 2 * ixx p + 1 < 2*(7+n) := fun p => by have := ixx_lt p; /-> p : Fin 7 ⊕ Fin n;  this : ixx p < 7 + n  ⊢ 2 * ixx p + 1 < 2 * (7 + n) -/ omega
  have m0 : ∀ p : ℕ, 2*p%2 = 0 := fun p => by omega
  have m1 : ∀ p : ℕ, (2*p+1)%2 = 1 := fun p => by omega
  have d0 : ∀ p : ℕ, 2*p/2 = p := fun p => by omega
  have d1 : ∀ p : ℕ, (2*p+1)/2 = p := fun p => by omega
  have a : ∀ x y : ℕ, (2*x = 2*y) = (x = y) := fun x y => propext (by omega)
  have b : ∀ x y : ℕ, (2*x+1 = 2*y+1) = (x = y) := fun x y => propext (by omega)
  have c' : ∀ x y : ℕ, (2*x = 2*y+1) = False := fun x y => eq_false (by omega)
  have d : ∀ x y : ℕ, (2*x+1 = 2*y) = False := fun x y => eq_false (by omega)
  unfold CI.element HL
  rw [add_assoc]
  congr 2
  --> ⊢ ∑ p ∈ range (2 * (7 + n)), ∑ q ∈ range (2 * (7 + n)), (if (fun x => x % 2) p = (fun x => x % 2) q then (fun p q => h (p / 2) (q / 2)) p q else 0) * ((CI.dot (2 * (7 + n))) ((CI.ann p) v)) ((CI.ann q) v) = ∑ p, ∑ q, (fun p q => h (ixx p) (ixx q)) p q * ((CI.dot (2 * (7 + n))) v) (((fun p q => ex2 (ixx p) (ixx q)) p q) v)
  · simp only [sum_dbl, ixx_sum, ← sum_add_distrib]
    refine sum_congr rfl fun p _ => sum_congr rfl fun q _ => ?_
    --> p : Fin 7 ⊕ Fin n;  x✝¹ : p ∈ univ;  q : Fin 7 ⊕ Fin n;  x✝ : q ∈ univ  ⊢ (long)
    simp only [m0, m1, d0, d1, if_true, zero_ne_one, one_ne_zero, if_false, dt1 (l0 p), dt1 (l1 p), ex2, LinearMap.add_apply, map_add]
    ring
  · congr 1
    simp only [sum_dbl, ixx_sum, ← sum_add_distrib]
    refine sum_congr rfl fun p _ => sum_congr rfl fun q _ => sum_congr rfl fun r _ => sum_congr rfl fun s _ => ?_
    --> p : Fin 7 ⊕ Fin n;  x✝³ : p ∈ univ;  q : Fin 7 ⊕ Fin n;  x✝² : q ∈ univ;  r : Fin 7 ⊕ Fin n
    --> x✝¹ : r ∈ univ;  s : Fin 7 ⊕ Fin n;  x✝ : s ∈ univ  ⊢ (long)
    simp only [m0, m1, d0, d1, if_true, zero_ne_one, one_ne_zero, if_false, and_self, and_false, false_and, and_true, zero_mul, dt2 (l0 p) (l0 r), dt2 (l0 p) (l1 r), dt2 (l1 p) (l0 r), dt2 (l1 p) (l1 r), ex2, LinearMap.add_apply, map_add, a, b, c', d, ixx_inj]
    split_ifs <;> ring

theorem cid_up {n : ℕ} {φ : ℕ → Space → ℝ} (hφ : Orbitals (7+n) φ) {S : Particles 14} (hm : ∀ i, S.mass i = 1) (hA : S.Allowed = Pauli 7)
    {c E : ℝ} {v : Space → ℝ} {w : Space → Space → ℝ} (TB : TwoBody S.potential c v w) (hE : AtLeast S E)
    (h : Fin 7 ⊕ Fin n → Fin 7 ⊕ Fin n → ℝ) (g : Fin 7 ⊕ Fin n → Fin 7 ⊕ Fin n → Fin 7 ⊕ Fin n → Fin 7 ⊕ Fin n → ℝ)
    (hh : ∀ p q, form₁ v (φ (ixx p)) (φ (ixx q)) = h p q)
    (hg : ∀ p q r s, (∫ y, ∫ z, (φ (ixx p) * φ (ixx q)) y * (φ (ixx r) * φ (ixx s)) z * w y z) = g p q r s)
    (hs : ∀ p q, h p q = h q p) (g2 : ∀ p q r s, g p q r s = g r s p q) (t : Fin 7 → Fin n → Fin 7 → Fin n → ℝ) :
    E * (1 + ∑ i, ∑ a, ∑ j, ∑ b, t i a j b * wA t i a j b) ≤ (c + e0A h g) * (1 + ∑ i, ∑ a, ∑ j, ∑ b, t i a j b * wA t i a j b) +
      ∑ i, ∑ a, ∑ j, ∑ b, (g (inl i) (inr a) (inl j) (inr b) * wA t i a j b / 2 + t i a j b * sgA h g (wA t) i a j b) := by
  let X := fun p q : Fin 7 ⊕ Fin n => ex2 (ixx p) (ixx q)
  have ad : ∀ p q u v, CI.dot (2*(7+n)) (X p q u) v = CI.dot (2*(7+n)) u (X q p v) := fun p q u v => ex2_ad (ixx_lt p) (ixx_lt q) u v
  have sb : range 14 ⊆ range (2*(7+n)) := range_subset_range.2 (by omega)
  have AL : Alg X (CI.dot (2*(7+n)) o14) := by
    refine ⟨fun p q r s v => ?_, fun a q v => ?_, fun i j v => ?_⟩
    --> TB : TwoBody S.potential c v✝ w
    --> hh : ∀ (p q : Fin 7 ⊕ Fin n), form₁ v✝ (φ (ixx p)) (φ (ixx q)) = h p q;  p q r s : Fin 7 ⊕ Fin n
    --> v : CI.Vec
    --> ⊢ (X p q) ((X r s) v) = (X r s) ((X p q) v) + (if q = r then 1 else 0) • (X p s) v - (if p = s then 1 else 0) • (X r q) v
    · simpa only [ixx_inj] using ex2_cm (ixx p) (ixx q) (ixx r) (ixx s) v
    --> TB : TwoBody S.potential c v✝ w
    --> hh : ∀ (p q : Fin 7 ⊕ Fin n), form₁ v✝ (φ (ixx p)) (φ (ixx q)) = h p q;  a : Fin n;  q : Fin 7 ⊕ Fin n
    --> v : CI.Vec  ⊢ ((CI.dot (2 * (7 + n))) o14) ((X (inr a) q) v) = 0
    · rw [← ad]; simp only [X]; rw [ex2_v _ (by rw [ixx_r]; omega)]; /-> ⊢ ((CI.dot (2 * (7 + n))) 0) v = 0 -/ simp
    --> TB : TwoBody S.potential c v✝ w
    --> hh : ∀ (p q : Fin 7 ⊕ Fin n), form₁ v✝ (φ (ixx p)) (φ (ixx q)) = h p q;  i j : Fin 7;  v : CI.Vec
    --> ⊢ ((CI.dot (2 * (7 + n))) o14) ((X (inl i) (inl j)) v) = if i = j then 2 * ((CI.dot (2 * (7 + n))) o14) v else 0
    · rw [← ad]; simp only [X, ixx_l]; rw [ex2_o _ j.2]; simp only [Fin.val_inj]; /-> ⊢ ((CI.dot (2 * (7 + n))) (if i = j then 2 • o14 else 0)) v = … -/ split_ifs <;> simp
  have g1 : ∀ p q r s, g p q r s = g q p r s := fun p q r s => by rw [← hg, ← hg, mul_comm (φ (ixx p))]
  obtain ⟨N1, N2⟩ := cid_abs (CI.dot (2*(7+n))) AL (by rw [o14, CI.dot_basis sb]; /-> ⊢ CI.basis (range 14) (range 14) = 1 -/ simp [CI.basis])
    (fun i a => by simp only [X, ixx_l, ixx_r]; rw [ex2_o _ i.2, if_neg (by omega)]) ad hs g1 g2 t
  --> N1 : ((CI.dot (2 * (7 + n))) (psiA X o14 t)) (psiA X o14 t) = 1 + ∑ i, ∑ a, ∑ j, ∑ b, t i a j b * wA t i a j b
  --> N2 : HL X h g (psiA X o14 t) ⇑((CI.dot (2 * (7 + n))) (psiA X o14 t)) = e0A h g * (1 + ∑ i, ∑ a, ∑ j, ∑ b, t i a j b * wA t i a j b) + ∑ i, ∑ a, ∑ j, ∑ b, (g (inl i) (inr a) (inl j) (inr b) * wA t i a j b / 2 + t i a j b * sgA h g (wA t) i a j b)
  have o0 : o14 ∈ CI.sector (2*(7+n)) (· % 2) 7 7 := CI.basis_mem ⟨sb, by simp, by decide, by decide⟩
  have xm : ∀ p q u, u ∈ CI.sector (2*(7+n)) (· % 2) 7 7 → X p q u ∈ CI.sector (2*(7+n)) (· % 2) 7 7 := fun p q u hu => by
    --> p q : Fin 7 ⊕ Fin n;  u : CI.Vec;  hu : u ∈ CI.sector (2 * (7 + n)) (fun x => x % 2) 7 7
    --> ⊢ (X p q) u ∈ CI.sector (2 * (7 + n)) (fun x => x % 2) 7 7
    have := ixx_lt p
    --> this : ixx p < 7 + n
    exact add_mem (CI.excite_mem hu (by omega) (by omega)) (CI.excite_mem hu (by omega) (by omega))
  have pm : psiA X o14 t ∈ CI.sector (2*(7+n)) (· % 2) 7 7 :=
    add_mem o0 (sum_mem fun i _ => sum_mem fun a _ => sum_mem fun j _ => sum_mem fun b _ => Submodule.smul_mem _ _ (xm _ _ _ (xm _ _ _ o0)))
  have hb := CI.SpinOrbitals.interleave (φ := fun _ => φ) (fun _ _ => hφ)
  --> hb : CI.SpinOrbitals (2 * (7 + n)) (fun x => x % 2) fun p => φ (p / 2)
  have e1 := CI.element_wave (elements_form hm TB) hb (show 7+7=14 from rfl) pm pm
  --> e1 : form S (CI.wave 14 7 (2 * (7 + n)) (fun x => x % 2) (fun p => φ (p / 2)) (psiA X o14 t)) (CI.wave 14 7 (2 * (7 + n)) (fun x => x % 2) (fun p => φ (p / 2)) (psiA X o14 t)) = CI.element (2 * (7 + n)) (fun x => x % 2) c (fun p q => form₁ v (φ (p / 2)) (φ (q / 2))) (fun p q r s => ∫ (y : Space) (z : Space), (φ (p / 2) * φ (q / 2)) y * (φ (r / 2) * φ (s / 2)) z * w y z) (psiA X o14 t) (psiA X o14 t)
  have e2 := CI.overlap_wave hb (show 7+7=14 from rfl) pm pm
  --> e2 : ∫ (x : Config 14), CI.wave 14 7 (2 * (7 + n)) (fun x => x % 2) (fun p => φ (p / 2)) (psiA X o14 t) x * CI.wave 14 7 (2 * (7 + n)) (fun x => x % 2) (fun p => φ (p / 2)) (psiA X o14 t) x = ((CI.dot (2 * (7 + n))) (psiA X o14 t)) (psiA X o14 t)
  have e3 := hE.admits TB.weight (φ := CI.wave 14 7 (2*(7+n)) (· % 2) (fun p => φ (p/2)) (psiA X o14 t))
    (by rw [hA]; /-> ⊢ Admits (Pauli 7) (CI.wave 14 7 (2 * (7 + n)) (fun x => x % 2) (fun p => φ (p / 2)) (psiA X o14 t)) -/ exact (smoothable_pauli 7).admits (CI.trial_wave hb) CI.pauli_wave)
  --> e3 : E * ∫ (x : Config 14), CI.wave 14 7 (2 * (7 + n)) (fun x => x % 2) (fun p => φ (p / 2)) (psiA X o14 t) x ^ 2 ≤ S.energy (CI.wave 14 7 (2 * (7 + n)) (fun x => x % 2) (fun p => φ (p / 2)) (psiA X o14 t))
  have e4 := el_HL n c (fun p q => form₁ v (φ p) (φ q)) (fun p q r s => ∫ y, ∫ z, (φ p * φ q) y * (φ r * φ s) z * w y z) (psiA X o14 t)
  simp only [hh, hg] at e4
  simp only [sq] at e3
  --> e3 : E * ∫ (x : Config 14), … * CI.wave 14 7 (2 * (7 + n)) (fun x => x % 2) (fun p => φ (p / 2)) (psiA X o14 t) x ≤ …
  rw [← form_self, e1, e2, e4, N2, N1] at e3
  --> e3 : E * (1 + ∑ i, ∑ a, ∑ j, ∑ b, t i a j b * wA t i a j b) ≤ c * (1 + ∑ i, ∑ a, ∑ j, ∑ b, t i a j b * wA t i a j b) + (e0A h g * (1 + ∑ i, ∑ a, ∑ j, ∑ b, t i a j b * wA t i a j b) + ∑ i, ∑ a, ∑ j, ∑ b, (g (inl i) (inr a) (inl j) (inr b) * wA t i a j b / 2 + t i a j b * sgA h g (wA t) i a j b))
  linarith

end My
end
end

-- Module Up0
section
noncomputable section
namespace My
open QM Finset Real MeasureTheory

theorem hardy_up (l : List (ℝ × Space)) {K : ℝ → ℝ} {kp : ℝ} (hK : ∀ n (i j : Fin n), Slow fun x : Config n => K (‖x i - x j‖^2))
    (hu : ∀ r : ℝ, 0 ≤ r → 1/r ≤ K (r^2) + 1/5000000*(1/r^2) + kp) :
    ∃ S : Particles 14, (∀ i, S.mass i = 1) ∧ S.Allowed = Pauli 7 ∧
      TwoBody S.potential (0.999979*(nuclearRepulsion l + 91*kp)) (fun y => -0.999979*(l.map fun n => n.1/‖y-n.2‖).sum) (fun y z => 0.999979*K (‖y-z‖^2)) ∧
      AtLeast S (0.999979*(molecule 14 7 l).groundEnergy) := by
  let v : Space → ℝ := fun y => (l.map fun n => n.1/‖y-n.2‖).sum
  have wv : Weight v := by
    simp only [v]; clear v
    --> ⊢ Weight fun y => (List.map (fun n => n.1 / ‖y - n.2‖) l).sum
    induction l with
    --> ⊢ Weight fun y => (List.map (fun n => n.1 / ‖y - n.2‖) []).sum
    | nil => simp only [List.map_nil, List.sum_nil]; /-> ⊢ Weight fun y => 0 -/ fun_prop
    --> a : ℝ × Space;  ih : Weight fun y => (List.map (fun n => n.1 / ‖y - n.2‖) l).sum
    --> ⊢ Weight fun y => (List.map (fun n => n.1 / ‖y - n.2‖) (a :: l)).sum
    | cons a l ih => simp only [List.map_cons, List.sum_cons]; /-> ⊢ Weight fun y => a.1 / ‖y - a.2‖ + (List.map (fun n => n.1 / ‖y - n.2‖) l).sum -/ exact Weight.add (by fun_prop) ih
  let W : Config 14 → ℝ := fun x => 0.999979*(nuclearRepulsion l + 91*kp) + ∑ i, -0.999979*v (x i) + ∑ i, ∑ j ∈ Iio i, 0.999979*K (‖x i-x j‖^2)
  have TB : TwoBody W (0.999979*(nuclearRepulsion l + 91*kp)) (fun y => -0.999979*v y) (fun y z => 0.999979*K (‖y-z‖^2)) :=
    ⟨fun x => rfl, fun y z => by rw [norm_sub_rev], by fun_prop, fun n i j => ((Slow.const _).mul (hK n i j)).weight⟩
  refine ⟨⟨fun _ => 1, W, Pauli 7⟩, fun _ => rfl, rfl, TB, fun ψ hT hP => ?_⟩
  --> ψ : (Fin 14 → Space) → ℝ;  hT : Test ψ
  --> hP : { mass := fun x => 1, potential := W, Allowed := Pauli 7 }.Allowed ψ
  --> ⊢ 0.999979 * (molecule 14 7 l).groundEnergy * ∫ (x : Fin 14 → Space), ψ x ^ 2 ≤ { mass := fun x => 1, potential := W, Allowed := Pauli 7 }.energy ψ
  have hR := hT.trial
  --> hR : Trial ψ
  have h0 := (regular_molecule 14 7 l).atLeast ψ hT hP
  --> h0 : (molecule 14 7 l).groundEnergy * ∫ (x : Fin 14 → Space), ψ x ^ 2 ≤ (molecule 14 7 l).energy ψ
  rw [energy_split l hR] at h0
  --> h0 : … ≤ ∑ i, (∫ (x : Config 14), gradSqOf i ψ x) / 2 + ∫ (x : Fin 14 → Space), (molecule 14 7 l).potential x * ψ x ^ 2
  have hg : ∀ i, Integrable fun x => gradSqOf i ψ x / 2 := fun i => by unfold gradSqOf; /-> i : Fin 14  ⊢ Integrable (fun x => (∑ k, pd (unitOf i k) ψ x ^ 2) / 2) volume -/ fun_prop
  have hw := (regular_molecule 14 7 l).weight
  --> hw : Weight (molecule 14 7 l).potential
  have hW := TB.weight
  --> hW : Weight W
  have iW : Integrable fun x => W x * ψ x ^ 2 := (hW.mul_rapid (by fun_prop)).integrable
  have e : Particles.energy ⟨fun _ => 1, W, Pauli 7⟩ ψ = ∑ i, (∫ x, gradSqOf i ψ x) / 2 + ∫ x, W x * ψ x ^ 2 := by
    unfold Particles.energy
    --> ⊢ ∫ (x : Fin 14 → Space), kinetic ….mass ψ x + { mass := fun x => 1, potential := W, Allowed := Pauli 7 }.potential x * ψ x ^ 2 = …
    have : ∀ x, kinetic (fun _ => 1) ψ x = ∑ i, gradSqOf i ψ x / 2 := fun x => by rw [kinetic_eq]; /-> x : Fin 14 → Space  ⊢ ∑ i, gradSqOf i ψ x / (2 * 1) = ∑ i, gradSqOf i ψ x / 2 -/ simp
    --> this : ∀ (x : Fin 14 → Space), kinetic (fun x => 1) ψ x = ∑ i, gradSqOf i ψ x / 2
    simp only [this]
    --> ⊢ ∫ (x : Fin 14 → Space), ∑ i, gradSqOf i ψ x / 2 + W x * ψ x ^ 2 = …
    rw [integral_add (integrable_finset_sum _ fun i _ => hg i) iW, integral_finset_sum _ fun i _ => hg i]
    --> ⊢ ∑ i, ∫ (a : Config 14), gradSqOf i ψ a / 2 ∂volume + ∫ (a : Config 14), W a * ψ a ^ 2 ∂volume = …
    simp only [integral_div]
  --> e : { mass := fun x => 1, potential := W, Allowed := Pauli 7 }.energy ψ = ∑ i, (∫ (x : Config 14), gradSqOf i ψ x) / 2 + ∫ (x : Config 14), W x * ψ x ^ 2
  have g0 : ∀ i, 0 ≤ ∫ x, gradSqOf i ψ x := fun i => integral_nonneg fun x => by unfold gradSqOf; /-> i : Fin 14;  x : Config 14  ⊢ 0 x ≤ ∑ k, pd (unitOf i k) ψ x ^ 2 -/ positivity
  have iH : ∀ i : Fin 14, ∀ j ∈ Iio i, Integrable fun x : Config 14 => 1/‖x i-x j‖^2*ψ x^2 := fun i j _ => by fun_prop
  have iH2 := integrable_finset_sum univ fun i _ => integrable_finset_sum _ (iH i)
  --> iH2 : Integrable (fun a => ∑ i, ∑ i_1 < i, 1 / ‖a i - a i_1‖ ^ 2 * ψ a ^ 2) volume
  have h1 : ∫ x, ∑ i, ∑ j ∈ Iio i, 1/‖x i-x j‖^2*ψ x^2 ≤ 104 * ∑ i, (∫ x, gradSqOf i ψ x) / 2 := by
    rw [integral_finset_sum _ fun i _ => integrable_finset_sum _ (iH i), mul_sum]
    --> ⊢ ∑ i, ∫ (a : Config 14), ∑ i_1 < i, 1 / ‖a i - a i_1‖ ^ 2 * ψ a ^ 2 ∂volume ≤ ∑ i, 104 * ((∫ (x : Config 14), gradSqOf i ψ x) / 2)
    refine sum_le_sum fun i _ => ?_
    --> i : Fin 14;  x✝ : i ∈ univ
    --> ⊢ ∫ (a : Config 14), ∑ i_1 < i, 1 / ‖a i - a i_1‖ ^ 2 * ψ a ^ 2 ∂volume ≤ 104 * ((∫ (x : Config 14), gradSqOf i ψ x) / 2)
    rw [integral_finset_sum _ (iH i)]
    --> ⊢ ∑ i_1 < i, ∫ (a : Config 14), 1 / ‖a i - a i_1‖ ^ 2 * ψ a ^ 2 ∂volume ≤ …
    refine (sum_le_sum fun j hj => hardy_pair hT (mem_Iio.1 hj).ne').trans ?_
    --> ⊢ ∑ i_1 < i, 4 * ∫ (x : Config 14), gradSqOf i ψ x ≤ 104 * ((∫ (x : Config 14), gradSqOf i ψ x) / 2)
    rw [sum_const, Fin.card_Iio, nsmul_eq_mul]
    --> ⊢ ↑↑i * (4 * ∫ (x : Config 14), gradSqOf i ψ x) ≤ 104 * ((∫ (x : Config 14), gradSqOf i ψ x) / 2)
    have : (i.1 : ℝ) ≤ 13 := by exact_mod_cast Nat.le_of_lt_succ i.2
    nlinarith [g0 i]
  have h2 : ∫ x, 0.999979*((molecule 14 7 l).potential x * ψ x ^ 2) ≤ ∫ x, (W x * ψ x ^ 2 + 0.999979/5000000 * ∑ i, ∑ j ∈ Iio i, 1/‖x i-x j‖^2*ψ x^2) := by
    refine integral_mono (Integrable.const_mul (by fun_prop) _) (iW.add (iH2.const_mul _)) fun x => ?_
    --> x : Fin 14 → Space
    --> ⊢ 0.999979 * ((molecule 14 7 l).potential x * ψ x ^ 2) ≤ W x * ψ x ^ 2 + 0.999979 / 5000000 * ∑ i, ∑ j < i, 1 / ‖x i - x j‖ ^ 2 * ψ x ^ 2
    have a : ∑ i, ∑ j ∈ Iio i, 1/‖x i-x j‖ ≤ ∑ i, ∑ j ∈ Iio i, (K (‖x i-x j‖^2) + 1/5000000*(1/‖x i-x j‖^2) + kp) :=
      sum_le_sum fun i _ => sum_le_sum fun j _ => hu _ (norm_nonneg _)
    have b : ∑ i : Fin 14, ∑ j ∈ Iio i, kp = 91*kp := by
      simp only [sum_const, Fin.card_Iio, nsmul_eq_mul, ← sum_mul]
      --> ⊢ (∑ i, ↑↑i) * kp = 91 * kp
      rw [← Nat.cast_sum, show ∑ i : Fin 14, i.1 = 91 by decide]; /-> ⊢ ↑91 * kp = 91 * kp -/ norm_num
    simp only [sum_add_distrib, b, ← mul_sum] at a
    --> a : ∑ i, ∑ j < i, 1 / ‖x i - x j‖ ≤ ∑ x_1, ∑ x_2 < x_1, K (‖x x_1 - x x_2‖ ^ 2) + 1 / 5000000 * ∑ i, ∑ i_1 < i, 1 / ‖x i - x i_1‖ ^ 2 + 91 * kp
    have c : 0.999979*(molecule 14 7 l).potential x ≤ W x + 0.999979/5000000 * ∑ i, ∑ j ∈ Iio i, 1/‖x i-x j‖^2 := by
      simp only [W, v, molecule, coulomb, sum_sub_distrib, ← mul_sum]
      --> ⊢ 0.999979 * (∑ x_1, ∑ j < x_1, 1 / ‖x x_1 - x j‖ - ∑ x_1, (List.map (fun n => n.1 / ‖x x_1 - n.2‖) l).sum + nuclearRepulsion l) ≤ 0.999979 * (nuclearRepulsion l + 91 * kp) + -0.999979 * ∑ x_1, (List.map (fun n => n.1 / ‖x x_1 - n.2‖) l).sum + 0.999979 * ∑ i, ∑ i_1 < i, K (‖x i - x i_1‖ ^ 2) + …
      linarith
    simp only [← sum_mul]
    --> ⊢ … ≤ W x * ψ x ^ 2 + 0.999979 / 5000000 * ((∑ i, ∑ i_1 < i, 1 / ‖x i - x i_1‖ ^ 2) * ψ x ^ 2)
    nlinarith [mul_le_mul_of_nonneg_right c (sq_nonneg (ψ x))]
  rw [integral_add iW (iH2.const_mul _), integral_const_mul, integral_const_mul] at h2
  --> h2 : 0.999979 * ∫ (a : Fin 14 → Space), (molecule 14 7 l).potential a * ψ a ^ 2 ≤ (∫ (a : Config 14), W a * ψ a ^ 2) + 0.999979 / 5000000 * ∫ (a : Config 14), ∑ i, ∑ i_1 < i, 1 / ‖a i - a i_1‖ ^ 2 * ψ a ^ 2
  have : 0 ≤ ∑ i, (∫ x, gradSqOf i ψ x) / 2 := sum_nonneg fun i _ => by linarith [g0 i]
  rw [e]
  --> ⊢ … ≤ ∑ i, (∫ (x : Config 14), gradSqOf i ψ x) / 2 + ∫ (x : Config 14), W x * ψ x ^ 2
  linarith

end My
end
end

-- Module Up
def Up.Facts : Prop :=
  ((Numerics.«oM» (3 : ℕ)) = ((7 : ℕ) + (Numerics.«unv»))) ∧
  ((Numerics.«uNr» (0 : ℕ)) > (0 : ℝ)) ∧
  True
section
noncomputable section
namespace My
open QM Finset Real Numerics MeasureTheory

def gsu (k p : ℕ) : Space → ℝ := lc (nB 3 (osy 3 p)) (gC k p) (ch 3 (osy 3 p))
def vnu (y : Space) : ℝ := ∑ A ∈ range 5, Z7 A * (1/‖y - R7 3 A‖)
lemma w_vnu : Weight vnu := by unfold vnu; /-> ⊢ Weight fun y => ∑ A ∈ range 5, Z7 A * (1 / ‖y - R7 3 A‖) -/ fun_prop

lemma bil_vnu : Bil (ip vnu) := by
  have w := w_vnu
  --> w : Weight vnu
  refine ⟨fun _ _ => by simp only [ip, mul_comm], fun {f f' g} c hf hf' hg => ?_⟩
  --> f f' g : Space → ℝ;  c : ℝ;  hf : Rapid f;  hf' : Rapid f';  hg : Rapid g
  --> ⊢ ip vnu (fun x => f x + c * f' x) g = ip vnu f g + c * ip vnu f' g
  simp only [ip]
  --> ⊢ ∫ (x : Space), vnu x * ((f x + c * f' x) * g x) = (∫ (x : Space), vnu x * (f x * g x)) + c * ∫ (x : Space), vnu x * (f' x * g x)
  rw [← integral_const_mul, ← integral_add (w.mul_rapid (by fun_prop)).integrable ((w.mul_rapid (by fun_prop)).integrable.const_mul _)]
  --> ⊢ … = ∫ (a : Space), vnu a * (f a * g a) + c * (vnu a * (f' a * g a))
  congr 1; ext x; /-> x : Space  ⊢ vnu x * ((f x + c * f' x) * g x) = vnu x * (f x * g x) + c * (vnu x * (f' x * g x)) -/ ring

lemma vnu_gs {a b : ℝ} (ha : 0 < a) (hb : 0 < b) (x y z u v w : ℝ) :
    ip vnu (gs a (pt x y z)) (gs b (pt u v w)) = uNg a x y z b u v w := by
  have r1 := (sm_gs ha (pt x y z)).ra
  --> r1 : Rapid (gs a (pt x y z))
  have r2 := (sm_gs hb (pt u v w)).ra
  --> r2 : Rapid (gs b (pt u v w))
  unfold ip vnu uNg
  simp only [sum_mul, mul_assoc (Z7 _)]
  rw [integral_finset_sum _ fun A _ => Integrable.const_mul (by fun_prop) _, mul_sum]
  refine sum_congr rfl fun A _ => ?_
  --> A : ℕ;  x✝ : A ∈ range 5  ⊢ (long)
  rw [integral_const_mul, gs_gto, gs_gto, gto_coulomb (add_pos ha hb), hs0, hermiteCoulomb_zero, EuclideanSpace.real_norm_sq_eq]
  simp only [Fin.sum_univ_three, PiLp.sub_apply, productCentre, R7, pt0, pt1, pt2, Z7, show n7 A = o7 A from rfl]
  ring

section
variable (H : Gau.Facts) (E : Eri.Facts)
include H E
lemma lt_nA {p a : ℕ} (h : a < nB 3 (osy 3 p)) : a < nA 3 (osy 3 p) := h.trans_le (E.1 3 (by norm_num) _ (osy_lt 3 p))
lemma ra_gsu (k p) : Rapid (gsu k p) := ra_lc (ra_B H E (by norm_num) p) _

omit H E in
lemma gA_z (k : ℕ) : ∀ p q, osy 3 p ≠ osy 3 q → gA k p q = 0 := by
  induction k with
  --> ⊢ ∀ (p q : ℕ), osy 3 p ≠ osy 3 q → gA 0 p q = 0
  | zero => intro p q h; rw [gA]; /-> p q : ℕ;  h : osy 3 p ≠ osy 3 q  ⊢ (if 0 = 0 then if osy 3 p = osy 3 q then ∑ a ∈ range (nB 3 (osy 3 p)), oC 3 p a * ∑ b ∈ range (nB 3 (osy 3 q)), oC 3 q b * gS (osy 3 p) a b else 0 else gA (0 - 1) p q - gA (0 - 1) p (0 - 1) / gA (0 - 1) (0 - 1) (0 - 1) * gA (0 - 1) q (0 - 1)) = 0 -/ simp [h]
  | succ k ih =>
    --> ih : ∀ (p q : ℕ), osy 3 p ≠ osy 3 q → gA k p q = 0
    --> ⊢ ∀ (p q : ℕ), osy 3 p ≠ osy 3 q → gA (k + 1) p q = 0
    intro p q h; rw [gA]
    --> p q : ℕ;  h : osy 3 p ≠ osy 3 q
    --> ⊢ (if k + 1 = 0 then if osy 3 p = osy 3 q then ∑ a ∈ range (nB 3 (osy 3 p)), oC 3 p a * ∑ b ∈ range (nB 3 (osy 3 q)), oC 3 q b * gS (osy 3 p) a b else 0 else gA (k + 1 - 1) p q - gA (k + 1 - 1) p (k + 1 - 1) / gA (k + 1 - 1) (k + 1 - 1) (k + 1 - 1) * gA (k + 1 - 1) q (k + 1 - 1)) = 0
    by_cases a : osy 3 p = osy 3 k
    --> a : osy 3 p = osy 3 k
    · simp [ih p q h, ih q k (by omega)]
    --> a : ¬osy 3 p = osy 3 k
    · simp [ih p q h, ih p k a]

omit H E in
lemma gsu_s (k p) : gsu (k+1) p = fun x => gsu k p x + -(gA k p k / gA k k k) * gsu k k x := by
  have : ∀ a, gC (k+1) p a = gC k p a - gA k p k / gA k k k * gC k k a := fun a => by rw [gC]; /-> a : ℕ  ⊢ (if k + 1 = 0 then oC 3 p a else gC (k + 1 - 1) p a - gA (k + 1 - 1) p (k + 1 - 1) / gA (k + 1 - 1) (k + 1 - 1) (k + 1 - 1) * gC (k + 1 - 1) (k + 1 - 1) a) = gC k p a - gA k p k / gA k k k * gC k k a -/ try simp
  ext x
  --> x : Space  ⊢ gsu (k + 1) p x = gsu k p x + -(gA k p k / gA k k k) * gsu k k x
  simp only [gsu, lc, this]
  --> ⊢ ∑ x_1 ∈ range (nB 3 (osy 3 p)), (gC k p x_1 - gA k p k / gA k k k * gC k k x_1) * ch 3 (osy 3 p) x_1 x = ∑ a ∈ range (nB 3 (osy 3 p)), gC k p a * ch 3 (osy 3 p) a x + -(gA k p k / gA k k k) * ∑ a ∈ range (nB 3 (osy 3 k)), gC k k a * ch 3 (osy 3 k) a x
  by_cases a : osy 3 p = osy 3 k
  --> a : osy 3 p = osy 3 k
  · rw [a, mul_sum, ← sum_add_distrib]; /-> ⊢ ∑ x_1 ∈ range (nB 3 (osy 3 k)), … * ch 3 (osy 3 k) x_1 x = ∑ x_1 ∈ range (nB 3 (osy 3 k)), (gC k p x_1 * ch 3 (osy 3 k) x_1 x + -(gA k p k / gA k k k) * (gC k k x_1 * ch 3 (osy 3 k) x_1 x)) -/ exact sum_congr rfl fun _ _ => by ring
  --> a : ¬osy 3 p = osy 3 k
  · simp [gA_z k p k a]

lemma gsu_d (k p) {g} (hg : Rapid g) : dot (gsu (k+1) p) g = dot (gsu k p) g - gA k p k / gA k k k * dot (gsu k k) g := by
  rw [gsu_s, bil_dot.li _ (ra_gsu H E _ _) (ra_gsu H E _ _) hg]; /-> ⊢ dot (gsu k p) g + -(gA k p k / gA k k k) * dot (gsu k k) g = … -/ ring

lemma gA_eq (k : ℕ) : ∀ p q, dot (gsu k p) (gsu k q) = gA k p q := by
  have r := ra_gsu H E
  --> r : ∀ (k p : ℕ), Rapid (gsu k p)
  have G : 3 < 4 := by norm_num
  induction k with
  | zero =>
    --> ⊢ ∀ (p q : ℕ), dot (gsu 0 p) (gsu 0 q) = gA 0 p q
    intro p q
    --> p q : ℕ
    have c0 : ∀ p a, gC 0 p a = oC 3 p a := fun p a => by rw [gC]; /-> a : ℕ  ⊢ (if 0 = 0 then oC 3 p a else gC (0 - 1) p a - gA (0 - 1) p (0 - 1) / gA (0 - 1) (0 - 1) (0 - 1) * gC (0 - 1) (0 - 1) a) = oC 3 p a -/ try simp
    have : ∀ a ∈ range (nB 3 (osy 3 p)), ∀ b ∈ range (nB 3 (osy 3 q)), dot (ch 3 (osy 3 p) a) (ch 3 (osy 3 q) b) = if osy 3 p = osy 3 q then gS (osy 3 p) a b else 0 := fun a ha b hb => by
      --> a : ℕ;  ha : a ∈ range (nB 3 (osy 3 p));  b : ℕ;  hb : b ∈ range (nB 3 (osy 3 q))
      --> ⊢ dot (ch 3 (osy 3 p) a) (ch 3 (osy 3 q) b) = if osy 3 p = osy 3 q then gS (osy 3 p) a b else 0
      have := oJ_eq H G (osy_lt 3 p) (osy_lt 3 q) (lt_nA H E (mem_range.1 ha)) (lt_nA H E (mem_range.1 hb)) 0 3 3
      --> this : ip (r3 3 0) (tm 3 (osy 3 p) a 3) (tm 3 (osy 3 q) b 3) = if osy 3 p = osy 3 q then oJ 3 0 (osy 3 p) a b 3 3 else 0
      rwa [r3_zero, tm3, tm3] at this
    rw [gsu, gsu, bil_dot.both (ra_B H E G p) (ra_B H E G q), sum_congr rfl fun a ha => by rw [sum_congr rfl fun b hb => by rw [this a ha b hb]], gA]
    --> ⊢ (∑ a ∈ range (nB 3 (osy 3 p)), gC 0 p a * ∑ b ∈ range (nB 3 (osy 3 q)), gC 0 q b * if osy 3 p = osy 3 q then gS (osy 3 p) a b else 0) = if 0 = 0 then if osy 3 p = osy 3 q then ∑ a ∈ range (nB 3 (osy 3 p)), oC 3 p a * ∑ b ∈ range (nB 3 (osy 3 q)), oC 3 q b * gS (osy 3 p) a b else 0 else gA (0 - 1) p q - gA (0 - 1) p (0 - 1) / gA (0 - 1) (0 - 1) (0 - 1) * gA (0 - 1) q (0 - 1)
    by_cases a : osy 3 p = osy 3 q <;> simp [a, c0]
  | succ k ih =>
    --> ih : ∀ (p q : ℕ), dot (gsu k p) (gsu k q) = gA k p q
    --> ⊢ ∀ (p q : ℕ), dot (gsu (k + 1) p) (gsu (k + 1) q) = gA (k + 1) p q
    intro p q
    --> p q : ℕ
    have sy : ∀ p q, gA k p q = gA k q p := fun p q => by rw [← ih, ← ih, bil_dot.sy (r _ _) (r _ _)]
    have : gA (k+1) p q = gA k p q - gA k p k / gA k k k * gA k q k := by rw [gA]; /-> ⊢ (if k + 1 = 0 then if osy 3 p = osy 3 q then ∑ a ∈ range (nB 3 (osy 3 p)), oC 3 p a * ∑ b ∈ range (nB 3 (osy 3 q)), oC 3 q b * gS (osy 3 p) a b else 0 else gA (k + 1 - 1) p q - gA (k + 1 - 1) p (k + 1 - 1) / gA (k + 1 - 1) (k + 1 - 1) (k + 1 - 1) * gA (k + 1 - 1) q (k + 1 - 1)) = … -/ try simp
    rw [gsu_d H E k p (r _ _), bil_dot.sy (r k p) (r _ _), bil_dot.sy (r k k) (r _ _), gsu_d H E k q (r _ _), gsu_d H E k q (r _ _), this]
    --> ⊢ dot (gsu k q) (gsu k p) - gA k q k / gA k k k * dot (gsu k k) (gsu k p) - gA k p k / gA k k k * (dot (gsu k q) (gsu k k) - gA k q k / gA k k k * dot (gsu k k) (gsu k k)) = gA k p q - gA k p k / gA k k k * gA k q k
    simp only [ih]
    --> ⊢ gA k q p - gA k q k / gA k k k * gA k k p - gA k p k / gA k k k * (gA k q k - gA k q k / gA k k k * gA k k k) = …
    rw [sy q p, sy k p]
    --> ⊢ gA k p q - gA k q k / gA k k k * gA k p k - … = …
    by_cases z : gA k k k = 0
    --> z : gA k k k = 0
    · simp [z]
    --> z : ¬gA k k k = 0
    · field_simp; /-> ⊢ gA k p q * gA k k k - gA k q k * gA k p k - gA k q k * gA k p k * (1 - 1) = gA k p q * gA k k k - gA k q k * gA k p k -/ ring

lemma gsu_o {j : ℕ} (hj : j < oM 3) (k : ℕ) (h : j < k) : ∀ p, dot (gsu k p) (gsu j j) = 0 := by
  have r := ra_gsu H E
  --> r : ∀ (k p : ℕ), Rapid (gsu k p)
  induction k, h using Nat.le_induction with
  --> ⊢ ∀ (p : ℕ), dot (gsu j.succ p) (gsu j j) = 0
  | base => intro p; have : 0 < gA j j j := E.2.2.2.2.2.1 j hj; rw [gsu_d H E _ _ (r _ _), gA_eq H E, gA_eq H E]; field_simp; /-> p : ℕ  ⊢ gA j p j * (1 - 1) = 0 -/ ring
  --> hmn✝ : j.succ ≤ k;  ih : ∀ (p : ℕ), dot (gsu k p) (gsu j j) = 0
  --> ⊢ ∀ (p : ℕ), dot (gsu (k + 1) p) (gsu j j) = 0
  | succ k _ ih => intro p; rw [gsu_d H E _ _ (r _ _), ih, ih]; /-> p : ℕ  ⊢ 0 - gA k p k / gA k k k * 0 = 0 -/ ring

lemma sm_B (p) : ∀ a < nB 3 (osy 3 p), Sm (ch 3 (osy 3 p) a) := fun _ h => sm_ch H (by norm_num) (osy_lt 3 p) (lt_nA H E h)

lemma orb_ps : Orbitals (oM 3) (ps 3) := by
  refine ⟨fun p _ => (sm_lc (sm_B H E p) _).tr, fun p hp q hq => ?_⟩
  --> p : ℕ;  hp : p < oM 3;  q : ℕ;  hq : q < oM 3
  --> ⊢ ∫ (y : Space), ps 3 p y * ps 3 q y = if p = q then 1 else 0
  have e : ∀ p < oM 3, ∀ x, ps 3 p x = gsu p p x / √(gA p p p) := fun p hp x => by
    --> hp✝ : p✝ < oM 3;  x : Space  ⊢ ps 3 p x = gsu p p x / √(gA p p p)
    simp only [ps, gsu, lc, eC, hp, and_self, if_true, sum_div]; /-> ⊢ ∑ x_1 ∈ range (nB 3 (osy 3 p)), gC p p x_1 / √(gA p p p) * ch 3 (osy 3 p) x_1 x = ∑ i ∈ range (nB 3 (osy 3 p)), gC p p i * ch 3 (osy 3 p) i x / √(gA p p p) -/ exact sum_congr rfl fun _ _ => by ring
  simp only [e p hp, e q hq, div_mul_div_comm, integral_div]
  --> ⊢ (∫ (a : Space), gsu p p a * gsu q q a) / (√(gA p p p) * √(gA q q q)) = if p = q then 1 else 0
  change dot _ _ / _ = _
  --> ⊢ dot (gsu p p) (gsu q q) / (√(gA p p p) * √(gA q q q)) = if p = q then 1 else 0
  rcases lt_trichotomy p q with h | h | h
  --> h : p < q
  · rw [bil_dot.sy (ra_gsu H E _ _) (ra_gsu H E _ _), gsu_o H E hp q h]; /-> ⊢ 0 / (√(gA p p p) * √(gA q q q)) = if p = q then 1 else 0 -/ simp [h.ne]
  --> h : p = q
  · subst h; have : 0 < gA p p p := E.2.2.2.2.2.1 p hp
    --> hq : p < oM 3  ⊢ dot (gsu p p) (gsu p p) / (√(gA p p p) * √(gA p p p)) = if p = p then 1 else 0
    rw [gA_eq H E, mul_self_sqrt this.le]; /-> ⊢ gA p p p / gA p p p = if p = p then 1 else 0 -/ simp [this.ne']
  --> h : q < p
  · rw [gsu_o H E hq p h]; simp [h.ne']

lemma uH0_eq {p q a b : ℕ} (ha : a < nB 3 (osy 3 p)) (hb : b < nB 3 (osy 3 q)) :
    form₁ (fun y => -0.999979 * vnu y) (ch 3 (osy 3 p) a) (ch 3 (osy 3 q) b) = uH0 a (osy 3 p) (osy 3 q) b := by
  have G : 3 < 4 := by norm_num
  have w := w_vnu
  --> w : Weight vnu
  have s1 := sm_B H E p a ha
  --> s1 : Sm (ch 3 (osy 3 p) a)
  have s2 := sm_B H E q b hb
  --> s2 : Sm (ch 3 (osy 3 q) b)
  have t1 := s1.tr
  --> t1 : Trial (ch 3 (osy 3 p) a)
  have t2 := s2.tr
  --> t2 : Trial (ch 3 (osy 3 q) b)
  have a' := lt_nA H E ha
  --> a' : a < nA 3 (osy 3 p)
  have b' := lt_nA H E hb
  --> b' : b < nA 3 (osy 3 q)
  have hs := osy_lt 3 p
  --> hs : osy 3 p < 4
  have ht := osy_lt 3 q
  --> ht : osy 3 q < 4
  generalize osy 3 p = s at *
  --> s : ℕ;  ha : a < nB 3 s;  s1 : Sm (ch 3 s a);  t1 : Trial (ch 3 s a);  a' : a < nA 3 s;  hs : s < 4
  --> ⊢ form₁ (fun y => -0.999979 * vnu y) (ch 3 s a) (ch 3 (osy 3 q) b) = uH0 a s (osy 3 q) b
  generalize osy 3 q = t at *
  --> t : ℕ;  hb : b < nB 3 t;  s2 : Sm (ch 3 t b);  t2 : Trial (ch 3 t b);  b' : b < nA 3 t;  ht : t < 4
  --> ⊢ form₁ (fun y => -0.999979 * vnu y) (ch 3 s a) (ch 3 t b) = uH0 a s t b
  have n : ip vnu (ch 3 s a) (ch 3 t b) = uN2 s a t b := by
    have r : ∀ i R, Rapid (gs (ba 3 0 i) R) := fun i R => (sm_gs (ba_pos 3 0 i) R).ra
    have : ∀ i u v w, ip vnu (gs (ba 3 0 i) (pt u v w)) (ch 3 s a) = uN1 s a (ba 3 0 i) u v w := fun i u v w => by
      --> i : ℕ;  u v w : ℝ  ⊢ ip vnu (gs (ba 3 0 i) (pt u v w)) (ch 3 s a) = uN1 s a (ba 3 0 i) u v w
      rw [bil_vnu.sy (r _ _) s1.ra, ch_eq H G hs a', bil_vnu.l3 (r _) (r _ _)]
      --> ⊢ ∑ i_1 ∈ range (nl (bt 3 0 (bi 3 s a 0))), sgl (bt 3 0 (bi 3 s a 0)) i_1 (∑ j ∈ range (nl (bt 3 1 (bi 3 s a 1))), sgl (bt 3 1 (bi 3 s a 1)) j (∑ k ∈ range (nl (bt 3 2 (bi 3 s a 2))), sgl (bt 3 2 (bi 3 s a 2)) k (ip vnu (gs (ba 3 0 (bi 3 s a 0)) (bR 3 s a i_1 j k)) (gs (ba 3 0 i) (pt u v w))))) = uN1 s a (ba 3 0 i) u v w
      simp only [bR, vnu_gs (ba_pos _ _ _) (ba_pos _ _ _)]; /-> ⊢ ∑ x ∈ range (nl (bt 3 0 (bi 3 s a 0))), sgl (bt 3 0 (bi 3 s a 0)) x (∑ x_1 ∈ range (nl (bt 3 1 (bi 3 s a 1))), sgl (bt 3 1 (bi 3 s a 1)) x_1 (∑ x_2 ∈ range (nl (bt 3 2 (bi 3 s a 2))), sgl (bt 3 2 (bi 3 s a 2)) x_2 (uNg (ba 3 0 (bi 3 s a 0)) (cn (bc 3 0 (bi 3 s a 0)) x) (cn (bc 3 1 (bi 3 s a 1)) x_1) (cn (bc 3 2 (bi 3 s a 2)) x_2) (ba 3 0 i) u v w))) = uN1 s a (ba 3 0 i) u v w -/ rfl
    rw [bil_vnu.sy s1.ra s2.ra, ch_eq H G ht b', bil_vnu.l3 (r _) s1.ra]
    --> ⊢ ∑ i ∈ range (nl (bt 3 0 (bi 3 t b 0))), sgl (bt 3 0 (bi 3 t b 0)) i (∑ j ∈ range (nl (bt 3 1 (bi 3 t b 1))), sgl (bt 3 1 (bi 3 t b 1)) j (∑ k ∈ range (nl (bt 3 2 (bi 3 t b 2))), sgl (bt 3 2 (bi 3 t b 2)) k (ip vnu (gs (ba 3 0 (bi 3 t b 0)) (bR 3 t b i j k)) (ch 3 s a)))) = uN2 s a t b
    simp only [bR, this]; /-> ⊢ ∑ x ∈ range (nl (bt 3 0 (bi 3 t b 0))), sgl (bt 3 0 (bi 3 t b 0)) x (∑ x_1 ∈ range (nl (bt 3 1 (bi 3 t b 1))), sgl (bt 3 1 (bi 3 t b 1)) x_1 (∑ x_2 ∈ range (nl (bt 3 2 (bi 3 t b 2))), sgl (bt 3 2 (bi 3 t b 2)) x_2 (uN1 s a (ba 3 0 (bi 3 t b 0)) (cn (bc 3 0 (bi 3 t b 0)) x) (cn (bc 3 1 (bi 3 t b 1)) x_1) (cn (bc 3 2 (bi 3 t b 2)) x_2)))) = uN2 s a t b -/ rfl
  have k : ∫ x, lap (ch 3 s a) x * ch 3 t b x = ∑ m ∈ range 3, if s = t then oJ 3 0 s a b m 3 else 0 := by
    have : ∀ x, lap (ch 3 s a) x = ∑ m ∈ range 3, chd 3 s a m x := fun x => by rw [lap_ch H G hs a']; /-> x : Space  ⊢ chd 3 s a 0 x + chd 3 s a 1 x + chd 3 s a 2 x = ∑ m ∈ range 3, chd 3 s a m x -/ simp [sum_range_succ]
    simp only [this, sum_mul]
    --> ⊢ ∫ (x : Space), ∑ i ∈ range 3, chd 3 s a i x * ch 3 t b x = …
    rw [integral_finset_sum _ fun m _ => by have := ra_chd H G hs a' m; /-> m : ℕ;  x✝ : m ∈ range 3;  this : Rapid (chd 3 s a m)  ⊢ Integrable (fun x => chd 3 s a m x * ch 3 t b x) volume -/ fun_prop]
    --> ⊢ ∑ i ∈ range 3, ∫ (a_1 : Space), chd 3 s a i a_1 * ch 3 t b a_1 = …
    refine sum_congr rfl fun m hm => ?_
    --> m : ℕ;  hm : m ∈ range 3
    --> ⊢ ∫ (a_1 : Space), chd 3 s a m a_1 * ch 3 t b a_1 = if s = t then oJ 3 0 s a b m 3 else 0
    rw [← oJ_eq H G hs ht a' b', r3_zero, tm3]
    --> ⊢ ∫ (a_1 : Space), chd 3 s a m a_1 * ch 3 t b a_1 = dot (tm 3 s a m) (ch 3 t b)
    simp only [dot, tm, w3_one 3 (show m < 4 by have := mem_range.1 hm; omega), one_mul]
  rw [grn s1 t2, integral_finset_sum _ fun k _ => by fun_prop] at k
  --> k : -∑ i, ∫ (a_1 : Space), pd (unit i) (ch 3 s a) a_1 * pd (unit i) (ch 3 t b) a_1 = …
  rw [form₁_eq (by fun_prop) t1 t2, uH0, if_pos ⟨ha, hb⟩, ← k, ← n, ← sum_div]
  --> ⊢ (∑ i, ∫ (x : Space), pd (unit i) (ch 3 s a) x * pd (unit i) (ch 3 t b) x) / 2 + ∫ (x : Space), -0.999979 * vnu x * (ch 3 s a x * ch 3 t b x) = (- -∑ i, ∫ (a_1 : Space), pd (unit i) (ch 3 s a) a_1 * pd (unit i) (ch 3 t b) a_1) / 2 - 0.999979 * ip vnu (ch 3 s a) (ch 3 t b)
  simp only [mul_assoc, integral_const_mul, ip]
  --> ⊢ … + -0.999979 * ∫ (a_1 : Space), vnu a_1 * (ch 3 s a a_1 * ch 3 t b a_1) = (- -∑ i, ∫ (x : Space), pd (unit i) (ch 3 s a) x * pd (unit i) (ch 3 t b) x) / 2 - 0.999979 * ∫ (x : Space), vnu x * (ch 3 s a x * ch 3 t b x)
  ring

lemma uH_eq (p q : ℕ) : form₁ (fun y => -0.999979 * vnu y) (ps 3 p) (ps 3 q) = uH p q := by
  have w := w_vnu
  --> w : Weight vnu
  unfold ps lc
  --> ⊢ (form₁ (fun y => -0.999979 * vnu y) (fun x => ∑ a ∈ range (nB 3 (osy 3 p)), eC 3 p a * ch 3 (osy 3 p) a x) fun x => ∑ a ∈ range (nB 3 (osy 3 q)), eC 3 q a * ch 3 (osy 3 q) a x) = uH p q
  rw [form₁_sum_sum (by fun_prop) _ _ _ _ (fun a h => (sm_B H E p a (mem_range.1 h)).tr) (fun a h => (sm_B H E q a (mem_range.1 h)).tr)]
  --> ⊢ ∑ i ∈ range (nB 3 (osy 3 p)), ∑ j ∈ range (nB 3 (osy 3 q)), eC 3 p i * form₁ (fun y => -0.999979 * vnu y) (ch 3 (osy 3 p) i) (ch 3 (osy 3 q) j) * eC 3 q j = uH p q
  simp only [uH, uH1, mul_sum]
  --> ⊢ … = ∑ a ∈ range (nB 3 (osy 3 p)), ∑ i ∈ range (nB 3 (osy 3 q)), eC 3 p a * (eC 3 q i * uH0 a (osy 3 p) (osy 3 q) i)
  refine sum_congr rfl fun a ha => sum_congr rfl fun b hb => ?_
  --> a : ℕ;  ha : a ∈ range (nB 3 (osy 3 p));  b : ℕ;  hb : b ∈ range (nB 3 (osy 3 q))
  --> ⊢ eC 3 p a * form₁ (fun y => -0.999979 * vnu y) (ch 3 (osy 3 p) a) (ch 3 (osy 3 q) b) * eC 3 q b = eC 3 p a * (eC 3 q b * uH0 a (osy 3 p) (osy 3 q) b)
  rw [uH0_eq H E (mem_range.1 ha) (mem_range.1 hb)]; /-> ⊢ eC 3 p a * uH0 a (osy 3 p) (osy 3 q) b * eC 3 q b = eC 3 p a * (eC 3 q b * uH0 a (osy 3 p) (osy 3 q) b) -/ ring

theorem slow_Omn (n : ℕ) (i j : Fin n) : Slow fun x : Config n => Om 3 (‖x i - x j‖^2) := by
  have : ∀ l, Slow fun y : Config n => exp (-eo 3 l * ‖y i - y j‖ ^ 2) := fun l => by
    --> l : ℕ  ⊢ Slow fun y => rexp (-eo 3 l * ‖y i - y j‖ ^ 2)
    refine ⟨by fun_prop, 1, 0, fun y => ?_⟩
    --> y : Config n  ⊢ |rexp (-eo 3 l * ‖y i - y j‖ ^ 2)| ≤ 1 * (1 + ‖y‖) ^ 0
    rw [pow_zero, mul_one, abs_of_pos (exp_pos _), exp_le_one_iff]
    --> ⊢ -eo 3 l * ‖y i - y j‖ ^ 2 ≤ 0
    nlinarith [sq_nonneg ‖y i - y j‖, eo_pos 3 l]
  unfold Om rg
  --> ⊢ Slow fun x => ∑ j_1 ∈ range (enn 3), ed 3 j_1 * rexp (-eo 3 j_1 * ‖x i - x j‖ ^ 2)
  exact Slow.sum _ fun j _ => (Slow.const _).mul (this j)

theorem up_fin (R : Rad.Facts) (U : Up.Facts) : curve (1000 * Numerics.gt 3) ≤ upE 0 := by
  have G : 3 < 4 := by norm_num
  obtain ⟨S, hm, hA, TB, hE⟩ := hardy_up (dilated (1000 * Numerics.gt 3) nuclei) (K := Om 3) (kp := kpp 3)
    (fun n i j => by apply slow_Omn <;> assumption) (up_ker R)
  --> S : Particles 14;  hm : ∀ (i : Fin 14), S.mass i = 1;  hA : S.Allowed = Pauli 7
  --> TB : TwoBody S.potential (0.999979 * (nuclearRepulsion (dilated (1000 * gt 3) nuclei) + 91 * kpp 3)) (fun y => -0.999979 * (List.map (fun n => n.1 / ‖y - n.2‖) (dilated (1000 * gt 3) nuclei)).sum) fun y z => 0.999979 * Om 3 (‖y - z‖ ^ 2)
  --> hE : AtLeast S (0.999979 * (molecule 14 7 (dilated (1000 * gt 3) nuclei)).groundEnergy)
  have v : ∀ y, ((dilated (1000 * Numerics.gt 3) nuclei).map fun n => n.1/‖y-n.2‖).sum = vnu y := fun y => by
    --> y : Space  ⊢ (List.map (fun n => n.1 / ‖y - n.2‖) (dilated (1000 * gt 3) nuclei)).sum = vnu y
    rw [nuc_eq, sum_range_succ, sum_range_succ, vnu, show Z7 6 = 0 by simp [Z7, o7, oZ], show Z7 5 = 0 by simp [Z7, o7, oZ]]; /-> ⊢ ∑ x ∈ range 5, Z7 x * (1 / ‖y - R7 3 x‖) + 0 * (1 / ‖y - R7 3 5‖) + 0 * (1 / ‖y - R7 3 6‖) = ∑ A ∈ range 5, Z7 A * (1 / ‖y - R7 3 A‖) -/ simp
  simp only [v] at TB
  --> TB : TwoBody S.potential … (fun y => -0.999979 * vnu y) …
  have O := orb_ps H E
  --> O : Orbitals (oM 3) (ps 3)
  rw [U.1] at O
  --> O : Orbitals (7 + unv) (ps 3)
  have lt : ∀ p : Fin 7 ⊕ Fin unv, ixx p < oM 3 := fun p => by rw [U.1]; /-> p : Fin 7 ⊕ Fin unv  ⊢ ixx p < 7 + unv -/ exact ixx_lt p
  have r : ∀ p q, Rapid fun x => ps 3 p x * ps 3 q x := fun p q => by have := ra_ps H E G p; have := ra_ps H E G q; /-> p q : ℕ;  this✝ : Rapid (ps 3 p);  this : Rapid (ps 3 q)  ⊢ Rapid fun x => ps 3 p x * ps 3 q x -/ fun_prop
  have ee' := fun p q r s => eri_eq H E G (lt p) (lt q) (lt r) (lt s)
  --> ee' : ∀ (p q r s : Fin 7 ⊕ Fin unv), eri 3 (ixx p) (ixx q) (ixx r) (ixx s) = ee (Om 3) (fun x => ps 3 (ixx p) x * ps 3 (ixx q) x) fun x => ps 3 (ixx r) x * ps 3 (ixx s) x
  have C := cid_up O hm hA TB hE (fun p q => uH (ixx p) (ixx q)) (fun p q r s => ug 3 (ixx p) (ixx q) (ixx r) (ixx s))
    (fun p q => uH_eq H E _ _)
    (fun p q t s => by
      --> p q t s : Fin 7 ⊕ Fin unv
      --> ⊢ ∫ (y : Space) (z : Space), (ps 3 (ixx p) * ps 3 (ixx q)) y * (ps 3 (ixx t) * ps 3 (ixx s)) z * (0.999979 * Om 3 (‖y - z‖ ^ 2)) = ug 3 (ixx p) (ixx q) (ixx t) (ixx s)
      rw [ug, ee', (ee_it (sk_Om 3) (r _ _) (r _ _)).1]
      --> ⊢ … = 0.999979 * ∫ (x : Space) (y : Space), Om 3 (‖x - y‖ ^ 2) * (ps 3 (ixx p) x * ps 3 (ixx q) x * (ps 3 (ixx t) y * ps 3 (ixx s) y))
      simp only [← integral_const_mul, Pi.mul_apply]
      --> ⊢ ∫ (y : Space) (z : Space), ps 3 (ixx p) y * ps 3 (ixx q) y * (ps 3 (ixx t) z * ps 3 (ixx s) z) * (0.999979 * Om 3 (‖y - z‖ ^ 2)) = ∫ (a : Space) (a_1 : Space), 0.999979 * (Om 3 (‖a - a_1‖ ^ 2) * (ps 3 (ixx p) a * ps 3 (ixx q) a * (ps 3 (ixx t) a_1 * ps 3 (ixx s) a_1)))
      congr 1; ext y; congr 1; ext z; /-> y z : Space  ⊢ … = 0.999979 * (Om 3 (‖y - z‖ ^ 2) * (ps 3 (ixx p) y * ps 3 (ixx q) y * (ps 3 (ixx t) z * ps 3 (ixx s) z))) -/ ring)
    (fun p q => by rw [← uH_eq H E, ← uH_eq H E]; /-> p q : Fin 7 ⊕ Fin unv  ⊢ form₁ (fun y => -0.999979 * vnu y) (ps 3 (ixx p)) (ps 3 (ixx q)) = form₁ (fun y => -0.999979 * vnu y) (ps 3 (ixx q)) (ps 3 (ixx p)) -/ simp only [form₁, mul_comm])
    (fun p q t s => by rw [ug, ug, ee', ee', (bil_ee (sk_Om 3)).sy (r _ _) (r _ _)])
    (fun i a j b => uta i a j b)
  have w : wA (fun (i : Fin 7) (a : Fin unv) (j : Fin 7) (b : Fin unv) => uta i a j b) = fun (i : Fin 7) (a : Fin unv) (j : Fin 7) (b : Fin unv) => uW i a j b := rfl
  have ts : ∀ a i j b, uts 3 a i j b = uta i a j b * usg 3 i a j b := fun a i j b => by
    --> a i j b : ℕ  ⊢ uts 3 a i j b = uta i a j b * usg 3 i a j b
    rw [uts]; split_ifs with h
    --> h : uon i a j b = 0  ⊢ 0 = uta i a j b * usg 3 i a j b
    · rw [uta, if_pos h, zero_mul]
    --> h : ¬uon i a j b = 0  ⊢ uta i a j b * usg 3 i a j b = uta i a j b * usg 3 i a j b
    · rfl
  have F : 0.999979 * curve (1000 * Numerics.gt 3) * uNr 0 ≤ uEn 3 := by
    rw [w, enuc_eq] at C
    simp only [e0A, sgA, r0A, fockA, ixx_l, ixx_r] at C
    simp only [uEn, ts, uNr, usg, ur0, uF, sum_range, curve]
    exact C
  have N : 0 < uNr 0 := U.2.1
  rw [upE, show uEnR 3 = uEn 3 from rfl, le_div_iff₀ (by positivity)]
  --> ⊢ curve (1000 * gt 3) * (0.999979 * uNr 0) ≤ uEn 3
  linarith
end

end My
end
end

-- Module Main
def Main.Facts : Prop :=
  ((0 : ℝ) < (Numerics.«mta» (0 : ℕ))) ∧
  ((Numerics.«mta» (0 : ℕ)) ≤ (0.4 : ℝ)) ∧
  ((0.62 : ℝ) ≤ (Numerics.«mta» (2 : ℕ))) ∧
  ((0.4 : ℝ) ≤ (Numerics.«mta» (3 : ℕ))) ∧
  ((Numerics.«mta» (3 : ℕ)) ≤ (2.2 : ℝ)) ∧
  (∀ «G» : ℕ, «G» < (2 : ℕ) → ((Numerics.«mta» «G») < (Numerics.«mta» («G» + (1 : ℕ))))) ∧
  (∀ «G» : ℕ, «G» < (3 : ℕ) → ((0 : ℝ) ≤ (Numerics.«mA» «G»))) ∧
  (∀ «G» : ℕ, «G» < (2 : ℕ) → (((-(Numerics.«mU» (0 : ℕ))) * (((Numerics.«mta» («G» + (1 : ℕ))) - (Numerics.«mta» «G»)) ^ (2 : ℕ))) ≤ (((Real.sqrt (Numerics.«mA» «G»)) + (Real.sqrt (Numerics.«mA» («G» + (1 : ℕ))))) ^ (2 : ℕ)))) ∧
  True
theorem Facts.Gau (h : _root_.Facts) : Gau.Facts :=
  ⟨h.1, trivial⟩
theorem Facts.Pot (h : _root_.Facts) : Pot.Facts :=
  ⟨h.2.1, trivial⟩
theorem Facts.Ob (h : _root_.Facts) : Ob.Facts :=
  ⟨h.2.2.1, h.2.2.2.1, trivial⟩
theorem Facts.Eri (h : _root_.Facts) : Eri.Facts := …  -- left out, as it's much like another proof
theorem Facts.Rad (h : _root_.Facts) : Rad.Facts := …  -- left out, as it's much like another proof
theorem Facts.Cov (h : _root_.Facts) : Cov.Facts := …  -- left out, as it's much like another proof
theorem Facts.Lo (h : _root_.Facts) : Lo.Facts := …  -- left out, as it's much like another proof
theorem Facts.Gp (h : _root_.Facts) : Gp.Facts := …  -- left out, as it's much like another proof
theorem Facts.Up (h : _root_.Facts) : Up.Facts :=
  ⟨h.2.2.2.2.2.2.2.2.2.2.2.2.2.2.2.2.2.2.2.2.2.2.2.2.2.2.2.2.2.2.2.2.2.1, h.2.2.2.2.2.2.2.2.2.2.2.2.2.2.2.2.2.2.2.2.2.2.2.2.2.2.2.2.2.2.2.2.2.2.1, trivial⟩
theorem Facts.Main (h : _root_.Facts) : Main.Facts := …  -- left out, as it's much like another proof
section
theorem seg_fin {a b La Lb U t : ℝ} (hA : La ≤ curve a) (hB : Lb ≤ curve b) (ha : 0 < a) (hab : a < b) (h1 : a ≤ t) (h2 : t ≤ b)
    (pA : 0 ≤ a^2*(La-U)) (pB : 0 ≤ b^2*(Lb-U))
    (h : -U*(b-a)^2 ≤ (Real.sqrt (a^2*(La-U)) + Real.sqrt (b^2*(Lb-U)))^2) : U ≤ curve t := by
  refine Top.seg hA hB ha hab h1 h2 ?_
  --> ⊢ t ^ 2 * U * (b - a) ≤ (b - t) * (a ^ 2 * La) + (t - a) * (b ^ 2 * Lb)
  have e1 := Real.sq_sqrt pA
  --> e1 : √(a ^ 2 * (La - U)) ^ 2 = a ^ 2 * (La - U)
  have e2 := Real.sq_sqrt pB
  --> e2 : √(b ^ 2 * (Lb - U)) ^ 2 = b ^ 2 * (Lb - U)
  generalize Real.sqrt (a^2*(La-U)) = x at *
  --> x : ℝ;  h : -U * (b - a) ^ 2 ≤ (x + √(b ^ 2 * (Lb - U))) ^ 2;  e1 : x ^ 2 = a ^ 2 * (La - U)
  generalize Real.sqrt (b^2*(Lb-U)) = y at *
  --> y : ℝ;  e2 : y ^ 2 = b ^ 2 * (Lb - U);  h : -U * (b - a) ^ 2 ≤ (x + y) ^ 2
  have k := mul_le_mul_of_nonneg_right h (mul_nonneg (sub_nonneg.2 h2) (sub_nonneg.2 h1))
  --> k : -U * (b - a) ^ 2 * ((b - t) * (t - a)) ≤ (x + y) ^ 2 * ((b - t) * (t - a))
  have k2 : 0 ≤ (b-a) * ((b-t)*x^2+(t-a)*y^2+U*(b-a)*(b-t)*(t-a)) := by
    linarith [sq_nonneg ((b-t)*x-(t-a)*y)]
  have k3 := nonneg_of_mul_nonneg_right k2 (sub_pos.2 hab)
  --> k3 : 0 ≤ (b - t) * x ^ 2 + (t - a) * y ^ 2 + U * (b - a) * (b - t) * (t - a)
  rw [e1, e2] at k3
  --> k3 : 0 ≤ (b - t) * (a ^ 2 * (La - U)) + (t - a) * (b ^ 2 * (Lb - U)) + U * (b - a) * (b - t) * (t - a)
  linarith

theorem main : Facts → Claim (0.62) ∧ ¬Claim (2.2000000000000000000001) :=
  fun h => ⟨by
  --> ⊢ Claim 0.62
  obtain ⟨a1, a2, a3, a4, a5, a6, a7, a8, -⟩ := h.Main
  --> a1 : 0 < Numerics.mta 0;  a2 : Numerics.mta 0 ≤ 0.4;  a3 : 0.62 ≤ Numerics.mta 2
  --> a4 : 0.4 ≤ Numerics.mta 3;  a5 : Numerics.mta 3 ≤ 2.2
  --> a6 : ∀ G < 2, Numerics.mta G < Numerics.mta (G + 1);  a7 : ∀ G < 3, 0 ≤ Numerics.mA G
  --> a8 : ∀ G < 2, -Numerics.mU 0 * (Numerics.mta (G + 1) - Numerics.mta G) ^ 2 ≤ (√(Numerics.mA G) + √(Numerics.mA (G + 1))) ^ 2
  have L : ∀ G < 3, Numerics.lowE G ≤ curve (Numerics.mta G) := fun G g =>
    My.low_fin h.Gau h.Pot h.Ob h.Eri h.Rad h.Lo h.Cov h.Gp g
  have U : curve (Numerics.mta 3) ≤ Numerics.upE 0 := My.up_fin h.Gau h.Eri h.Rad h.Up
  refine Top.lower (U' := Numerics.mU 0) ⟨by linarith, by linarith⟩ U (by unfold Numerics.mU; linarith) fun t t1 t2 => ?_
  --> t : ℝ;  t1 : 0.4 ≤ t;  t2 : t ≤ 0.62  ⊢ Numerics.mU 0 ≤ curve t
  have b0 := a6 0 (by simp)
  --> b0 : Numerics.mta 0 < Numerics.mta (0 + 1)
  have b1 := a6 1 (by simp)
  --> b1 : Numerics.mta 1 < Numerics.mta (1 + 1)
  rcases le_total t (Numerics.mta 1) with c | c
  --> c : t ≤ Numerics.mta 1
  · exact seg_fin (L 0 (by simp)) (L 1 (by simp)) a1 b0 (by linarith) c (a7 0 (by simp)) (a7 1 (by simp)) (a8 0 (by simp))
  --> c : Numerics.mta 1 ≤ t
  · exact seg_fin (L 1 (by simp)) (L 2 (by simp)) (a1.trans b0) b1 c (by linarith) (a7 1 (by simp)) (a7 2 (by simp)) (a8 1 (by simp)),
  Top.upper (by norm_num)⟩
end
```
